# The spectral gap of Kac's gas: bounds proved in Lean

## Problem

I want a rigorous lower bound on the spectral gap of Kac's model of a gas, with collision rates like those of hard spheres. There are N = 10 particles, each with a one-dimensional velocity vᵢ, and Σ vᵢ² = N. Each pair collides at the rate 2√(vᵢ² + vⱼ²)/(N − 1), and a collision rotates the vector (vᵢ, vⱼ) by a uniformly random angle. This Markov process is reversible, and its equilibrium is the uniform distribution on the sphere. The gap is the slowest rate at which it approaches that equilibrium: the infimum, over all functions of the velocities, symmetric or not, of the Dirichlet form divided by the variance. The known value, from my own Rayleigh–Ritz calculation, is 1.4366.

## Result

The exact value is between 1.4365527812810787364946585 and 1.4365527812810787365039867. The bounds differ by 6.5e-21 of the upper one. The known value quoted above is only approximate.

## The claim in Lean 4

```lean
import Mathlib

open MeasureTheory

/-- The number of particles. -/
abbrev particles : ℕ := 10

/-- A pair's collision rate is proportional to this power of its energy. -/
noncomputable def hardness : ℝ := 0.5

abbrev Velocities := Fin particles → ℝ

/-- The mean of `f` over the sphere `∑ i, v i ^ 2 = particles`, onto which a ball is projected. -/
noncomputable def mean (f : Velocities → ℝ) : ℝ :=
  ⨍ v in {v : Velocities | ∑ i, v i ^ 2 ≤ 1}, f (√(particles / ∑ i, v i ^ 2) • v)

/-- The velocities after particles `i` and `j` collide with the angle `θ`. -/
noncomputable def collide (i j : Fin particles) (θ : ℝ) (v : Velocities) : Velocities := fun k =>
  if k = i then Real.cos θ * v i + Real.sin θ * v j
  else if k = j then Real.cos θ * v j - Real.sin θ * v i
  else v k

/-- The Dirichlet form: half the sum, over the pairs, of the collision rate times the mean squared
change of `f`. -/
noncomputable def dissipation (f : Velocities → ℝ) : ℝ :=
  ∑ i, ∑ j ∈ Finset.Iio i, mean fun v => (v i ^ 2 + v j ^ 2) ^ hardness / ((particles : ℝ) - 1) *
    ⨍ θ in Set.Icc 0 (2 * Real.pi), (f (collide i j θ v) - f v) ^ 2

/-- Every perturbation of the equilibrium decays at a rate of at least `bound`. -/
def Claim (bound : ℝ) : Prop :=
  ∀ f : Velocities → ℝ, Continuous f → mean f = 0 →
    bound * mean (fun v => f v ^ 2) ≤ dissipation f
```

## Numerical facts

These assertions were checked in ball arithmetic. The proof assumes them, as the proposition `Facts` about exact real numbers, with their definitions in the namespace `Numerics`. A body of `...` stands for an array in the certificate.

```python
# Written by solver/run.sh.  solver/README.md has the argument.  The comment after each assertion is its name in Lean.
bits = 448
N = 10
g = 1 / 2
assert 2 <= N and N <= 2 ** 20 and 0 <= g and g <= 1  # params

# ---- The induction on the number of particles.  Step n goes from n + 1 to n + 2 particles, and uses the data of block blk(n).
def blk(n: Nat) -> Nat: ...
def nu(b: Nat) -> Real: ...
def cc(b: Nat) -> Real: ...
def tau(b: Nat) -> Real: ...
def cells(b: Nat) -> Nat: ...
# Three polynomials: those for k = 0 and 1 are below the reciprocal weights of the two channels, and k = 2 is h.
def poly(b: Nat, k: Nat, i: Nat) -> Real: ...
# Three Gram matrices that, with the factors 1, x and 1 - x, represent the polynomial zero.
def nblock(k: Nat) -> Nat: ...
def nullword(b: Nat, e: Nat, i: Nat, j: Nat, k: Nat) -> Real: ...
@table(nblock(0), 3, nblock(1), nblock(1))
def null(b: Nat, e: Nat, i: Nat, j: Nat) -> Real:
    return sum(nullword(b, e, i, j, k) for k in range(4))

def rise(a: Real, k: Nat) -> Real:
    return prod(a + i for i in range(k))
def gp(n: Nat, j: Nat) -> Real:
    return 1 if j == 0 else n * (3 / 4) if j == 1 else n * ((96 + 9 * real(n)) / 16)
# The mean, for n particles, of the e-th power sum of the energies times the j-th power of the second one.
def sm(n: Nat, e: Nat, j: Nat) -> Real:
    return n * sum(choose(j, i) * rise(1 / 2, e + 2 * (j - i)) * gp(n - 1, i) for i in range(j + 1)) / rise(n / 2, e + 2 * j)
def us(n: Nat) -> Real:
    return (real(n) + 2) * sqrt((real(n) + 4) * (real(n) + 6) / (24 * (real(n) - 1)))
def beta(n: Nat, l: Nat) -> Real:
    return 0 if l == 0 else l * (real(l) + n - 1) / ((2 * real(l) + n) * (2 * real(l) + n - 2))
def kap(n: Nat, l: Nat) -> Real:
    return prod(-((2 * real(i) + 1) / (real(n) + 1 + 2 * real(i))) for i in range(l))
# What the high modes gain when tau (1 - x - y) is taken out of the kernel, whose factor is k.
def relief(n: Nat, d: Nat, k: Real, i: Nat, j: Nat) -> Real:
    return ((-(k * tau(blk(n)) + 2 * ((real(n) + 1) * abs(tau(blk(n))) * abs(kap(n, d)) * (n / (real(n) + 1 + 2 * real(d))))) if j == 0 else 0)
            + (2 * (k * tau(blk(n))) if j == 2 else 0)) if i == 0 else 0
def cf(n: Nat, c: Nat, r: Nat) -> Real:
    return ((real(1) if r == 0 else 0) if c == 0 else
            us(n + 1) * (1 if 3 <= r else (2 if r == 1 else -1) * (3 / (real(n) + 3))) if c == 1 else
            us(n + 2) * (-(3 / (real(n) + 4)) if r == 0 else 0 if r == 1 else real(1)))

# The coefficient of x^i y^j in x^a y^b (1 - x - y)^e.
@table(32, 32, 32)
def tri(e: Nat, i: Nat, j: Nat) -> Real:
    return choose(e, i) * (-1) ** i * (choose(e - i, j) * (-1) ** j)

def low(b: Nat, k: Nat, L: Nat, x: Real, y: Real) -> Real:
    return sum(min(poly(b, k, i) * x ** i, poly(b, k, i) * y ** i) for i in range(L))
def high(b: Nat, k: Nat, s: Nat, L: Nat, x: Real, y: Real) -> Real:
    return sum(max(poly(b, k, i + s) * x ** i, poly(b, k, i + s) * y ** i) for i in range(L))

# The inequalities between the weights, for energies from x to y.  Here w is at most (1 - y)^g.
def cell(b: Nat, K: Nat, x: Real, y: Real, w: Real) -> Nat:
    h = low(b, 2, K, x, y)
    i = low(b, 1, K + 5, x, y)
    j = high(b, 1, 1, K + 4, x, y) + (1 + (1 - x) + (1 - x) ** 2 + (1 - x) ** 3)
    r = 1 / h - nu(b)
    return 1 if (0 < h and 0 < i and r + (1 - w) / y <= 0 and r + (1 - cc(b)) * ((1 - w) / y) + cc(b) * (max(j, 0) / i) <= 0
                 and max(high(b, 0, 0, K + 5, x, y), 0) * (1 + x * r) <= 1) else 0

def block(b: Nat, K: Nat) -> Nat:
    return 1 if (0 < cc(b) and cc(b) <= 1 and poly(b, 1, 0) == 1 and 0 < cells(b) and
                 all(cell(b, K, j / cells(b), (real(j) + 1) / cells(b),
                          1 if g == 0 else exp(log(1 - (real(j) + 1) / cells(b)) * g) if j + 1 < cells(b) else 0) == 1 for j in range(cells(b))) and
                 all(sum(null(b, e, i, j) + (1 - 2 * real(e)) * null(b, 2, i, j) if 3 * (i // 2 + j // 2 + e) + (i % 2 + j % 2) == k else 0
                         for e in range(2) for i in range(2 * (K + 5)) for j in range(2 * (K + 5))) == 0 for k in range(6 * (K + 5)))) else 0

# ---- The steps n0_a + v for v < cnt_a.  In them h has K_a coefficients, and 2 d_a Gegenbauer modes are treated exactly.
def n0_a() -> Nat: ...
def cnt_a() -> Nat: ...
def K_a() -> Nat: ...
def d_a() -> Nat: ...
def band_a() -> Nat: ...

@table(cnt_a(), 2, K_a() + 1, 3)
def sm_a(v: Nat, s: Nat, e: Nat, j: Nat) -> Real:
    return sm(n0_a() + v + s, e, j)
@table(cnt_a(), 3, 5)
def cf_a(v: Nat, c: Nat, r: Nat) -> Real:
    return cf(n0_a() + v, c, r)
@table(cnt_a(), d_a() + 1)
def kap_a(v: Nat, l: Nat) -> Real:
    return kap(n0_a() + v, l)

# Conditional means of (the sum of x h(x)) times powers of a power sum, given one or two energies, as polynomials.
@table(cnt_a(), 3, K_a() + 5)
def one_a(v: Nat, j: Nat, i: Nat) -> Real:
    return sum(poly(blk(n0_a() + v), 2, m) * (sm_a(v, 1, 1, j) * (tri(2 * j, i - (m + 1), 0) if m + 1 <= i else 0)
                                              + sm_a(v, 1, m + 1, j) * tri(m + 1 + 2 * j, i, 0)) for m in range(K_a()))
@table(cnt_a(), 3, K_a() + 5, K_a() + 5)
def two_a(v: Nat, j: Nat, i: Nat, k: Nat) -> Real:
    return sum(poly(blk(n0_a() + v), 2, m) * (sm_a(v, 0, 1, j) * ((tri(2 * j, i - (m + 1), k) if m + 1 <= i else 0) + (tri(2 * j, i, k - (m + 1)) if m + 1 <= k else 0))
                                              + sm_a(v, 0, m + 1, j) * tri(m + 1 + 2 * j, i, k)) for m in range(K_a()))
@table(cnt_a(), 3, 3, K_a() + 5)
def D_a(v: Nat, c: Nat, d: Nat, i: Nat) -> Real:
    return sum(cf_a(v, c, r) * cf_a(v, d, s) * one_a(v, r // 3 + s // 3, i - (r % 3 + s % 3)) if r % 3 + s % 3 <= i else 0 for r in range(4) for s in range(4))
@table(cnt_a(), 2 * (K_a() + 5), 2 * (K_a() + 5))
def u_a(v: Nat, i: Nat, j: Nat) -> Real:
    return sum(cf_a(v, i % 2, r) * cf_a(v, j % 2, s) * two_a(v, r % 4 // 3 + s % 4 // 3, i // 2 - (r % 4 % 3 + s // 4 * 2), j // 2 - (s % 4 % 3 + r // 4 * 2))
               if r % 4 % 3 + s // 4 * 2 <= i // 2 and s % 4 % 3 + r // 4 * 2 <= j // 2 else 0 for r in range(5) for s in range(5))

# The correction of rank two, for the constants and the slowest mode.
@table(cnt_a(), 2, 2)
def gram_a(v: Nat, a: Nat, b: Nat) -> Real:
    return (sum(D_a(v, 2 * a, 2 * b, i) * abs(kap(n0_a() + v + 1, i)) for i in range(K_a() + 5))
            + real(a) * b * (1 / ((real(n0_a() + v) + 2 - nu(blk(n0_a() + v))) * cc(blk(n0_a() + v + 1)))))
@table(cnt_a(), 2, 2 * (K_a() + 5))
def y_a(v: Nat, a: Nat, i: Nat) -> Real:
    return ((gram_a(v, 1 - a, 1 - a) * D_a(v, 2 * a, i % 2, i // 2) - gram_a(v, 0, 1) * D_a(v, 2 - 2 * a, i % 2, i // 2))
            / (gram_a(v, 0, 0) * gram_a(v, 1, 1) - gram_a(v, 0, 1) ** 2))

def Z_a(v: Nat, i: Nat, j: Nat) -> Real:
    return null(blk(n0_a() + v), 0, i, j) + (
        (poly(blk(n0_a() + v), j, i // 2) / cc(blk(n0_a() + v)) ** j if i % 2 == j else 0) - D_a(v, i % 2, j, i // 2) if j < 2 else 0)

def M_a(v: Nat, s: Real, t: Real, l: Nat, i: Nat, j: Nat) -> Real:
    return null(blk(n0_a() + v), 1, i, j) if l % 2 == 1 else Z_a(v, i, j) + kap_a(v, l // 2) * (s * u_a(v, i, j)) + (
        t * sum(y_a(v, a, i) * (2 * D_a(v, 2 * a, j % 2, j // 2) - sum(gram_a(v, a, b) * y_a(v, b, j) for b in range(2))) for a in range(2)) if l == 0 else 0)

# The unknowns are Gegenbauer coefficients if band_a is 1, and moments otherwise.
@table(cnt_a() * band_a(), 2 * (K_a() + 5), 2 * (d_a() + K_a() + 5), 2 * (K_a() + 5))
def X_a(v: Nat, k: Nat, l: Nat, r: Nat) -> Real:
    return ((real(1) if r == 0 else 0) if k == 0 else 0 if 2 * (d_a() + K_a() + 5) <= l + k else
            sqrt(beta(n0_a() + v, l + 1)) * X_a(v, k - 1, l + 1, r) + (0 if r == 0 else sqrt(beta(n0_a() + v, l)) * X_a(v, k - 1, l - 1, r - 1)))
@table(cnt_a() * (1 - band_a()), 2 * d_a() + 1, d_a() + 1)
def J_a(v: Nat, l: Nat, j: Nat) -> Real:
    return ((real(1) if j == 0 else 0) if l == 0 else
            ((J_a(v, l - 1, j) if l % 2 == 1 else 0 if j == 0 else J_a(v, l - 1, j - 1)) - sqrt(beta(n0_a() + v, l - 1)) * J_a(v, l - 2, j)) / sqrt(beta(n0_a() + v, l)))

def near_a(l: Nat, i: Nat, p: Nat) -> Nat:
    return 1 if p <= l // 2 + i + l % 2 and (l // 2 <= p + i if band_a() == 1 else i + l % 2 <= p) else 0
def XX_a(v: Nat, l: Nat, i: Nat, p: Nat) -> Real:
    return X_a(v, 2 * i + l % 2, l, l // 2 + i + l % 2 - p) if band_a() == 1 else J_a(v, l, p - (i + l % 2))
def big_a(v: Nat, s: Real, t: Real, p: Nat, q: Nat) -> Real:
    return 0 if band_a() == 1 and (p + 4 * (K_a() + 5) < q or q + 4 * (K_a() + 5) < p) else sum(
        0 if band_a() == 1 and (p + 4 * (K_a() + 5) < l or l + 4 * (K_a() + 5) < p) else sum(
            0 if near_a(l, i, p // 2) == 0 else XX_a(v, l, i, p // 2) * sum(
                0 if near_a(l, j, q // 2) == 0 else M_a(v, s, t, l, 2 * i + p % 2, 2 * j + q % 2) * XX_a(v, l, j, q // 2) for j in range(K_a() + 5))
            for i in range(K_a() + 5)) for l in range(2 * d_a()))
def whole_a(v: Nat, s: Real, t: Real, p: Nat, q: Nat) -> Real:
    return big_a(v, s, t, p, q) if p % 2 == 1 or q % 2 == 1 or near_a(2 * d_a() - 2, 0, p // 2) == 0 or near_a(2 * d_a(), 0, q // 2) == 0 else (
        big_a(v, s, t, p, q) - s * tau(blk(n0_a() + v)) * (2 * kap_a(v, d_a()) * (sqrt(beta(n0_a() + v, 2 * d_a())) * sqrt(beta(n0_a() + v, 2 * d_a() - 1))))
        * (XX_a(v, 2 * d_a() - 2, 0, p // 2) * XX_a(v, 2 * d_a(), 0, q // 2)))
def tail_a(v: Nat, k: Real, i: Nat, j: Nat) -> Real:
    return Z_a(v, i, j) + k * u_a(v, i, j) + relief(n0_a() + v, d_a(), k, i, j)

assert all(block(blk(n0_a()) + b, K_a()) == 1 for b in range(blk(n0_a() + cnt_a() - 1) + 1 - blk(n0_a())))  # blocks_a
assert all(0 < d_a() and blk(n0_a()) <= blk(n0_a() + v) and blk(n0_a() + v) <= blk(n0_a() + cnt_a() - 1) and nu(blk(n0_a() + v)) < 3
           and psd(2 * (K_a() + 5), lambda i, j: null(blk(n0_a() + v), 2, i, j))
           and psd(2 * (K_a() + 5), lambda i, j: null(blk(n0_a() + v), 1, i, j))
           and psd(2 * (K_a() + 5), lambda i, j: tail_a(v, (real(n0_a() + v) + 1) * abs(kap_a(v, d_a())), i, j))
           and psd(2 * (K_a() + 5), lambda i, j: tail_a(v, -((real(n0_a() + v) + 1) * abs(kap_a(v, d_a()))), i, j))
           and psd(2 * (d_a() + K_a() + 5), lambda p, q: whole_a(v, 1, 0, p, q))
           and psd(2 * (d_a() + K_a() + 5), lambda p, q: whole_a(v, -(real(n0_a() + v) + 1), real(n0_a() + v) + 2, p, q))
           for v in range(cnt_a()))  # steps_a

# ---- The steps n0_b + v for v < cnt_b.  In them h has K_b coefficients, and 2 d_b Gegenbauer modes are treated exactly.
def n0_b() -> Nat: ...
def cnt_b() -> Nat: ...
def K_b() -> Nat: ...
def d_b() -> Nat: ...
def band_b() -> Nat: ...

@table(cnt_b(), 2, K_b() + 1, 3)
def sm_b(v: Nat, s: Nat, e: Nat, j: Nat) -> Real:
    return sm(n0_b() + v + s, e, j)
@table(cnt_b(), 3, 5)
def cf_b(v: Nat, c: Nat, r: Nat) -> Real:
    return cf(n0_b() + v, c, r)
@table(cnt_b(), d_b() + 1)
def kap_b(v: Nat, l: Nat) -> Real:
    return kap(n0_b() + v, l)

# Conditional means of (the sum of x h(x)) times powers of a power sum, given one or two energies, as polynomials.
@table(cnt_b(), 3, K_b() + 5)
def one_b(v: Nat, j: Nat, i: Nat) -> Real:
    return sum(poly(blk(n0_b() + v), 2, m) * (sm_b(v, 1, 1, j) * (tri(2 * j, i - (m + 1), 0) if m + 1 <= i else 0)
                                              + sm_b(v, 1, m + 1, j) * tri(m + 1 + 2 * j, i, 0)) for m in range(K_b()))
@table(cnt_b(), 3, K_b() + 5, K_b() + 5)
def two_b(v: Nat, j: Nat, i: Nat, k: Nat) -> Real:
    return sum(poly(blk(n0_b() + v), 2, m) * (sm_b(v, 0, 1, j) * ((tri(2 * j, i - (m + 1), k) if m + 1 <= i else 0) + (tri(2 * j, i, k - (m + 1)) if m + 1 <= k else 0))
                                              + sm_b(v, 0, m + 1, j) * tri(m + 1 + 2 * j, i, k)) for m in range(K_b()))
@table(cnt_b(), 3, 3, K_b() + 5)
def D_b(v: Nat, c: Nat, d: Nat, i: Nat) -> Real:
    return sum(cf_b(v, c, r) * cf_b(v, d, s) * one_b(v, r // 3 + s // 3, i - (r % 3 + s % 3)) if r % 3 + s % 3 <= i else 0 for r in range(4) for s in range(4))
@table(cnt_b(), 2 * (K_b() + 5), 2 * (K_b() + 5))
def u_b(v: Nat, i: Nat, j: Nat) -> Real:
    return sum(cf_b(v, i % 2, r) * cf_b(v, j % 2, s) * two_b(v, r % 4 // 3 + s % 4 // 3, i // 2 - (r % 4 % 3 + s // 4 * 2), j // 2 - (s % 4 % 3 + r // 4 * 2))
               if r % 4 % 3 + s // 4 * 2 <= i // 2 and s % 4 % 3 + r // 4 * 2 <= j // 2 else 0 for r in range(5) for s in range(5))

# The correction of rank two, for the constants and the slowest mode.
@table(cnt_b(), 2, 2)
def gram_b(v: Nat, a: Nat, b: Nat) -> Real:
    return (sum(D_b(v, 2 * a, 2 * b, i) * abs(kap(n0_b() + v + 1, i)) for i in range(K_b() + 5))
            + real(a) * b * (1 / ((real(n0_b() + v) + 2 - nu(blk(n0_b() + v))) * cc(blk(n0_b() + v + 1)))))
@table(cnt_b(), 2, 2 * (K_b() + 5))
def y_b(v: Nat, a: Nat, i: Nat) -> Real:
    return ((gram_b(v, 1 - a, 1 - a) * D_b(v, 2 * a, i % 2, i // 2) - gram_b(v, 0, 1) * D_b(v, 2 - 2 * a, i % 2, i // 2))
            / (gram_b(v, 0, 0) * gram_b(v, 1, 1) - gram_b(v, 0, 1) ** 2))

def Z_b(v: Nat, i: Nat, j: Nat) -> Real:
    return null(blk(n0_b() + v), 0, i, j) + (
        (poly(blk(n0_b() + v), j, i // 2) / cc(blk(n0_b() + v)) ** j if i % 2 == j else 0) - D_b(v, i % 2, j, i // 2) if j < 2 else 0)

def M_b(v: Nat, s: Real, t: Real, l: Nat, i: Nat, j: Nat) -> Real:
    return null(blk(n0_b() + v), 1, i, j) if l % 2 == 1 else Z_b(v, i, j) + kap_b(v, l // 2) * (s * u_b(v, i, j)) + (
        t * sum(y_b(v, a, i) * (2 * D_b(v, 2 * a, j % 2, j // 2) - sum(gram_b(v, a, b) * y_b(v, b, j) for b in range(2))) for a in range(2)) if l == 0 else 0)

# The unknowns are Gegenbauer coefficients if band_b is 1, and moments otherwise.
@table(cnt_b() * band_b(), 2 * (K_b() + 5), 2 * (d_b() + K_b() + 5), 2 * (K_b() + 5))
def X_b(v: Nat, k: Nat, l: Nat, r: Nat) -> Real:
    return ((real(1) if r == 0 else 0) if k == 0 else 0 if 2 * (d_b() + K_b() + 5) <= l + k else
            sqrt(beta(n0_b() + v, l + 1)) * X_b(v, k - 1, l + 1, r) + (0 if r == 0 else sqrt(beta(n0_b() + v, l)) * X_b(v, k - 1, l - 1, r - 1)))
@table(cnt_b() * (1 - band_b()), 2 * d_b() + 1, d_b() + 1)
def J_b(v: Nat, l: Nat, j: Nat) -> Real:
    return ((real(1) if j == 0 else 0) if l == 0 else
            ((J_b(v, l - 1, j) if l % 2 == 1 else 0 if j == 0 else J_b(v, l - 1, j - 1)) - sqrt(beta(n0_b() + v, l - 1)) * J_b(v, l - 2, j)) / sqrt(beta(n0_b() + v, l)))

def near_b(l: Nat, i: Nat, p: Nat) -> Nat:
    return 1 if p <= l // 2 + i + l % 2 and (l // 2 <= p + i if band_b() == 1 else i + l % 2 <= p) else 0
def XX_b(v: Nat, l: Nat, i: Nat, p: Nat) -> Real:
    return X_b(v, 2 * i + l % 2, l, l // 2 + i + l % 2 - p) if band_b() == 1 else J_b(v, l, p - (i + l % 2))
def big_b(v: Nat, s: Real, t: Real, p: Nat, q: Nat) -> Real:
    return 0 if band_b() == 1 and (p + 4 * (K_b() + 5) < q or q + 4 * (K_b() + 5) < p) else sum(
        0 if band_b() == 1 and (p + 4 * (K_b() + 5) < l or l + 4 * (K_b() + 5) < p) else sum(
            0 if near_b(l, i, p // 2) == 0 else XX_b(v, l, i, p // 2) * sum(
                0 if near_b(l, j, q // 2) == 0 else M_b(v, s, t, l, 2 * i + p % 2, 2 * j + q % 2) * XX_b(v, l, j, q // 2) for j in range(K_b() + 5))
            for i in range(K_b() + 5)) for l in range(2 * d_b()))
def whole_b(v: Nat, s: Real, t: Real, p: Nat, q: Nat) -> Real:
    return big_b(v, s, t, p, q) if p % 2 == 1 or q % 2 == 1 or near_b(2 * d_b() - 2, 0, p // 2) == 0 or near_b(2 * d_b(), 0, q // 2) == 0 else (
        big_b(v, s, t, p, q) - s * tau(blk(n0_b() + v)) * (2 * kap_b(v, d_b()) * (sqrt(beta(n0_b() + v, 2 * d_b())) * sqrt(beta(n0_b() + v, 2 * d_b() - 1))))
        * (XX_b(v, 2 * d_b() - 2, 0, p // 2) * XX_b(v, 2 * d_b(), 0, q // 2)))
def tail_b(v: Nat, k: Real, i: Nat, j: Nat) -> Real:
    return Z_b(v, i, j) + k * u_b(v, i, j) + relief(n0_b() + v, d_b(), k, i, j)

assert all(block(blk(n0_b()) + b, K_b()) == 1 for b in range(blk(n0_b() + cnt_b() - 1) + 1 - blk(n0_b())))  # blocks_b
assert all(0 < d_b() and blk(n0_b()) <= blk(n0_b() + v) and blk(n0_b() + v) <= blk(n0_b() + cnt_b() - 1) and nu(blk(n0_b() + v)) < 3
           and psd(2 * (K_b() + 5), lambda i, j: null(blk(n0_b() + v), 2, i, j))
           and psd(2 * (K_b() + 5), lambda i, j: null(blk(n0_b() + v), 1, i, j))
           and psd(2 * (K_b() + 5), lambda i, j: tail_b(v, (real(n0_b() + v) + 1) * abs(kap_b(v, d_b())), i, j))
           and psd(2 * (K_b() + 5), lambda i, j: tail_b(v, -((real(n0_b() + v) + 1) * abs(kap_b(v, d_b()))), i, j))
           and psd(2 * (d_b() + K_b() + 5), lambda p, q: whole_b(v, 1, 0, p, q))
           and psd(2 * (d_b() + K_b() + 5), lambda p, q: whole_b(v, -(real(n0_b() + v) + 1), real(n0_b() + v) + 2, p, q))
           for v in range(cnt_b()))  # steps_b

# ---- The steps n0_c + v for v < cnt_c.  In them h has K_c coefficients, and 2 d_c Gegenbauer modes are treated exactly.
def n0_c() -> Nat: ...
def cnt_c() -> Nat: ...
def K_c() -> Nat: ...
def d_c() -> Nat: ...
def band_c() -> Nat: ...

@table(cnt_c(), 2, K_c() + 1, 3)
def sm_c(v: Nat, s: Nat, e: Nat, j: Nat) -> Real:
    return sm(n0_c() + v + s, e, j)
@table(cnt_c(), 3, 5)
def cf_c(v: Nat, c: Nat, r: Nat) -> Real:
    return cf(n0_c() + v, c, r)
@table(cnt_c(), d_c() + 1)
def kap_c(v: Nat, l: Nat) -> Real:
    return kap(n0_c() + v, l)

# Conditional means of (the sum of x h(x)) times powers of a power sum, given one or two energies, as polynomials.
@table(cnt_c(), 3, K_c() + 5)
def one_c(v: Nat, j: Nat, i: Nat) -> Real:
    return sum(poly(blk(n0_c() + v), 2, m) * (sm_c(v, 1, 1, j) * (tri(2 * j, i - (m + 1), 0) if m + 1 <= i else 0)
                                              + sm_c(v, 1, m + 1, j) * tri(m + 1 + 2 * j, i, 0)) for m in range(K_c()))
@table(cnt_c(), 3, K_c() + 5, K_c() + 5)
def two_c(v: Nat, j: Nat, i: Nat, k: Nat) -> Real:
    return sum(poly(blk(n0_c() + v), 2, m) * (sm_c(v, 0, 1, j) * ((tri(2 * j, i - (m + 1), k) if m + 1 <= i else 0) + (tri(2 * j, i, k - (m + 1)) if m + 1 <= k else 0))
                                              + sm_c(v, 0, m + 1, j) * tri(m + 1 + 2 * j, i, k)) for m in range(K_c()))
@table(cnt_c(), 3, 3, K_c() + 5)
def D_c(v: Nat, c: Nat, d: Nat, i: Nat) -> Real:
    return sum(cf_c(v, c, r) * cf_c(v, d, s) * one_c(v, r // 3 + s // 3, i - (r % 3 + s % 3)) if r % 3 + s % 3 <= i else 0 for r in range(4) for s in range(4))
@table(cnt_c(), 2 * (K_c() + 5), 2 * (K_c() + 5))
def u_c(v: Nat, i: Nat, j: Nat) -> Real:
    return sum(cf_c(v, i % 2, r) * cf_c(v, j % 2, s) * two_c(v, r % 4 // 3 + s % 4 // 3, i // 2 - (r % 4 % 3 + s // 4 * 2), j // 2 - (s % 4 % 3 + r // 4 * 2))
               if r % 4 % 3 + s // 4 * 2 <= i // 2 and s % 4 % 3 + r // 4 * 2 <= j // 2 else 0 for r in range(5) for s in range(5))

# The correction of rank two, for the constants and the slowest mode.
@table(cnt_c(), 2, 2)
def gram_c(v: Nat, a: Nat, b: Nat) -> Real:
    return (sum(D_c(v, 2 * a, 2 * b, i) * abs(kap(n0_c() + v + 1, i)) for i in range(K_c() + 5))
            + real(a) * b * (1 / ((real(n0_c() + v) + 2 - nu(blk(n0_c() + v))) * cc(blk(n0_c() + v + 1)))))
@table(cnt_c(), 2, 2 * (K_c() + 5))
def y_c(v: Nat, a: Nat, i: Nat) -> Real:
    return ((gram_c(v, 1 - a, 1 - a) * D_c(v, 2 * a, i % 2, i // 2) - gram_c(v, 0, 1) * D_c(v, 2 - 2 * a, i % 2, i // 2))
            / (gram_c(v, 0, 0) * gram_c(v, 1, 1) - gram_c(v, 0, 1) ** 2))

def Z_c(v: Nat, i: Nat, j: Nat) -> Real:
    return null(blk(n0_c() + v), 0, i, j) + (
        (poly(blk(n0_c() + v), j, i // 2) / cc(blk(n0_c() + v)) ** j if i % 2 == j else 0) - D_c(v, i % 2, j, i // 2) if j < 2 else 0)

def M_c(v: Nat, s: Real, t: Real, l: Nat, i: Nat, j: Nat) -> Real:
    return null(blk(n0_c() + v), 1, i, j) if l % 2 == 1 else Z_c(v, i, j) + kap_c(v, l // 2) * (s * u_c(v, i, j)) + (
        t * sum(y_c(v, a, i) * (2 * D_c(v, 2 * a, j % 2, j // 2) - sum(gram_c(v, a, b) * y_c(v, b, j) for b in range(2))) for a in range(2)) if l == 0 else 0)

# The unknowns are Gegenbauer coefficients if band_c is 1, and moments otherwise.
@table(cnt_c() * band_c(), 2 * (K_c() + 5), 2 * (d_c() + K_c() + 5), 2 * (K_c() + 5))
def X_c(v: Nat, k: Nat, l: Nat, r: Nat) -> Real:
    return ((real(1) if r == 0 else 0) if k == 0 else 0 if 2 * (d_c() + K_c() + 5) <= l + k else
            sqrt(beta(n0_c() + v, l + 1)) * X_c(v, k - 1, l + 1, r) + (0 if r == 0 else sqrt(beta(n0_c() + v, l)) * X_c(v, k - 1, l - 1, r - 1)))
@table(cnt_c() * (1 - band_c()), 2 * d_c() + 1, d_c() + 1)
def J_c(v: Nat, l: Nat, j: Nat) -> Real:
    return ((real(1) if j == 0 else 0) if l == 0 else
            ((J_c(v, l - 1, j) if l % 2 == 1 else 0 if j == 0 else J_c(v, l - 1, j - 1)) - sqrt(beta(n0_c() + v, l - 1)) * J_c(v, l - 2, j)) / sqrt(beta(n0_c() + v, l)))

def near_c(l: Nat, i: Nat, p: Nat) -> Nat:
    return 1 if p <= l // 2 + i + l % 2 and (l // 2 <= p + i if band_c() == 1 else i + l % 2 <= p) else 0
def XX_c(v: Nat, l: Nat, i: Nat, p: Nat) -> Real:
    return X_c(v, 2 * i + l % 2, l, l // 2 + i + l % 2 - p) if band_c() == 1 else J_c(v, l, p - (i + l % 2))
def big_c(v: Nat, s: Real, t: Real, p: Nat, q: Nat) -> Real:
    return 0 if band_c() == 1 and (p + 4 * (K_c() + 5) < q or q + 4 * (K_c() + 5) < p) else sum(
        0 if band_c() == 1 and (p + 4 * (K_c() + 5) < l or l + 4 * (K_c() + 5) < p) else sum(
            0 if near_c(l, i, p // 2) == 0 else XX_c(v, l, i, p // 2) * sum(
                0 if near_c(l, j, q // 2) == 0 else M_c(v, s, t, l, 2 * i + p % 2, 2 * j + q % 2) * XX_c(v, l, j, q // 2) for j in range(K_c() + 5))
            for i in range(K_c() + 5)) for l in range(2 * d_c()))
def whole_c(v: Nat, s: Real, t: Real, p: Nat, q: Nat) -> Real:
    return big_c(v, s, t, p, q) if p % 2 == 1 or q % 2 == 1 or near_c(2 * d_c() - 2, 0, p // 2) == 0 or near_c(2 * d_c(), 0, q // 2) == 0 else (
        big_c(v, s, t, p, q) - s * tau(blk(n0_c() + v)) * (2 * kap_c(v, d_c()) * (sqrt(beta(n0_c() + v, 2 * d_c())) * sqrt(beta(n0_c() + v, 2 * d_c() - 1))))
        * (XX_c(v, 2 * d_c() - 2, 0, p // 2) * XX_c(v, 2 * d_c(), 0, q // 2)))
def tail_c(v: Nat, k: Real, i: Nat, j: Nat) -> Real:
    return Z_c(v, i, j) + k * u_c(v, i, j) + relief(n0_c() + v, d_c(), k, i, j)

assert all(block(blk(n0_c()) + b, K_c()) == 1 for b in range(blk(n0_c() + cnt_c() - 1) + 1 - blk(n0_c())))  # blocks_c
assert all(0 < d_c() and blk(n0_c()) <= blk(n0_c() + v) and blk(n0_c() + v) <= blk(n0_c() + cnt_c() - 1) and nu(blk(n0_c() + v)) < 3
           and psd(2 * (K_c() + 5), lambda i, j: null(blk(n0_c() + v), 2, i, j))
           and psd(2 * (K_c() + 5), lambda i, j: null(blk(n0_c() + v), 1, i, j))
           and psd(2 * (K_c() + 5), lambda i, j: tail_c(v, (real(n0_c() + v) + 1) * abs(kap_c(v, d_c())), i, j))
           and psd(2 * (K_c() + 5), lambda i, j: tail_c(v, -((real(n0_c() + v) + 1) * abs(kap_c(v, d_c()))), i, j))
           and psd(2 * (d_c() + K_c() + 5), lambda p, q: whole_c(v, 1, 0, p, q))
           and psd(2 * (d_c() + K_c() + 5), lambda p, q: whole_c(v, -(real(n0_c() + v) + 1), real(n0_c() + v) + 2, p, q))
           for v in range(cnt_c()))  # steps_c

assert all(n0_a() <= n + 1 and n + 1 < n0_a() + cnt_a() or n0_b() <= n + 1 and n + 1 < n0_b() + cnt_b() or n0_c() <= n + 1 and n + 1 < n0_c() + cnt_c() or 1 < 0 for n in range(N - 2))  # cover

# ---- The Gamma function.  gam(j, i) is within a factor 1 +- 2^-16384 of Gamma((i + 2) / 4 + j g).
def gsum(l: Nat, k: Nat, s: Real, acc: Real) -> Real:
    return 1 + 16384 / (s + k + 1) * acc if l == 0 else gsum(l - 1, k, s, gsum(l - 1, k + 2 ** (l - 1), s, acc))

assert prod(16384 / (1 / 2 + i) for i in range(2 ** 16)) + prod((real(4) + i) / 16384 for i in range(16384)) <= (1 / 2) ** 16384  # gamma

@table(3, 4)
def gbase(j: Nat, i: Nat) -> Real:
    return exp(log(16384) * ((i + 2) / 4 + j * g)) * exp(-16384) / ((i + 2) / 4 + j * g) * gsum(16, 0, (i + 2) / 4 + j * g, 0)

def gam(j: Nat, i: Nat) -> Real:
    return gbase(j, i % 4) * prod((i % 4 + 2) / 4 + j * g + t for t in range(i // 4))

# Exponents of the energies are counted in quarters.  Each is below ne, the sum of two is below n2, and the sum of all is below dm.
def ne() -> Nat: ...
def dm() -> Nat: ...
def n2() -> Nat: ...

@table(2 * ne())
def mom(e: Nat) -> Real:
    return gam(0, e) / gam(0, 0)

@table(3, 4 * ne())
def r2(j: Nat, e: Nat) -> Real:
    return gam(j, 2 + e) / gam(0, 2)

@table(4 * ne())
def i2(e: Nat) -> Real:
    return gam(0, 2) / gam(0, 2 + e)

@table(6 * ne())
def r3(e: Nat) -> Real:
    return gam(2, 4 + e) / gam(0, 4)

@table(3, 2 * dm())
def hk(j: Nat, e: Nat) -> Real:
    return gam(0, 2 * N - 2) / gam(j, 2 * N - 2 + e)

@table(3, 3, 2 * dm())
def hw(j: Nat, w: Nat, e: Nat) -> Real:
    return w * hk(j, e)

@table(2 * ne(), 2 * ne())
def be(a: Nat, b: Nat) -> Real:
    return mom(a) * mom(b) * i2(a + b)

assert 4 <= ne() and ne() <= 64  # ne
assert all(abs(mom(e)) <= real(2) ** 120 for e in range(2 * ne()))  # mom
assert all(abs(r2(j, e)) <= real(2) ** 320 for j in range(3) for e in range(4 * ne()))  # r2
assert all(abs(i2(e)) <= real(2) ** 1 for e in range(4 * ne()))  # i2
assert all(abs(r3(e)) <= real(2) ** 540 for e in range(6 * ne()))  # r3
assert all(abs(hk(j, e)) <= real(2) ** 1 for j in range(3) for e in range(2 * dm()))  # hk

# ---- The mean of x^a y^b z^c (x + y)^(p + g) (x + z)^(q + g) over three particles with x + y + z = 1.
# A series gives it for a very large c, and recurrences then give it for all exponents.
def hsum(l: Nat, k: Nat, a: Real, b: Real, c: Real, d: Real, e: Real, acc: Real) -> Real:
    return (1 + (k - a) * (b + k) * (c + k) / ((k + 1) * (d + k) * (e + k)) * acc if l == 0 else
            hsum(l - 1, k, a, b, c, d, e, hsum(l - 1, k + 2 ** (l - 1), a, b, c, d, e, acc)))

@table(4, 14)
def far(c: Nat, e: Nat) -> Real:
    return gam(0, c + 16388) / gam(1, c + 16392 + e)

assert all(abs(far(c, e)) <= real(2) ** 1 for c in range(4) for e in range(14))  # far

@table(4, 4, 4, 8, 4)
def ser(a: Nat, b: Nat, c: Nat, p: Nat, q: Nat) -> Real:
    return hsum(15, 0, q / 4 + g, (b + 2) / 4, (a + b + p + 4) / 4 + g, (a + b + 4) / 4, (a + b + c + p + 16394) / 4 + g, 0) / 2

assert all(abs(ser(a, b, c, p, q)) <= real(2) ** 1 for a in range(4) for b in range(4) for c in range(4) for p in range(8) for q in range(4))  # ser

def ca(a: Nat, b: Nat, c: Nat, p: Nat, q: Nat) -> Real:
    return ((a + b + c + p + q + 10) / 4 + 2 * g) * ((a + c + p + 8) / 4 + g) / ((c + 2) / 4 * ((a + q + c + 4) / 4 + g))

def cb(a: Nat, b: Nat, c: Nat, p: Nat, q: Nat) -> Real:
    return ((a + b + p + 4) / 4 + g) * ((p + 4) / 4 + g) / ((c + 2) / 4 * ((a + q + c + 4) / 4 + g))

assert all(abs(ca(a, b, c, p, q)) + abs(cb(a, b, c, p, q)) <= (real(255) if c < 64 else real(3))
           for c in range(16388) for a in range(4) for b in range(4) for p in range(4) for q in range(4))  # growth

# Here c is 16391 - i, and p is one larger when e is 0.
@table(4, 4, 4, 4, 16392, 2)
def F0(a: Nat, b: Nat, p: Nat, q: Nat, i: Nat, e: Nat) -> Real:
    return (be(a, b) * r2(1, a + b + (p + 4 - 4 * e)) * far(3 - i, a + b + (p + 4 - 4 * e)) * ser(a, b, 3 - i, p + 4 - 4 * e, q) if i < 4 else
            ca(a, b, 16391 - i, p, q) * F0(a, b, p, q, i - 4, 0) + (e - cb(a, b, 16391 - i, p, q)) * F0(a, b, p, q, i - 4, 1))

@table(4, 4, 4, 4 * ne(), 6 * ne())
def F1(a: Nat, p: Nat, q: Nat, b: Nat, c: Nat) -> Real:
    return (F0(a, b, p, q, 16391 - c, 1) if b < 4 else 0 if 6 * ne() <= b + c else
            (real(b) - 4 - c) / (a + b + q + 4 * g) * F1(a, p, q, b - 4, c) + (a + c + p + 4 + 4 * g) / (a + b + q + 4 * g) * F1(a, p, q, b - 4, c + 4))

@table(64, 64)
def alt(m: Nat, j: Nat) -> Real:
    return (-1) ** j * choose(m, j)

def Fp(a: Nat, b: Nat, c: Nat, p: Nat, q: Nat) -> Real:
    return sum(alt(p // 4, j) * F1(a, p % 4, q, b, c + 4 * j) for j in range(p // 4 + 1))

@table(4, 2 * ne(), ne() + n2(), 4 * ne())
def FA(a: Nat, c: Nat, p: Nat, b: Nat) -> Real:
    return Fp(a, b, c, p, 0) if b + p < 4 * ne() else 0

@table(4, ne(), n2(), ne() + n2())
def FB(q: Nat, c: Nat, p: Nat, b: Nat) -> Real:
    return Fp(0, b, c, p, q)

def Fa(a: Nat, b: Nat, c: Nat, p: Nat) -> Real:
    return sum(alt(a // 4, j) * FA(a % 4, c, p + 4 * (a // 4 - j), b + 4 * j) for j in range(a // 4 + 1))

@table(2 * ne(), 2 * ne(), 2 * ne())
def T0(a: Nat, b: Nat, c: Nat) -> Real:
    return Fa(a, b, c, 0)

@table(2 * ne(), n2(), ne(), ne())
def T1(c: Nat, p: Nat, a: Nat, b: Nat) -> Real:
    return Fa(a, b, c, p)

@table(ne(), n2(), ne(), n2())
def T2(c: Nat, p: Nat, b: Nat, q: Nat) -> Real:
    return sum(alt(q // 4, j) * FB(q % 4, c, p, b + 4 * j) for j in range(q // 4 + 1))

# ---- Lists of exponents.  List t has the head hd(t), the tail tl(t), the length ln(t), the sum dg(t) and au(t) symmetries.
# It splits in ns(t) ways into the lists sl and sr, with the multiplicity sc.  In the first np(t, r), sl has at most r entries.
def nn() -> Nat: ...
def hd(t: Nat) -> Nat: ...
def tl(t: Nat) -> Nat: ...
def ln(t: Nat) -> Nat: ...
def dg(t: Nat) -> Nat: ...
def au(t: Nat) -> Nat: ...
def ns(t: Nat) -> Nat: ...
def np(t: Nat, r: Nat) -> Nat: ...
def sl(t: Nat, j: Nat) -> Nat: ...
def sr(t: Nat, j: Nat) -> Nat: ...
def sc(t: Nat, j: Nat) -> Nat: ...
def ml(t: Nat, j: Nat) -> Nat: ...
def mr(t: Nat, j: Nat) -> Nat: ...
# Lists that remain after one or two removals come first.  Those with at most three entries also have the number tid.
def nr(k: Nat) -> Nat: ...
def nt(k: Nat) -> Nat: ...
def tid(t: Nat) -> Nat: ...
def tn(i: Nat) -> Nat: ...

assert hd(0) == 0 and tl(0) == 0 and ln(0) == 0 and dg(0) == 0 and ns(0) == 1 and sl(0, 0) == 0 and sr(0, 0) == 0 and sc(0, 0) == 1  # nil
assert all(t == 0 or tl(t) < t and ln(t) == ln(tl(t)) + 1 and dg(t) == hd(t) + dg(tl(t)) for t in range(nn()))  # cons
assert all(hd(t) < ne() and ln(t) <= 10 and dg(t) < dm() and 0 < au(t) and sl(t, 0) == 0 and (1 < ln(t) or au(t) == 1)
           and (3 < ln(t) or tn(tid(t)) == t and tid(t) < nt(1)) for t in range(nn()))  # node
assert all(sl(t, j) < nn() and sr(t, j) < nn() and au(t) == sc(t, j) * au(sl(t, j)) * au(sr(t, j))
           and (j == 0 or sr(t, j) < nr(0) and (nr(0) <= t or sr(t, j) < nr(1))) for t in range(nn()) for j in range(ns(t)))  # split
assert all(t == 0 or sc(t, j) == sum((sc(tl(t), i) if ml(t, i) == j else 0) + (sc(tl(t), i) if mr(t, i) == j else 0) for i in range(ns(tl(t))))
           for t in range(nn()) for j in range(ns(t)))  # count
assert all(t == 0 or ml(t, i) < ns(t) and mr(t, i) < ns(t)
           and sl(t, ml(t, i)) != 0 and hd(sl(t, ml(t, i))) == hd(t) and tl(sl(t, ml(t, i))) == sl(tl(t), i) and sr(t, ml(t, i)) == sr(tl(t), i)
           and sr(t, mr(t, i)) != 0 and hd(sr(t, mr(t, i))) == hd(t) and tl(sr(t, mr(t, i))) == sr(tl(t), i) and sl(t, mr(t, i)) == sl(tl(t), i)
           for t in range(nn()) for i in range(ns(tl(t))))  # moves
assert all(0 < np(t, r) and np(t, r) <= ns(t) and all(j < np(t, r) and ln(sl(t, j)) <= r or np(t, r) <= j and r < ln(sl(t, j)) for j in range(ns(t)))
           for t in range(nn()) for r in range(4))  # first

# ---- G(gi(k, l, m)) is the overlap of the lists l and m, for N - k particles with independent energies.
def ng() -> Nat: ...
def gstart(k: Nat, l: Nat) -> Nat: ...
def grow(i: Nat, r: Nat) -> Nat: ...

def gi(k: Nat, l: Nat, m: Nat) -> Nat:
    return gstart(k, l) + m
def gk(i: Nat) -> Nat:
    return grow(i // 64, 0)
def gl(i: Nat) -> Nat:
    return grow(i // 64, 1)
def gm(i: Nat) -> Nat:
    return min(i - gstart(gk(i), gl(i)), nn() - 1)
def found(k: Nat, l: Nat, m: Nat, i: Nat) -> Nat:
    return 1 if gi(k, l, m) < i and gk(gi(k, l, m)) == k and gl(gi(k, l, m)) == l and gm(gi(k, l, m)) == m else 0

@table(nn())
def pm(t: Nat) -> Real:
    return mom(hd(t)) * pm(tl(t)) if tl(t) < t else 1

def ways(n: Nat, t: Nat) -> Real:
    return prod(real(n - i) for i in range(ln(t))) / au(t)

assert all(gl(i) < nn() and gm(i) < nn() and (gl(i) == 0 or all(found(gk(i) + 1, tl(gl(i)), sr(gm(i), j), i) == 1 for j in range(np(gm(i), 1))))
           for i in range(ng()))  # gram
assert all(found(k + 2, l, m, ng()) == 1 for k in range(3) for l in range(nr(k // 2)) for m in range(l + 1))  # look

@table(ng())
def G(i: Nat) -> Real:
    k = gk(i)
    l = gl(i)
    m = gm(i)
    return (ways(N - k, m) * pm(m) if l == 0 else real(N - k) * (au(tl(l)) / au(l)) *
            sum(mom(hd(l) + hd(sl(m, j))) * G(gi(k + 1, tl(l), sr(m, j))) if gi(k + 1, tl(l), sr(m, j)) < i else 0 for j in range(np(m, 1))))

assert all(au(tl(t)) <= au(t) and ns(t) <= 2 ** 10 for t in range(nn()))  # aut

# ---- The matrices of 1, of the generator and of its square.
def ex(t: Nat, r: Nat) -> Nat:
    return hd(t) if r == 0 else hd(tl(t)) if r == 1 else hd(tl(tl(t)))
@table(nn(), 6, 3)
def pe(t: Nat, s: Nat, r: Nat) -> Nat:
    return ex(t, (s + r * (1 + s // 3)) % 3)
@table(4, nn())
def wt(r: Nat, t: Nat) -> Real:
    return 1 / (factorial(r - ln(t)) * au(t))

def k2(j: Nat, a: Nat, b: Nat, c: Nat, d: Nat) -> Real:
    return r2(j, a + b + c + d) * (be(a + c, b + d) if j == 0 else be(a + c, b + d) - be(a, b) * be(c, d))

@table(2, nt(0), nt(0))
def J2(j: Nat, t: Nat, u: Nat) -> Real:
    return wt(2, tn(t)) * wt(2, tn(u)) * sum(k2(j + 1, ex(tn(t), s), ex(tn(t), 1 - s), ex(tn(u), r), ex(tn(u), 1 - r)) for s in range(2) for r in range(2))

def k3(a: Nat, b: Nat, c: Nat, d: Nat, e: Nat, f: Nat) -> Real:
    return r3(a + b + c + d + e + f) * (T0(a + d, b + f, c + e) - be(d, e) * T1(b + f, d + e, a, c)
                                        - be(a, b) * (T1(c + e, a + b, d, f) - be(d, e) * T2(c, a + b, f, d + e)))

def j3(t: Nat, u: Nat) -> Real:
    return wt(3, tn(t)) * wt(3, tn(u)) * sum(
        k3(pe(tn(t), s, 0), pe(tn(t), s, 1), pe(tn(t), s, 2), pe(tn(u), r, 0), pe(tn(u), r, 1), pe(tn(u), r, 2)) for s in range(6) for r in range(6))

# To save memory, a symmetric matrix keeps one triangle, folded into a rectangle.
@table(nt(1) // 2 + 1, nt(1) + 1)
def J3fold(t: Nat, u: Nat) -> Real:
    return j3(t, u) if u <= t else j3(nt(1) - 1 - t, nt(1) - u)
def J3(t: Nat, u: Nat) -> Real:
    return J3fold(max(t, u), min(t, u)) if 2 * max(t, u) < nt(1) else J3fold(nt(1) - 1 - max(t, u), nt(1) - min(t, u))

def GS(k: Nat, l: Nat, m: Nat) -> Real:
    return G(gi(k, max(l, m), min(l, m)))

def c2(r: Nat, k: Nat, l: Nat, m: Nat) -> Real:
    return sum(J2(r, tid(sl(l, i + 1)), tid(sl(m, j + 1))) * GS(k, sr(l, i + 1), sr(m, j + 1)) for i in range(np(l, 2) - 1) for j in range(np(m, 2) - 1))

@table(nr(0) // 2 + 1, nr(0) + 1)
def A2fold(t: Nat, u: Nat) -> Real:
    return c2(0, 4, t, u) if u <= t else c2(0, 4, nr(0) - 1 - t, nr(0) - u)
def A2(t: Nat, u: Nat) -> Real:
    return A2fold(max(t, u), min(t, u)) if 2 * max(t, u) < nr(0) else A2fold(nr(0) - 1 - max(t, u), nr(0) - min(t, u))

# The kernels on the colliding particles and on the others.  Kind 0 is one collision, and kinds 1, 2 and 3 are two
# collisions of the same pair, of disjoint pairs, and of pairs that share a particle.
def AA(k: Nat, t: Nat, u: Nat) -> Real:
    return J3(t, u) if k == 3 else J2(k % 2, t, u)
def BB(k: Nat, t: Nat, u: Nat) -> Real:
    return A2(t, u) if k == 2 else GS(k // 3 + 2, t, u)

# ---- The trial function has nb terms.  Each coefficient is a sum of floats.
def nb() -> Nat: ...
def nw() -> Nat: ...
def bs(a: Nat) -> Nat: ...
def word(a: Nat, k: Nat) -> Real: ...

@table(nb())
def co(a: Nat) -> Real:
    return sum(word(a, k) for k in range(nw()))

assert nb() <= 2 ** 20 and all(bs(a) != 0 and bs(a) < nn() and abs(co(a)) <= real(2) ** 400 and all(
    found(1, tl(bs(a)), sr(bs(b), j), ng()) == 1 for b in range(a + 1) for j in range(np(bs(b), 1))) for a in range(nb()))  # basis

def overlap(l: Nat, m: Nat) -> Real:
    return real(N) * (au(tl(l)) / au(l)) * sum(mom(hd(l) + hd(sl(m, j))) * G(gi(1, tl(l), sr(m, j))) for j in range(np(m, 1)))

# An entry is a term ea with its split ei + 1, of which the left list has at most s + 2 exponents.  The entries of a
# bundle have the same degree bd, and the same left list (if bt is 0) or the same right list, namely bk.
def bn(s: Nat) -> Nat: ...
def bo(s: Nat, x: Nat) -> Nat: ...
def bz(s: Nat, x: Nat) -> Nat: ...
def bd(s: Nat, x: Nat) -> Nat: ...
def bt(s: Nat, x: Nat) -> Nat: ...
def bk(s: Nat, x: Nat) -> Nat: ...
def bw(s: Nat, x: Nat, side: Nat) -> Nat: ...
def ea(s: Nat, e: Nat) -> Nat: ...
def ei(s: Nat, e: Nat) -> Nat: ...
def eleft(s: Nat, e: Nat) -> Nat: ...
def eright(s: Nat, e: Nat) -> Nat: ...
def eb(s: Nat, a: Nat, i: Nat) -> Nat: ...
def ep(s: Nat, a: Nat, i: Nat) -> Nat: ...

assert all(eb(s, a, i) < bn(s) and ep(s, a, i) < bz(s, eb(s, a, i)) and ea(s, bo(s, eb(s, a, i)) + ep(s, a, i)) == a and ei(s, bo(s, eb(s, a, i)) + ep(s, a, i)) == i
           for s in range(2) for a in range(nb()) for i in range(np(bs(a), s + 2) - 1))  # into
assert all(ea(s, bo(s, x) + p) < nb() and ei(s, bo(s, x) + p) < np(bs(ea(s, bo(s, x) + p)), s + 2) - 1
           and eb(s, ea(s, bo(s, x) + p), ei(s, bo(s, x) + p)) == x and ep(s, ea(s, bo(s, x) + p), ei(s, bo(s, x) + p)) == p
           and dg(bs(ea(s, bo(s, x) + p))) == bd(s, x)
           and tid(sl(bs(ea(s, bo(s, x) + p)), ei(s, bo(s, x) + p) + 1)) == eleft(s, bo(s, x) + p)
           and sr(bs(ea(s, bo(s, x) + p)), ei(s, bo(s, x) + p) + 1) == eright(s, bo(s, x) + p)
           and (eleft(s, bo(s, x) + p) if bt(s, x) == 0 else eright(s, bo(s, x) + p)) == bk(s, x)
           for s in range(2) for x in range(bn(s)) for p in range(bz(s, x)))  # onto

def bundle(k: Nat, s: Nat, x: Nat) -> Real:
    @table(bw(s, x, 0))
    def A(u: Nat) -> Real:
        return AA(k, bk(s, x), u) if bt(s, x) == 0 else sum(co(ea(s, bo(s, x) + p)) * AA(k, eleft(s, bo(s, x) + p), u) for p in range(bz(s, x)))
    @table(bw(s, x, 1))
    def B(u: Nat) -> Real:
        return sum(co(ea(s, bo(s, x) + p)) * BB(k, eright(s, bo(s, x) + p), u) for p in range(bz(s, x))) if bt(s, x) == 0 else BB(k, bk(s, x), u)
    return sum(hw(min(k, 1) + 1, 1 if y == x else 2, bd(s, x) + bd(s, y)) * (
        A(bk(s, y)) * sum(co(ea(s, bo(s, y) + p)) * B(eright(s, bo(s, y) + p)) for p in range(bz(s, y))) if bt(s, y) == 0 else
        B(bk(s, y)) * sum(co(ea(s, bo(s, y) + p)) * A(eleft(s, bo(s, y) + p)) for p in range(bz(s, y)))) for y in range(x + 1))

@table(4)
def form(k: Nat) -> Real:
    @table(bn(k // 3))
    def part(x: Nat) -> Real:
        return bundle(k, k // 3, x)
    return sum(part(x) for x in range(bn(k // 3)))

@table(nb())
def row(a: Nat) -> Real:
    return sum(co(b) * (overlap(bs(a), bs(b)) * hw(0, 1 if b == a else 2, dg(bs(a)) + dg(bs(b)))) for b in range(a + 1))

# The means of psi^2, psi H psi and (H psi)^2, and the variance of psi.  Lean shows that their errors are below tiny.
def moment(r: Nat) -> Real:
    return (sum(co(a) * row(a) for a in range(nb())) if r == 0 else
            N * ((N - 1) * (form(0) if r == 1 else 2 * form(1) + (N - 2) * (4 * form(3) + (N - 3) * form(2)))))

average = sum(co(a) * (ways(N, bs(a)) * pm(bs(a)) * hk(0, dg(bs(a)))) for a in range(nb()))
variance = moment(0) - average * average
tiny = (1 / 2) ** 1000

# ---- The result of the induction.  In these units, the bounds that are claimed are multiplied by unit.
second = 2 * prod((real(i + 1) + 2 - nu(blk(i + 1))) / (i + 1) for i in range(N - 1 - 1))
unit = (real(N) - 1) / exp(log(N) * g)
assert 0 < cc(blk(N - 1))  # last
lower = 1.4365527812810787364946585 * unit
upper = 1.4365527812810787365039867 * unit
# The lower bound follows from the induction alone, or from Temple's inequality.  The upper bound is a Rayleigh quotient.
assert lower <= second * (1 - cc(blk(N - 1))) or (0 <= lower and moment(1) + tiny < second * (variance - tiny) and
        moment(2) + tiny + second * lower * (variance + tiny) <= (second + lower) * (moment(1) - tiny))  # lower
assert 0 <= upper and moment(1) + tiny < upper * (variance - tiny)  # upper
```

The certificate's arrays, by value or by size: nn = 13713; ne = 48; n2 = 66; dm = 121; hd: 13713; tl: 13713; ln: 13713; dg: 13713; au: 13713; ns: 13713; np: 13713 × 4; sl: 13713 × 48; sr: 13713 × 48; sc: 13713 × 48; ml: 13713 × 48; mr: 13713 × 48; nr = [5207, 2059]; nt = [838, 4771]; tid: 13713; tn: 4771; ng = 55351744; gstart: 16 × 13713; grow: 864871 × 2; nb = 13477; nw = 7; bs: 13477; word: 13477 × 7; bo: 2 × 14586; bz: 2 × 14586; bd: 2 × 14586; bt: 2 × 14586; bk: 2 × 14586; bw: 2 × 14586 × 2; ea: 2 × 143178; ei: 2 × 143178; eleft: 2 × 143178; eright: 2 × 143178; eb: 2 × 13477 × 48; ep: 2 × 13477 × 48; bn = [11355, 14586]; blk = [8, 0, 1, 2, 3, 4, 5, 6, 7, 8]; tau: 9; nu: 9; cc: 9; cells = [60000, 60000, 60000, 60000, 60000, 60000, 60000, 60000, 0]; poly: 9 × 3 × 15; nullword: 9 × 3 × 30 × 30 × 4; nblock = [9, 30]; n0_a = 1; cnt_a = 1; K_a = 10; d_a = 800; band_a = 1; n0_b = 2; cnt_b = 2; K_b = 10; d_b = 300; band_b = 1; n0_c = 4; cnt_c = 5; K_c = 10; d_c = 120; band_c = 1.

## Proof

Comments that start with `-->` or `/->` are Lean's own output: what is new in the first goal and its hypotheses before the next tactic, apart from very long entries. In them, … is a subterm that hasn't changed since that goal or hypothesis was last shown.

```lean
/-! ## The assertions of numerics.py, by name -/
def Facts.params (h : Facts) := h.1
def Facts.blocks_a (h : Facts) := h.2.1
def Facts.steps_a (h : Facts) := h.2.2.1
def Facts.blocks_b (h : Facts) := h.2.2.2.1
def Facts.steps_b (h : Facts) := h.2.2.2.2.1
def Facts.blocks_c (h : Facts) := h.2.2.2.2.2.1
def Facts.steps_c (h : Facts) := h.2.2.2.2.2.2.1
def Facts.cover (h : Facts) := h.2.2.2.2.2.2.2.1

-- Left out here: 27 repetitive declarations (gamma, ne, mom, …, V).
noncomputable section
namespace Kac
open MeasureTheory ProbabilityTheory Real Finset
variable {n : ℕ}
def en (v : V n) : ℝ := ∑ i, v i ^ 2
def dir (v : V n) : V n := (√(en v))⁻¹ • v
abbrev g1 : Measure ℝ := gaussianReal 0 (1 / 2)
abbrev gs (n : ℕ) : Measure (V n) := Measure.pi fun _ => g1
/-- The mean over the unit sphere. -/
def av (f : V n → ℝ) : ℝ := ∫ v, f (dir v) ∂gs n
/-- The rising factorial, with a real exponent. -/
def rf (a d : ℝ) : ℝ := Gamma (a + d) / Gamma a

lemma rf_pos {a d : ℝ} (ha : 0 < a) (hd : 0 ≤ d) : 0 < rf a d := by unfold rf; /-> ⊢ 0 < Gamma (a + d) / Gamma a -/ positivity
lemma rf_zero {a : ℝ} (ha : 0 < a) : rf a 0 = 1 := by simp [rf, (Gamma_pos_of_pos ha).ne']
lemma rf_succ {a d : ℝ} (ha : 0 < a) (hd : 0 ≤ d) : rf a (d + 1) = rf a d * (a + d) := by
  unfold rf; rw [← add_assoc, Gamma_add_one (by positivity)]; /-> ⊢ (a + d) * Gamma (a + d) / Gamma a = Gamma (a + d) / Gamma a * (a + d) -/ ring
lemma rf_nat {a : ℝ} (ha : 0 < a) (k : ℕ) : rf a k = ∏ i ∈ range k, (a + i) := by
  induction k with
  --> ⊢ rf a ↑0 = ∏ i ∈ range 0, (a + ↑i)
  | zero => simp [rf_zero ha]
  --> ih : rf a ↑k = ∏ i ∈ range k, (a + ↑i)  ⊢ rf a ↑(k + 1) = ∏ i ∈ range (k + 1), (a + ↑i)
  | succ k ih => push_cast; /-> ⊢ rf a (↑k + 1) = ∏ i ∈ range (k + 1), (a + ↑i) -/ rw [rf_succ ha (by positivity), ih, prod_range_succ]
lemma half_pos' (n : ℕ) [NeZero n] : (0 : ℝ) < n / 2 := by have := NeZero.pos n; /-> this : 0 < n -/ positivity

@[fun_prop] lemma en_cont : Continuous (en : V n → ℝ) := by unfold en; /-> ⊢ Continuous fun v => ∑ i, v i ^ 2 -/ fun_prop
lemma en_nonneg (v : V n) : 0 ≤ en v := by unfold en; positivity
lemma en_smul (t : ℝ) (v : V n) : en (t • v) = t ^ 2 * en v := by simp [en, mul_sum, mul_pow]
lemma sq_le_en (v : V n) (i) : v i ^ 2 ≤ en v :=
  single_le_sum (f := fun i => v i ^ 2) (fun _ _ => sq_nonneg _) (mem_univ i)
lemma en_pos {v : V n} (h : v ≠ 0) : 0 < en v := by
  obtain ⟨i, hi⟩ := Function.ne_iff.1 h
  --> i : Fin n;  hi : v i ≠ 0 i
  exact lt_of_lt_of_le (sq_pos_iff.2 hi) (sq_le_en v i)
lemma en_dir {v : V n} (h : v ≠ 0) : en (dir v) = 1 := by
  rw [dir, en_smul, inv_pow, sq_sqrt (en_nonneg v), inv_mul_cancel₀ (en_pos h).ne']
lemma dir_smul {t : ℝ} (ht : 0 < t) (v : V n) : dir (t • v) = dir v := by
  unfold dir; rw [en_smul, sqrt_mul (sq_nonneg t), sqrt_sq ht.le, smul_smul]
  --> ⊢ ((t * √(en v))⁻¹ * t) • v = (√(en v))⁻¹ • v
  congr 1; /-> ⊢ (t * √(en v))⁻¹ * t = (√(en v))⁻¹ -/ field_simp
@[fun_prop] lemma dir_meas : Measurable (dir : V n → V n) := by unfold dir; /-> ⊢ Measurable fun v => (√(en v))⁻¹ • v -/ fun_prop
lemma mem_cube {v : V n} (h : en v = 1) : v ∈ Metric.closedBall (0 : V n) 1 := by
  rw [mem_closedBall_zero_iff, pi_norm_le_iff_of_nonneg zero_le_one]
  --> ⊢ ∀ (i : Fin n), ‖v i‖ ≤ 1
  intro i; /-> i : Fin n -/ exact (sq_le_one_iff_abs_le_one _).1 (h ▸ sq_le_en v i)

lemma g1_integral (f : ℝ → ℝ) : ∫ t, f t ∂g1 = ∫ t, (√π)⁻¹ * exp (-t ^ 2) * f t := by
  rw [integral_gaussianReal_eq_integral_smul (by norm_num)]
  --> ⊢ ∫ (x : ℝ), gaussianPDFReal 0 (1 / 2) x • f x = ∫ (t : ℝ), (√π)⁻¹ * rexp (-t ^ 2) * f t
  congr 1; ext t; simp only [gaussianPDFReal, smul_eq_mul]; push_cast; /-> t : ℝ  ⊢ (√(2 * π * (1 / 2)))⁻¹ * rexp (-(t - 0) ^ 2 / (2 * (1 / 2))) * f t = (√π)⁻¹ * rexp (-t ^ 2) * f t -/ congr 3 <;> ring_nf

lemma gs_integral (f : V n → ℝ) : ∫ v, f v ∂gs n = ∫ v, (√π)⁻¹ ^ n * exp (-en v) * f v := by
  have h : gs n = volume.withDensity fun v => ENNReal.ofReal (∏ i, gaussianPDFReal 0 (1 / 2) (v i)) := by
    refine Measure.pi_eq fun s hs => ?_
    --> s : Fin n → Set ℝ;  hs : ∀ (i : Fin n), MeasurableSet (s i)
    --> ⊢ (ℙ.withDensity fun v => ENNReal.ofReal (∏ i, gaussianPDFReal 0 (1 / 2) (v i))) (Set.univ.pi s) = ∏ i, g1 (s i)
    rw [withDensity_apply _ (MeasurableSet.univ_pi hs), volume_pi, Measure.restrict_pi_pi,
      ← ofReal_integral_eq_lintegral_ofReal, integral_fintype_prod_eq_prod, ENNReal.ofReal_prod_of_nonneg]
    --> ⊢ ∏ i, ENNReal.ofReal (∫ (x : ℝ) in s i, gaussianPDFReal 0 (1 / 2) x) = ∏ i, g1 (s i)
    · exact prod_congr rfl fun i _ => (gaussianReal_apply_eq_integral _ (by norm_num) _).symm
    --> ⊢ ∀ i ∈ univ, 0 ≤ ∫ (x : ℝ) in s i, gaussianPDFReal 0 (1 / 2) x
    · exact fun i _ => integral_nonneg fun _ => gaussianPDFReal_nonneg _ _ _
    --> ⊢ Integrable (fun a => ∏ i, gaussianPDFReal 0 (1 / 2) (a i)) (Measure.pi fun i => ℙ.restrict (s i))
    · exact Integrable.fintype_prod fun i => (integrable_gaussianPDFReal _ _).restrict
    --> ⊢ 0 ≤ᵐ[Measure.pi fun i => ℙ.restrict (s i)] fun a => ∏ i, gaussianPDFReal 0 (1 / 2) (a i)
    · exact ae_of_all _ fun v => prod_nonneg fun _ _ => gaussianPDFReal_nonneg _ _ _
  rw [h, integral_withDensity_eq_integral_toReal_smul (by fun_prop) (by simp)]
  --> ⊢ ∫ (x : V n), (ENNReal.ofReal (∏ i, gaussianPDFReal 0 (1 / 2) (x i))).toReal • f x ∂ℙ = …
  congr 1; ext v
  --> v : V n
  --> ⊢ (ENNReal.ofReal (∏ i, gaussianPDFReal 0 (1 / 2) (v i))).toReal • f v = (√π)⁻¹ ^ n * rexp (-en v) * f v
  rw [ENNReal.toReal_ofReal (prod_nonneg fun _ _ => gaussianPDFReal_nonneg _ _ _), smul_eq_mul]
  --> ⊢ (∏ i, gaussianPDFReal 0 (1 / 2) (v i)) * f v = (√π)⁻¹ ^ n * rexp (-en v) * f v
  have (t : ℝ) : gaussianPDFReal 0 (1 / 2) t = (√π)⁻¹ * exp (-t ^ 2) := by
    simp only [gaussianPDFReal]; push_cast; /-> ⊢ (√(2 * π * (1 / 2)))⁻¹ * rexp (-(t - 0) ^ 2 / (2 * (1 / 2))) = (√π)⁻¹ * rexp (-t ^ 2) -/ congr 2 <;> ring_nf
  simp only [this, prod_mul_distrib, prod_const, card_univ, Fintype.card_fin, ← exp_sum, sum_neg_distrib, en]

variable [NeZero n]

lemma ae_ne : ∀ᵐ v ∂gs n, v ≠ 0 := by
  have h : ∀ᵐ t ∂g1, t ≠ 0 := (gaussianReal_absolutelyContinuous 0 (by norm_num)).ae_le (Measure.ae_ne _ _)
  filter_upwards [(Measure.quasiMeasurePreserving_eval (fun _ : Fin n => g1) 0).ae h] with v hv
  --> v : V n;  hv : Function.eval 0 v ≠ 0
  rintro rfl; /-> hv : Function.eval 0 0 ≠ 0  ⊢ False -/ exact hv rfl

lemma polar : ∃ C : (V n → ℝ) → ℝ, ∀ (F : V n → ℝ) (h : ℝ → ℝ),
    ∫ v, F (dir v) * h (en v) = C F * ∫ r in Set.Ioi (0 : ℝ), r ^ (n - 1) * h (r ^ 2) := by
  let E := EuclideanSpace ℝ (Fin n)
  refine ⟨fun F => ∫ x : Metric.sphere (0 : E) 1, F x.1.ofLp ∂(volume : Measure E).toSphere, fun F h => ?_⟩
  --> F : V n → ℝ;  h : ℝ → ℝ
  --> ⊢ ∫ (v : V n), F (dir v) * h (en v) = (fun F => ∫ (x : ↑(Metric.sphere 0 1)), F (↑x).ofLp ∂ℙ.toSphere) F * …
  have e (x : E) : en x.ofLp = ‖x‖ ^ 2 := by rw [EuclideanSpace.norm_sq_eq]; /-> ⊢ en x.ofLp = ∑ i, ‖x.ofLp i‖ ^ 2 -/ simp [en]
  rw [← (PiLp.volume_preserving_ofLp (Fin n)).integral_comp (MeasurableEquiv.toLp 2 (V n)).symm.measurableEmbedding]
  --> ⊢ ∫ (x : WithLp 2 (Fin n → ℝ)), F (dir x.ofLp) * h (en x.ofLp) ∂ℙ = …
  have h1 := (volume : Measure E).measurePreserving_homeomorphUnitSphereProd.integral_comp
    (Homeomorph.measurableEmbedding _) (fun p => F p.1.1.ofLp * h (p.2.1 ^ 2))
  --> h1 : ∫ (x : ↑{0}ᶜ), F (↑((homeomorphUnitSphereProd E) x).1).ofLp * h (↑((homeomorphUnitSphereProd E) x).2 ^ 2) ∂Measure.comap Subtype.val ℙ = ∫ (y : ↑(Metric.sphere 0 1) × ↑(Set.Ioi 0)), F (↑y.1).ofLp * h (↑y.2 ^ 2) ∂ℙ.toSphere.prod (Measure.volumeIoiPow (Module.finrank ℝ E - 1))
  rw [integral_prod_mul (fun x : Metric.sphere (0 : E) 1 => F x.1.ofLp) (fun r : Set.Ioi (0 : ℝ) => h (r.1 ^ 2))] at h1
  --> h1 : … = (∫ (x : ↑(Metric.sphere 0 1)), F (↑x).ofLp ∂ℙ.toSphere) * ∫ (y : ↑(Set.Ioi 0)), h (↑y ^ 2) ∂Measure.volumeIoiPow (Module.finrank ℝ E - 1)
  convert h1 using 1
  --> ⊢ … = ∫ (x : ↑{0}ᶜ), F (↑((homeomorphUnitSphereProd E) x).1).ofLp * h (↑((homeomorphUnitSphereProd E) x).2 ^ 2) ∂Measure.comap Subtype.val ℙ
  · conv_lhs => rw [← restrict_compl_singleton (μ := (volume : Measure E)) 0,
      ← integral_subtype_comap (measurableSet_singleton _).compl]
    --> ⊢ ∫ (x : ↑{0}ᶜ), F (dir (↑x).ofLp) * h (en (↑x).ofLp) ∂Measure.comap Subtype.val ℙ = …
    congr 1; ext x; simp [dir, e]; left; rw [sqrt_sq (norm_nonneg x.1)]; /-> x : ↑{0}ᶜ  ⊢ F (‖↑x‖⁻¹ • (↑x).ofLp) = F (‖↑x‖⁻¹ • ↑x).ofLp -/ rfl
  --> ⊢ … = (∫ (x : ↑(Metric.sphere 0 1)), F (↑x).ofLp ∂ℙ.toSphere) * ∫ (y : ↑(Set.Ioi 0)), h (↑y ^ 2) ∂Measure.volumeIoiPow (Module.finrank ℝ E - 1)
  · congr 1
    --> ⊢ ∫ (r : ℝ) in Set.Ioi 0, r ^ (n - 1) * h (r ^ 2) = ∫ (y : ↑(Set.Ioi 0)), h (↑y ^ 2) ∂Measure.volumeIoiPow (Module.finrank ℝ E - 1)
    simp only [Measure.volumeIoiPow, ENNReal.ofReal]
    --> ⊢ … = ∫ (y : ↑(Set.Ioi 0)), h (↑y ^ 2) ∂(Measure.comap Subtype.val ℙ).withDensity fun r => ↑(↑r ^ (Module.finrank ℝ E - 1)).toNNReal
    rw [integral_withDensity_eq_integral_smul (by fun_prop), ← integral_subtype_comap measurableSet_Ioi]
    --> ⊢ ∫ (x : ↑(Set.Ioi 0)), ↑x ^ (n - 1) * h (↑x ^ 2) ∂Measure.comap Subtype.val ℙ = ∫ (x : ↑(Set.Ioi 0)), (↑x ^ (Module.finrank ℝ E - 1)).toNNReal • h (↑x ^ 2) ∂Measure.comap Subtype.val ℙ
    congr 1; ext r
    --> r : ↑(Set.Ioi 0)  ⊢ ↑r ^ (n - 1) * h (↑r ^ 2) = (↑r ^ (Module.finrank ℝ E - 1)).toNNReal • h (↑r ^ 2)
    rw [NNReal.smul_def, Real.coe_toNNReal _ (pow_nonneg r.2.out.le _)]; /-> ⊢ ↑r ^ (n - 1) * h (↑r ^ 2) = ↑r ^ (Module.finrank ℝ E - 1) • h (↑r ^ 2) -/ simp [E]

lemma radial {d : ℝ} (hd : 0 ≤ d) (c : ℝ) :
    ∫ r in Set.Ioi (0 : ℝ), r ^ (n - 1) * (c * exp (-r ^ 2) * (r ^ 2) ^ d) = c / 2 * Gamma (n / 2 + d) := by
  have hn := half_pos' n
  --> hn : 0 < ↑n / 2
  have := integral_rpow_mul_exp_neg_rpow (p := 2) (q := n - 1 + 2 * d) (by norm_num) (by linarith)
  --> this : ∫ (x : ℝ) in Set.Ioi 0, x ^ (↑n - 1 + 2 * d) * rexp (-x ^ 2) = 1 / 2 * Gamma ((↑n - 1 + 2 * d + 1) / 2)
  rw [show ((n : ℝ) - 1 + 2 * d + 1) / 2 = n / 2 + d by ring] at this
  --> this : ∫ (x : ℝ) in Set.Ioi 0, x ^ (↑n - 1 + 2 * d) * rexp (-x ^ 2) = 1 / 2 * Gamma (↑n / 2 + d)
  rw [show c / 2 * Gamma (n / 2 + d) = c * (1 / 2 * Gamma (n / 2 + d)) by ring, ← this, ← integral_const_mul]
  --> ⊢ … = ∫ (a : ℝ) in Set.Ioi 0, c * (a ^ (↑n - 1 + 2 * d) * rexp (-a ^ 2))
  refine setIntegral_congr_fun measurableSet_Ioi fun r (hr : 0 < r) => ?_
  --> r : ℝ;  hr : 0 < r
  --> ⊢ r ^ (n - 1) * (c * rexp (-r ^ 2) * (r ^ 2) ^ d) = c * (r ^ (↑n - 1 + 2 * d) * rexp (-r ^ 2))
  rw [rpow_add hr, rpow_mul hr.le, rpow_two, ← Nat.cast_pred (NeZero.pos n), rpow_natCast]; /-> ⊢ r ^ (n - 1) * (c * rexp (-r ^ 2) * (r ^ 2) ^ d) = c * (r ^ (n - 1) * (r ^ 2) ^ d * rexp (-r ^ 2)) -/ ring

lemma polar' : ∃ c : ℝ, 0 < c ∧ c * ((√π)⁻¹ ^ n / 2 * Gamma (n / 2)) = 1 ∧ ∀ (F : V n → ℝ) (h : ℝ → ℝ),
    ∫ v, F (dir v) * h (en v) = av F * c * ∫ r in Set.Ioi (0 : ℝ), r ^ (n - 1) * h (r ^ 2) := by
  obtain ⟨C, hC⟩ := polar (n := n)
  --> C : (V n → ℝ) → ℝ
  --> hC : ∀ (F : V n → ℝ) (h : ℝ → ℝ), ∫ (v : V n), F (dir v) * h (en v) = C F * ∫ (r : ℝ) in Set.Ioi 0, r ^ (n - 1) * h (r ^ 2)
  have hn := half_pos' n
  --> hn : 0 < ↑n / 2
  have hp : 0 < (√π)⁻¹ ^ n / 2 * Gamma (n / 2) := by positivity
  refine ⟨_, inv_pos.2 hp, inv_mul_cancel₀ hp.ne', fun F h => ?_⟩
  --> F : V n → ℝ;  h : ℝ → ℝ
  --> ⊢ ∫ (v : V n), F (dir v) * h (en v) = av F * ((√π)⁻¹ ^ n / 2 * Gamma (↑n / 2))⁻¹ * …
  rw [hC]; congr 1
  --> ⊢ C F = av F * ((√π)⁻¹ ^ n / 2 * Gamma (↑n / 2))⁻¹
  have := hC F fun s => (√π)⁻¹ ^ n * exp (-s) * s ^ (0 : ℝ)
  --> this : ∫ (v : V n), F (dir v) * ((√π)⁻¹ ^ n * rexp (-en v) * en v ^ 0) = C F * ∫ (r : ℝ) in Set.Ioi 0, r ^ (n - 1) * ((√π)⁻¹ ^ n * rexp (-r ^ 2) * (r ^ 2) ^ 0)
  rw [radial le_rfl, add_zero] at this
  --> this : ∫ (v : V n), F (dir v) * ((√π)⁻¹ ^ n * rexp (-en v) * en v ^ 0) = C F * ((√π)⁻¹ ^ n / 2 * Gamma (↑n / 2))
  rw [eq_mul_inv_iff_mul_eq₀ hp.ne', ← this, av, gs_integral]
  --> ⊢ ∫ (v : V n), F (dir v) * ((√π)⁻¹ ^ n * rexp (-en v) * en v ^ 0) = ∫ (v : V n), (√π)⁻¹ ^ n * rexp (-en v) * F (dir v)
  congr 1; ext v; rw [rpow_zero]; /-> v : V n  ⊢ F (dir v) * ((√π)⁻¹ ^ n * rexp (-en v) * 1) = (√π)⁻¹ ^ n * rexp (-en v) * F (dir v) -/ ring

/-- `F` is homogeneous of degree `d` in the energies. -/
def Hom (d : ℝ) (F : V n → ℝ) : Prop := ∀ t : ℝ, 0 < t → ∀ v, F (t • v) = (t ^ 2) ^ d * F v

lemma Hom.integral {d : ℝ} {F : V n → ℝ} (h : Hom d F) (hd : 0 ≤ d) : ∫ v, F v ∂gs n = av F * rf (n / 2) d := by
  obtain ⟨c, -, hc, hC⟩ := polar' (n := n)
  --> c : ℝ;  hc : c * ((√π)⁻¹ ^ n / 2 * Gamma (↑n / 2)) = 1
  --> hC : ∀ (F : V n → ℝ) (h : ℝ → ℝ), ∫ (v : V n), F (dir v) * h (en v) = av F * c * ∫ (r : ℝ) in Set.Ioi 0, r ^ (n - 1) * h (r ^ 2)
  have h1 : ∫ v, F v ∂gs n = ∫ v, (en v) ^ d * F (dir v) ∂gs n := by
    refine integral_congr_ae (ae_ne.mono fun v hv => ?_)
    --> v : V n;  hv : v ≠ 0  ⊢ F v = (fun v => en v ^ d * F (dir v)) v
    have hs := sqrt_pos.2 (en_pos hv)
    --> hs : 0 < √(en v)
    have := h _ hs (dir v)
    --> this : F (√(en v) • dir v) = (√(en v) ^ 2) ^ d * F (dir v)
    rwa [sq_sqrt (en_nonneg v), dir, smul_inv_smul₀ hs.ne'] at this
  have := hC F fun s => (√π)⁻¹ ^ n * exp (-s) * s ^ d
  --> this : ∫ (v : V n), F (dir v) * ((√π)⁻¹ ^ n * rexp (-en v) * en v ^ d) = av F * c * ∫ (r : ℝ) in Set.Ioi 0, r ^ (n - 1) * ((√π)⁻¹ ^ n * rexp (-r ^ 2) * (r ^ 2) ^ d)
  rw [radial hd] at this
  --> this : … = av F * c * ((√π)⁻¹ ^ n / 2 * Gamma (↑n / 2 + d))
  rw [h1, gs_integral]
  --> ⊢ ∫ (v : V n), (√π)⁻¹ ^ n * rexp (-en v) * (en v ^ d * F (dir v)) = av F * rf (↑n / 2) d
  convert this using 1
  --> ⊢ … = ∫ (v : V n), F (dir v) * ((√π)⁻¹ ^ n * rexp (-en v) * en v ^ d)
  · congr 1; ext v; /-> v : V n  ⊢ (√π)⁻¹ ^ n * rexp (-en v) * (en v ^ d * F (dir v)) = F (dir v) * ((√π)⁻¹ ^ n * rexp (-en v) * en v ^ d) -/ ring
  --> ⊢ av F * rf (↑n / 2) d = av F * c * ((√π)⁻¹ ^ n / 2 * Gamma (↑n / 2 + d))
  · rw [rf, ← mul_div_assoc, div_eq_iff (Gamma_pos_of_pos (half_pos' n)).ne']
    --> ⊢ av F * Gamma (↑n / 2 + d) = av F * c * ((√π)⁻¹ ^ n / 2 * Gamma (↑n / 2 + d)) * Gamma (↑n / 2)
    linear_combination (-av F * Gamma (n / 2 + d)) * hc

lemma Hom.av_eq {d : ℝ} {F : V n → ℝ} (h : Hom d F) (hd : 0 ≤ d) : av F = (∫ v, F v ∂gs n) / rf (n / 2) d := by
  rw [h.integral hd, mul_div_cancel_right₀ _ (rf_pos (half_pos' n) hd).ne']

@[simp] lemma av_const (c : ℝ) : av (fun _ : V n => c) = c := by simp [av]

lemma ball_average (F : V n → ℝ) : ⨍ v in {v : V n | en v ≤ 1}, F (dir v) = av F := by
  obtain ⟨c, -, -, hC⟩ := polar' (n := n)
  --> c : ℝ
  --> hC : ∀ (F : V n → ℝ) (h : ℝ → ℝ), ∫ (v : V n), F (dir v) * h (en v) = av F * c * ∫ (r : ℝ) in Set.Ioi 0, r ^ (n - 1) * h (r ^ 2)
  have hm : MeasurableSet {v : V n | en v ≤ 1} := measurableSet_le (by fun_prop) (by fun_prop)
  have key (G : V n → ℝ) : ∫ v in {v : V n | en v ≤ 1}, G (dir v) = av G * c *
      ∫ r in Set.Ioi (0 : ℝ), r ^ (n - 1) * if r ^ 2 ≤ 1 then 1 else 0 := by
    rw [← hC G fun s => if s ≤ 1 then 1 else 0, ← integral_indicator hm]
    --> ⊢ ∫ (x : V n), {v | en v ≤ 1}.indicator (fun v => G (dir v)) x ∂ℙ = ∫ (v : V n), G (dir v) * if en v ≤ 1 then 1 else 0
    congr 1; ext v; /-> v : V n  ⊢ {v | en v ≤ 1}.indicator (fun v => G (dir v)) v = G (dir v) * if en v ≤ 1 then 1 else 0 -/ simp [Set.indicator]
  have h1 := key fun _ => 1
  --> h1 : ∫ (v : V n) in {v | en v ≤ 1}, 1 = (av fun x => 1) * c * ∫ (r : ℝ) in Set.Ioi 0, r ^ (n - 1) * if r ^ 2 ≤ 1 then 1 else 0
  rw [av_const, setIntegral_const, smul_eq_mul, mul_one, one_mul] at h1
  --> h1 : ℙ.real {v | en v ≤ 1} = c * ∫ (r : ℝ) in Set.Ioi 0, r ^ (n - 1) * if r ^ 2 ≤ 1 then 1 else 0
  have hv : volume.real {v : V n | en v ≤ 1} ≠ 0 := by
    refine ENNReal.toReal_ne_zero.2 ⟨?_, ?_⟩
    --> ⊢ ℙ {v | en v ≤ 1} ≠ 0
    · refine (lt_of_lt_of_le (IsOpen.measure_pos volume (U := {v : V n | en v < 1})
        (isOpen_lt en_cont continuous_const) ⟨0, by simp [en]⟩) (measure_mono fun v (h : en v < 1) => h.le)).ne'
    --> ⊢ ℙ {v | en v ≤ 1} ≠ ⊤
    · refine (lt_of_le_of_lt (measure_mono fun v h => ?_) (measure_closedBall_lt_top (x := (0 : V n)) (r := 1))).ne
      --> v : V n;  h : v ∈ {v | en v ≤ 1}  ⊢ v ∈ Metric.closedBall 0 1
      rw [mem_closedBall_zero_iff, pi_norm_le_iff_of_nonneg zero_le_one]
      --> ⊢ ∀ (i : Fin n), ‖v i‖ ≤ 1
      intro i; exact (sq_le_one_iff_abs_le_one _).1 ((sq_le_en v i).trans h)
  rw [setAverage_eq, key, mul_assoc, ← h1, smul_eq_mul]; /-> ⊢ (ℙ.real {v | en v ≤ 1})⁻¹ * (av F * ℙ.real {v | en v ≤ 1}) = av F -/ field_simp

lemma ae_sph : ∀ᵐ v ∂gs n, en (dir v) = 1 := ae_ne.mono fun _ => en_dir

lemma av_integrable {f : V n → ℝ} (hf : Continuous f) : Integrable (fun v => f (dir v)) (gs n) := by
  obtain ⟨C, hC⟩ := (isCompact_closedBall (0 : V n) 1).exists_bound_of_continuousOn hf.continuousOn
  --> C : ℝ;  hC : ∀ x ∈ Metric.closedBall 0 1, ‖f x‖ ≤ C
  exact Integrable.of_bound (hf.measurable.comp dir_meas).aestronglyMeasurable C (ae_sph.mono fun v hv => hC _ (mem_cube hv))

lemma av_add {f g : V n → ℝ} (hf : Continuous f) (hg : Continuous g) : av (fun v => f v + g v) = av f + av g :=
  integral_add (av_integrable hf) (av_integrable hg)
lemma av_sub {f g : V n → ℝ} (hf : Continuous f) (hg : Continuous g) : av (fun v => f v - g v) = av f - av g :=
  integral_sub (av_integrable hf) (av_integrable hg)
lemma av_mul (c : ℝ) (f : V n → ℝ) : av (fun v => c * f v) = c * av f := integral_const_mul _ _
lemma av_sum {ι} (s : Finset ι) {f : ι → V n → ℝ} (hf : ∀ i, Continuous (f i)) :
    av (fun v => ∑ i ∈ s, f i v) = ∑ i ∈ s, av (f i) := integral_finset_sum _ fun i _ => av_integrable (hf i)
lemma av_congr {f g : V n → ℝ} (h : ∀ v, en v = 1 → f v = g v) : av f = av g :=
  integral_congr_ae (ae_sph.mono fun _ hv => h _ hv)
lemma av_mono {f g : V n → ℝ} (hf : Continuous f) (hg : Continuous g) (h : ∀ v, en v = 1 → f v ≤ g v) : av f ≤ av g :=
  integral_mono_ae (av_integrable hf) (av_integrable hg) (ae_sph.mono fun _ hv => h _ hv)
lemma av_nonneg {f : V n → ℝ} (h : ∀ v, en v = 1 → 0 ≤ f v) : 0 ≤ av f :=
  integral_nonneg_of_ae (ae_sph.mono fun _ hv => h _ hv)

/-- Gathers a linear combination of means into a single mean. -/
macro "av_join" : tactic =>
  `(tactic| simp (disch := intros; fun_prop (disch := first | assumption | positivity)) only [← av_mul, ← av_add, ← av_sub, ← av_sum])

@[fun_prop] lemma av_cont {X : Type} [MetricSpace X] [LocallyCompactSpace X] {F : X → V n → ℝ}
    (h : Continuous fun p : X × V n => F p.1 p.2) : Continuous fun x => av (F x) := by
  have := continuous_parametric_integral_of_continuous (μ := (gs n).map dir) (f := F) h (isCompact_closedBall 0 1)
  --> this : Continuous fun x => ∫ (y : V n) in Metric.closedBall 0 1, F x y ∂Measure.map dir (gs n)
  rw [Measure.restrict_eq_self_of_ae_mem] at this
  --> this : Continuous fun x => ∫ (y : V n), F x y ∂Measure.map dir (gs n)
  · refine this.congr fun x => integral_map dir_meas.aemeasurable ?_
    --> x : X  ⊢ AEStronglyMeasurable (F x) (Measure.map dir (gs n))
    exact (h.comp (Continuous.prodMk_right x)).aestronglyMeasurable
  --> ⊢ ∀ᵐ (x : V n) ∂Measure.map dir (gs n), x ∈ Metric.closedBall 0 1
  · exact (ae_map_iff dir_meas.aemeasurable measurableSet_closedBall).2 (ae_sph.mono fun _ => mem_cube)

lemma av_linear (L : V n →ₗ[ℝ] V n) (hL : ∀ v, en (L v) = en v) (f : V n → ℝ) : av (fun v => f (L v)) = av f := by
  let E := EuclideanSpace ℝ (Fin n)
  let e := WithLp.linearEquiv 2 ℝ (V n)
  let I : E →ₗᵢ[ℝ] E := ⟨e.symm.toLinearMap ∘ₗ L ∘ₗ e.toLinearMap, fun x => by
    --> x : E  ⊢ ‖(↑e.symm ∘ₗ L ∘ₗ ↑e) x‖ = ‖x‖
    rw [EuclideanSpace.norm_eq, EuclideanSpace.norm_eq]; congr 1
    --> ⊢ ∑ i, ‖((↑e.symm ∘ₗ L ∘ₗ ↑e) x).ofLp i‖ ^ 2 = ∑ i, ‖x.ofLp i‖ ^ 2
    simp only [Real.norm_eq_abs, sq_abs]; /-> ⊢ ∑ x_1, ((↑e.symm ∘ₗ L ∘ₗ ↑e) x).ofLp x_1 ^ 2 = ∑ x_1, x.ofLp x_1 ^ 2 -/ exact hL x.ofLp⟩
  have key (g : V n → ℝ) : ∫ v, g (L v) = ∫ v, g v := by
    simp only [← (PiLp.volume_preserving_ofLp (Fin n)).integral_comp (MeasurableEquiv.toLp 2 (V n)).symm.measurableEmbedding]
    --> ⊢ ∫ (x : WithLp 2 (Fin n → ℝ)), g (L x.ofLp) ∂ℙ = ∫ (x : WithLp 2 (Fin n → ℝ)), g x.ofLp ∂ℙ
    exact (I.toLinearIsometryEquiv rfl).measurePreserving.integral_comp
      (I.toLinearIsometryEquiv rfl).toHomeomorph.measurableEmbedding fun x => g x.ofLp
  rw [av, av, gs_integral, gs_integral, ← key fun v => _ * exp (-en v) * f (dir v)]
  --> ⊢ ∫ (v : V n), (√π)⁻¹ ^ n * rexp (-en v) * f (L (dir v)) = ∫ (v : V n), (√π)⁻¹ ^ n * rexp (-en (L v)) * f (dir (L v))
  simp [dir, hL]

lemma av_perm (σ : Equiv.Perm (Fin n)) (f : V n → ℝ) : av (fun v => f fun i => v (σ i)) = av f :=
  av_linear (LinearMap.funLeft ℝ ℝ σ) (fun v => Equiv.sum_comp σ fun i => v i ^ 2) f

lemma av_neg (f : V n → ℝ) : av (fun v => f (-v)) = av f :=
  av_linear (-LinearMap.id) (fun v => by simp [en]) f

lemma av_cs {f g : V n → ℝ} (hf : Continuous f) (hg : Continuous g) :
    av (fun v => f v * g v) ^ 2 ≤ av (fun v => f v ^ 2) * av (fun v => g v ^ 2) := by
  have := discrim_le_zero (a := av fun v => f v ^ 2) (b := 2 * av fun v => f v * g v) (c := av fun v => g v ^ 2) fun x => by
    --> x : ℝ  ⊢ 0 ≤ (av fun v => f v ^ 2) * (x * x) + (2 * av fun v => f v * g v) * x + av fun v => g v ^ 2
    rw [mul_comm _ (x * x), mul_comm (2 * _) x]
    --> ⊢ 0 ≤ (x * x * av fun v => f v ^ 2) + x * (2 * av fun v => f v * g v) + av fun v => g v ^ 2
    av_join; /-> ⊢ 0 ≤ av fun v => x * x * f v ^ 2 + x * (2 * (f v * g v)) + g v ^ 2 -/ exact av_nonneg fun v _ => by nlinarith [sq_nonneg (x * f v + g v)]
  --> this : discrim (av fun v => f v ^ 2) (2 * av fun v => f v * g v) (av fun v => g v ^ 2) ≤ 0
  unfold discrim at this; /-> this : ((2 * av fun v => f v * g v) ^ 2 - (4 * av fun v => f v ^ 2) * av fun v => g v ^ 2) ≤ 0 -/ linarith

lemma g1_moment {a : ℝ} (ha : 0 ≤ a) : ∫ t, (t ^ 2) ^ a ∂g1 = rf (1 / 2) a := by
  have h : Hom a fun v : V 1 => (v 0 ^ 2) ^ a := fun t ht v => by
    --> t : ℝ;  ht : 0 < t;  v : V 1
    --> ⊢ (fun v => (v 0 ^ 2) ^ a) (t • v) = (t ^ 2) ^ a * (fun v => (v 0 ^ 2) ^ a) v
    simp only [Pi.smul_apply, smul_eq_mul, mul_pow]; /-> ⊢ (t ^ 2 * v 0 ^ 2) ^ a = (t ^ 2) ^ a * (v 0 ^ 2) ^ a -/ exact mul_rpow (by positivity) (by positivity)
  have h1 := h.integral ha
  --> h1 : ∫ (v : V 1), (v 0 ^ 2) ^ a ∂gs 1 = (av fun v => (v 0 ^ 2) ^ a) * rf (↑1 / 2) a
  rw [av_congr (g := fun _ => 1) (fun v hv => by rw [show v 0 ^ 2 = 1 by simpa [en] using hv, one_rpow]),
    integral_comp_eval (μ := fun _ : Fin 1 => g1) (f := fun t => (t ^ 2) ^ a) (by fun_prop)] at h1
  --> h1 : ∫ (x : ℝ), (x ^ 2) ^ a ∂g1 = (av fun x => 1) * rf (↑1 / 2) a
  simpa using h1

lemma gs_succ {m : ℕ} (f : ℝ → ℝ) (R : V m → ℝ) :
    ∫ v, f (v 0) * R (Fin.tail v) ∂gs (m + 1) = (∫ t, f t ∂g1) * ∫ v, R v ∂gs m := by
  rw [← integral_prod_mul, ← (measurePreserving_piFinSuccAbove (fun _ : Fin (m + 1) => g1) 0).integral_comp']
  --> ⊢ … = ∫ (x : Fin (m + 1) → ℝ), f ((MeasurableEquiv.piFinSuccAbove (fun x => ℝ) 0) x).1 * R ((MeasurableEquiv.piFinSuccAbove (fun x => ℝ) 0) x).2 ∂Measure.pi fun x => g1
  rfl

omit [NeZero n] in
lemma en_succ (v : V (n + 1)) : en v = v 0 ^ 2 + en (Fin.tail v) := Fin.sum_univ_succ _

lemma av_pow_hom (a : ℕ) {d : ℝ} {R : V n → ℝ} (h : Hom d R) (hd : 0 ≤ d) :
    av (fun v : V (n + 1) => v 0 ^ a * R (Fin.tail v)) =
      av R * ((∫ t, t ^ a ∂g1) * rf (n / 2) d / rf ((n + 1 : ℕ) / 2) (a / 2 + d)) := by
  have : Hom (a / 2 + d) fun v : V (n + 1) => v 0 ^ a * R (Fin.tail v) := fun t ht v => by
    --> t : ℝ;  ht : 0 < t;  v : V (n + 1)
    --> ⊢ (fun v => v 0 ^ a * R (Fin.tail v)) (t • v) = (t ^ 2) ^ (↑a / 2 + d) * (fun v => v 0 ^ a * R (Fin.tail v)) v
    show (t * v 0) ^ a * R (t • Fin.tail v) = _
    --> ⊢ (t * v 0) ^ a * R (t • Fin.tail v) = (t ^ 2) ^ (↑a / 2 + d) * (fun v => v 0 ^ a * R (Fin.tail v)) v
    rw [h t ht, rpow_add (by positivity), rpow_div_two_eq_sqrt _ (sq_nonneg t), sqrt_sq ht.le, rpow_natCast]; /-> ⊢ (t * v 0) ^ a * ((t ^ 2) ^ d * R (Fin.tail v)) = t ^ a * (t ^ 2) ^ d * (fun v => v 0 ^ a * R (Fin.tail v)) v -/ ring
  rw [this.av_eq (by positivity), gs_succ (· ^ a), h.integral hd]; /-> ⊢ (∫ (t : ℝ), t ^ a ∂g1) * (av R * rf (↑n / 2) d) / rf (↑(n + 1) / 2) (↑a / 2 + d) = … -/ ring

/-- The mean over the other velocities, when the first one is `t`. -/
def cnd (F : V (n + 1) → ℝ) (t : ℝ) : ℝ := av fun z : V n => F (Fin.cons t (√(1 - t ^ 2) • z))

omit [NeZero n] in
lemma en_cons {t : ℝ} (ht : t ^ 2 ≤ 1) {z : V n} (hz : en z = 1) : en (Fin.cons t (√(1 - t ^ 2) • z) : V (n + 1)) = 1 := by
  rw [en_succ, Fin.tail_cons, en_smul, hz, sq_sqrt (by linarith)]; /-> ⊢ Fin.cons t (√(1 - t ^ 2) • z) 0 ^ 2 + (1 - t ^ 2) * 1 = 1 -/ simp

@[fun_prop] lemma cnd_cont {F : V (n + 1) → ℝ} (h : Continuous F) : Continuous (cnd F) := by
  unfold cnd; /-> ⊢ Continuous fun t => av fun z => F (Fin.cons t (√(1 - t ^ 2) • z)) -/ fun_prop

lemma av_near {f g : V n → ℝ} (hf : Continuous f) (hg : Continuous g) {ε : ℝ} (h : ∀ v, en v = 1 → |f v - g v| ≤ ε) :
    |av f - av g| ≤ ε := by
  rw [← av_sub hf hg, abs_le]; constructor
  --> ⊢ -ε ≤ av fun v => f v - g v
  · rw [← av_const (n := n) (-ε)]; /-> ⊢ (av fun x => -ε) ≤ av fun v => f v - g v -/ exact av_mono (by fun_prop) (by fun_prop) fun v hv => (abs_le.1 (h v hv)).1
  --> ⊢ (av fun v => f v - g v) ≤ ε
  · rw [← av_const (n := n) ε]; /-> ⊢ (av fun v => f v - g v) ≤ av fun x => ε -/ exact av_mono (by fun_prop) (by fun_prop) fun v hv => (abs_le.1 (h v hv)).2

theorem av_cnd {F : V (n + 1) → ℝ} (hF : Continuous F) : av F = av fun v : V (n + 1) => cnd F (v 0) := by
  have poly (p : MvPolynomial (Fin (n + 1)) ℝ) :
      av (fun v => MvPolynomial.eval v p) = av fun v : V (n + 1) => cnd (fun v => MvPolynomial.eval v p) (v 0) := by
    induction p using MvPolynomial.induction_on' with
    | monomial u c =>
      --> u : Fin (n + 1) →₀ ℕ;  c : ℝ
      --> ⊢ (av fun v => (MvPolynomial.eval v) ((MvPolynomial.monomial u) c)) = av fun v => cnd (fun v => (MvPolynomial.eval v) ((MvPolynomial.monomial u) c)) (v 0)
      let R : V n → ℝ := fun z => c * ∏ i, z i ^ u i.succ
      let d := ∑ i : Fin n, u i.succ
      have hR (t : ℝ) (z) : R (t • z) = t ^ d * R z := by
        simp only [R, d, Pi.smul_apply, smul_eq_mul, mul_pow, prod_mul_distrib, prod_pow_eq_pow_sum]; /-> ⊢ c * ((t ^ ∑ i, u i.succ) * ∏ x, z x ^ u x.succ) = (t ^ ∑ i, u i.succ) * (c * ∏ i, z i ^ u i.succ) -/ ring
      have hp (t : ℝ) (ht : 0 < t) : (t ^ 2) ^ ((d : ℝ) / 2) = t ^ d := by
        rw [rpow_div_two_eq_sqrt _ (sq_nonneg t), sqrt_sq ht.le, rpow_natCast]
      have e (v : V (n + 1)) : MvPolynomial.eval v (MvPolynomial.monomial u c) = v 0 ^ u 0 * R (Fin.tail v) := by
        rw [MvPolynomial.eval_monomial, Finsupp.prod_pow, Fin.prod_univ_succ]; simp only [R, Fin.tail]; /-> ⊢ c * (v 0 ^ u 0 * ∏ i, v i.succ ^ u i.succ) = v 0 ^ u 0 * (c * ∏ i, v i.succ ^ u i.succ) -/ ring
      have h1 := av_pow_hom (u 0) (d := d / 2) (R := R) (fun t ht z => by rw [hR, hp t ht]) (by positivity)
      --> h1 : (av fun v => v 0 ^ u 0 * R (Fin.tail v)) = av R * ((∫ (t : ℝ), t ^ u 0 ∂g1) * rf (↑n / 2) (↑d / 2) / rf (↑(n + 1) / 2) (↑(u 0) / 2 + ↑d / 2))
      have h2 := av_pow_hom (u 0) (d := d / 2) (R := fun z : V n => √(en z) ^ d * av R) (fun t ht z => by
        --> t : ℝ;  ht : 0 < t;  z : V n
        --> ⊢ (fun z => √(en z) ^ d * av R) (t • z) = (t ^ 2) ^ (↑d / 2) * (fun z => √(en z) ^ d * av R) z
        simp only; rw [hp t ht, en_smul, sqrt_mul (sq_nonneg t), sqrt_sq ht.le]; ring) (by positivity)
      --> h2 : (av fun v => v 0 ^ u 0 * (√(en (Fin.tail v)) ^ d * av R)) = (av fun z => √(en z) ^ d * av R) * ((∫ (t : ℝ), t ^ u 0 ∂g1) * rf (↑n / 2) (↑d / 2) / rf (↑(n + 1) / 2) (↑(u 0) / 2 + ↑d / 2))
      rw [av_congr (f := fun z : V n => √(en z) ^ d * av R) (g := fun _ => av R) (fun z hz => by simp [hz]), av_const] at h2
      --> h2 : (av fun v => v 0 ^ u 0 * (√(en (Fin.tail v)) ^ d * av R)) = av R * ((∫ (t : ℝ), t ^ u 0 ∂g1) * rf (↑n / 2) (↑d / 2) / rf (↑(n + 1) / 2) (↑(u 0) / 2 + ↑d / 2))
      simp only [e]; rw [h1, ← h2]
      --> ⊢ (av fun v => v 0 ^ u 0 * (√(en (Fin.tail v)) ^ d * av R)) = av fun v => cnd (fun v => v 0 ^ u 0 * R (Fin.tail v)) (v 0)
      refine av_congr fun v hv => ?_
      --> v : V (n + 1);  hv : en v = 1
      --> ⊢ v 0 ^ u 0 * (√(en (Fin.tail v)) ^ d * av R) = cnd (fun v => v 0 ^ u 0 * R (Fin.tail v)) (v 0)
      simp only [cnd, Fin.cons_zero, Fin.tail_cons, hR, av_mul]
      --> ⊢ v 0 ^ u 0 * (√(en (Fin.tail v)) ^ d * av R) = v 0 ^ u 0 * (√(1 - v 0 ^ 2) ^ d * av R)
      rw [← hv, en_succ, add_sub_cancel_left]
    | add p q hp hq =>
      --> q : MvPolynomial (Fin (n + 1)) ℝ
      --> hp : (av fun v => (MvPolynomial.eval v) p) = av fun v => cnd (fun v => (MvPolynomial.eval v) p) (v 0)
      --> hq : (av fun v => (MvPolynomial.eval v) q) = av fun v => cnd (fun v => (MvPolynomial.eval v) q) (v 0)
      --> ⊢ (av fun v => (MvPolynomial.eval v) (p + q)) = av fun v => cnd (fun v => (MvPolynomial.eval v) (p + q)) (v 0)
      have cp := MvPolynomial.continuous_eval p; have cq := MvPolynomial.continuous_eval q
      --> cp : Continuous fun x => (MvPolynomial.eval x) p;  cq : Continuous fun x => (MvPolynomial.eval x) q
      simp only [map_add]
      --> ⊢ (av fun v => (MvPolynomial.eval v) p + (MvPolynomial.eval v) q) = av fun v => cnd (fun v => (MvPolynomial.eval v) p + (MvPolynomial.eval v) q) (v 0)
      rw [av_add cp cq, hp, hq, ← av_add (by fun_prop) (by fun_prop)]
      --> ⊢ (av fun v => cnd (fun v => (MvPolynomial.eval v) p) (v 0) + cnd (fun v => (MvPolynomial.eval v) q) (v 0)) = …
      exact av_congr fun v _ => (av_add (cp.comp (by fun_prop)) (cq.comp (by fun_prop))).symm
  refine eq_of_forall_dist_le fun ε hε => ?_
  --> ε : ℝ;  hε : ε > 0  ⊢ dist (av F) (av fun v => cnd F (v 0)) ≤ ε
  let φ := MvPolynomial.aeval (R := ℝ) fun i => (⟨fun v => v i, continuous_apply i⟩ : C(V (n + 1), ℝ))
  have hφ (p) : ⇑(φ p) = fun v => MvPolynomial.eval v p := by
    ext v; /-> v : V (n + 1)  ⊢ (φ p) v = (MvPolynomial.eval v) p -/ induction p using MvPolynomial.induction_on <;> simp_all [φ]
  obtain ⟨g, ⟨p, rfl⟩, hg⟩ := ContinuousMap.exists_mem_subalgebra_near_continuous_of_isCompact_of_separatesPoints
    (A := φ.range) (fun v w h => by
      --> v w : V (n + 1);  h : v ≠ w  ⊢ ∃ f ∈ (fun f => ⇑f) '' ↑φ.range, f v ≠ f w
      obtain ⟨i, hi⟩ := Function.ne_iff.1 h
      --> i : Fin (n + 1);  hi : v i ≠ w i
      exact ⟨_, ⟨φ (MvPolynomial.X i), ⟨_, rfl⟩, rfl⟩, by simpa [hφ] using hi⟩) ⟨F, hF⟩ (isCompact_closedBall 0 1) (half_pos hε)
  --> p : MvPolynomial (Fin (n + 1)) ℝ
  --> hg : ∀ x ∈ Metric.closedBall 0 1, ‖(φ.toRingHom p) x - { toFun := F, continuous_toFun := hF } x‖ < ε / 2
  have hp := poly p; rw [← hφ] at hp
  --> hp : av ⇑(φ p) = av fun v => cnd (⇑(φ p)) (v 0)
  have cg := (φ p).continuous
  --> cg : Continuous ⇑(φ p)
  have near (v) (hv : en v = 1) : |φ p v - F v| ≤ ε / 2 := (hg v (mem_cube hv)).le
  have h1 := av_near cg hF near
  --> h1 : |av ⇑(φ p) - av F| ≤ ε / 2
  have h2 := av_near (f := fun v : V (n + 1) => cnd (φ p) (v 0)) (g := fun v => cnd F (v 0)) (by fun_prop) (by fun_prop)
    fun v hv => av_near (by fun_prop) (by fun_prop) fun z hz => near _ (en_cons (hv ▸ sq_le_en v 0) hz)
  --> h2 : |(av fun v => cnd (⇑(φ p)) (v 0)) - av fun v => cnd F (v 0)| ≤ ε / 2
  rw [Real.dist_eq]; rw [abs_le] at *; /-> h1 : -(ε / 2) ≤ av ⇑(φ p) - av F ∧ av ⇑(φ p) - av F ≤ ε / 2;  h2 : (-(ε / 2) ≤ …) ∧ ((av fun v => cnd (⇑(φ p)) (v 0)) - av fun v => cnd F (v 0)) ≤ ε / 2  ⊢ (-ε ≤ av F - av fun v => cnd F (v 0)) ∧ (av F - av fun v => cnd F (v 0)) ≤ ε -/ constructor <;> linarith

lemma av_cnd_congr {F G : V (n + 1) → ℝ} (hF : Continuous F) (hG : Continuous G)
    (h : ∀ t, t ^ 2 ≤ 1 → cnd F t = cnd G t) : av F = av G := by
  rw [av_cnd hF, av_cnd hG]; /-> ⊢ (av fun v => cnd F (v 0)) = av fun v => cnd G (v 0) -/ exact av_congr fun v hv => h _ (hv ▸ sq_le_en v 0)

/-- A homogeneous function of the other velocities can be replaced by its mean. -/
lemma av_rest {f : ℝ → ℝ} {R : V n → ℝ} (hf : Continuous f) (hR : Continuous R) (e : ℕ)
    (h : ∀ (t : ℝ) z, R (t • z) = (t ^ 2) ^ e * R z) :
    av (fun v : V (n + 1) => f (v 0) * R (Fin.tail v)) = av fun v : V (n + 1) => f (v 0) * ((1 - v 0 ^ 2) ^ e * av R) := by
  rw [av_cnd (by fun_prop)]
  --> ⊢ (av fun v => cnd (fun v => f (v 0) * R (Fin.tail v)) (v 0)) = av fun v => f (v 0) * ((1 - v 0 ^ 2) ^ e * av R)
  refine av_congr fun v hv => ?_
  --> v : V (n + 1);  hv : en v = 1
  --> ⊢ cnd (fun v => f (v 0) * R (Fin.tail v)) (v 0) = f (v 0) * ((1 - v 0 ^ 2) ^ e * av R)
  simp only [cnd, Fin.cons_zero, Fin.tail_cons, h, av_mul]
  --> ⊢ f (v 0) * ((√(1 - v 0 ^ 2) ^ 2) ^ e * av R) = f (v 0) * ((1 - v 0 ^ 2) ^ e * av R)
  rw [sq_sqrt (by linarith [sq_le_en v 0])]

end Kac
end

/-! ## The generator, and Temple's inequality -/
noncomputable section
namespace Kac
open MeasureTheory Real Finset
open scoped NNReal
variable {n : ℕ}

def pw (a : ℝ≥0) (x : ℝ) : ℝ := x ^ (a : ℝ)
@[fun_prop] lemma pw_cont (a) : Continuous (pw a) := continuous_rpow_const a.2
lemma pw_nonneg (a) {x : ℝ} (h : 0 ≤ x) : 0 ≤ pw a x := rpow_nonneg h _
lemma pw_mul (a) {x y : ℝ} (hx : 0 ≤ x) (hy : 0 ≤ y) : pw a (x * y) = pw a x * pw a y := mul_rpow hx hy
lemma pw_add (a b) {x : ℝ} (hx : 0 ≤ x) : pw (a + b) x = pw a x * pw b x := rpow_add_of_nonneg hx a.2 b.2
@[simp] lemma pw_zero (x) : pw 0 x = 1 := rpow_zero x
@[simp] lemma pw_one (x) : pw 1 x = x := rpow_one x
@[simp] lemma one_pw (a) : pw a 1 = 1 := one_rpow _

def rot (i j : Fin n) (θ : ℝ) (v : V n) : V n := fun k =>
  if k = i then cos θ * v i + sin θ * v j else if k = j then cos θ * v j - sin θ * v i else v k
def cavg (g : ℝ → ℝ) : ℝ := (2 * π)⁻¹ * ∫ θ in 0..2 * π, g θ
def Pr (i j : Fin n) (f : V n → ℝ) (v : V n) : ℝ := cavg fun θ => f (rot i j θ v)
def Y (γ : ℝ≥0) (i j : Fin n) (f : V n → ℝ) (v : V n) : ℝ := pw γ (v i ^ 2 + v j ^ 2) * (f v - Pr i j f v)
def off (i j : Fin n) : ℝ := if i = j then 0 else 1
/-- The generator on the unit sphere, without its factor `1 / (N - 1)`. -/
def H (γ : ℝ≥0) (f : V n → ℝ) (v : V n) : ℝ := ∑ i, ∑ j, off i j * Y γ i j f v

@[fun_prop] lemma rot_cont (i j : Fin n) : Continuous fun p : ℝ × V n => rot i j p.1 p.2 := by
  refine continuous_pi fun k => ?_
  --> k : Fin n  ⊢ Continuous fun a => rot i j a.1 a.2 k
  unfold rot; /-> ⊢ Continuous fun a => if k = i then cos a.1 * a.2 i + sin a.1 * a.2 j else if k = j then cos a.1 * a.2 j - sin a.1 * a.2 i else a.2 k -/ split_ifs <;> fun_prop
@[fun_prop] lemma cavg_cont {X : Type} [TopologicalSpace X] {F : X → ℝ → ℝ}
    (h : Continuous fun p : X × ℝ => F p.1 p.2) : Continuous fun x => cavg (F x) :=
  continuous_const.mul (intervalIntegral.continuous_parametric_intervalIntegral_of_continuous' h _ _)
@[fun_prop] lemma Pr_cont (i j : Fin n) {f} (h : Continuous f) : Continuous (Pr i j f) := by unfold Pr; /-> ⊢ Continuous fun v => cavg fun θ => f (rot i j θ v) -/ fun_prop
@[fun_prop] lemma Y_cont (γ) (i j : Fin n) {f} (h : Continuous f) : Continuous (Y γ i j f) := by unfold Y; /-> ⊢ Continuous fun v => pw γ (v i ^ 2 + v j ^ 2) * (f v - Pr i j f v) -/ fun_prop
@[fun_prop] lemma H_cont (γ) {f : V n → ℝ} (h : Continuous f) : Continuous (H γ f) := by unfold H; /-> ⊢ Continuous fun v => ∑ i, ∑ j, off i j * Y γ i j f v -/ fun_prop

@[simp] lemma cavg_const (c : ℝ) : cavg (fun _ => c) = c := by
  rw [cavg, intervalIntegral.integral_const, smul_eq_mul, sub_zero]; /-> ⊢ (2 * π)⁻¹ * (2 * π * c) = c -/ field_simp
lemma cavg_mul (c : ℝ) (g) : cavg (fun θ => c * g θ) = c * cavg g := by
  unfold cavg; rw [intervalIntegral.integral_const_mul]; /-> ⊢ (2 * π)⁻¹ * (c * ∫ (x : ℝ) in 0..2 * π, g x) = c * ((2 * π)⁻¹ * ∫ (θ : ℝ) in 0..2 * π, g θ) -/ ring
lemma cavg_add {f g} (hf : Continuous f) (hg : Continuous g) : cavg (fun θ => f θ + g θ) = cavg f + cavg g := by
  unfold cavg; rw [intervalIntegral.integral_add (hf.intervalIntegrable _ _) (hg.intervalIntegrable _ _)]; /-> ⊢ (2 * π)⁻¹ * ((∫ (x : ℝ) in 0..2 * π, f x) + ∫ (x : ℝ) in 0..2 * π, g x) = ((2 * π)⁻¹ * ∫ (θ : ℝ) in 0..2 * π, f θ) + (2 * π)⁻¹ * ∫ (θ : ℝ) in 0..2 * π, g θ -/ ring
lemma cavg_sum {ι} (s : Finset ι) {f : ι → ℝ → ℝ} (hf : ∀ i, Continuous (f i)) :
    cavg (fun θ => ∑ i ∈ s, f i θ) = ∑ i ∈ s, cavg (f i) := by
  unfold cavg; /-> ⊢ (2 * π)⁻¹ * ∫ (θ : ℝ) in 0..2 * π, (fun θ => ∑ i ∈ s, f i θ) θ = ∑ i ∈ s, (2 * π)⁻¹ * ∫ (θ : ℝ) in 0..2 * π, f i θ -/ rw [intervalIntegral.integral_finset_sum fun i _ => (hf i).intervalIntegrable _ _, mul_sum]

lemma rot_pair {i j : Fin n} (h : i ≠ j) (θ v) : rot i j θ v i ^ 2 + rot i j θ v j ^ 2 = v i ^ 2 + v j ^ 2 := by
  simp [rot, h.symm]; /-> ⊢ (cos θ * v i + sin θ * v j) ^ 2 + (cos θ * v j - sin θ * v i) ^ 2 = v i ^ 2 + v j ^ 2 -/ linear_combination (v i ^ 2 + v j ^ 2) * cos_sq_add_sin_sq θ
lemma rot_smul (i j : Fin n) (θ t : ℝ) (v) : rot i j θ (t • v) = t • rot i j θ v := by
  ext k; simp only [rot, Pi.smul_apply, smul_eq_mul]; /-> k : Fin n  ⊢ (if k = i then cos θ * (t * v i) + sin θ * (t * v j) else if k = j then cos θ * (t * v j) - sin θ * (t * v i) else t * v k) = t * if k = i then cos θ * v i + sin θ * v j else if k = j then cos θ * v j - sin θ * v i else v k -/ split_ifs <;> ring
lemma rot_en {i j : Fin n} (h : i ≠ j) (θ v) : en (rot i j θ v) = en v := by
  unfold en; rw [← sub_eq_zero, ← sum_sub_distrib, Fintype.sum_eq_add i j h fun k hk => by simp [rot, hk.1, hk.2]]
  --> ⊢ rot i j θ v i ^ 2 - v i ^ 2 + (rot i j θ v j ^ 2 - v j ^ 2) = 0
  linarith [rot_pair h θ v]
lemma rot_back {i j : Fin n} (h : i ≠ j) (θ v) : rot i j (2 * π - θ) (rot i j θ v) = v := by
  ext k; simp only [rot, if_true, if_neg h.symm, cos_two_pi_sub, sin_two_pi_sub]
  --> k : Fin n
  --> ⊢ (if k = i then cos θ * (cos θ * v i + sin θ * v j) + -sin θ * (cos θ * v j - sin θ * v i) else if k = j then cos θ * (cos θ * v j - sin θ * v i) - -sin θ * (cos θ * v i + sin θ * v j) else if k = i then cos θ * v i + sin θ * v j else if k = j then cos θ * v j - sin θ * v i else v k) = v k
  split_ifs with h1 h2
  --> h1 : k = i  ⊢ cos θ * (cos θ * v i + sin θ * v j) + -sin θ * (cos θ * v j - sin θ * v i) = v k
  · subst h1; /-> h : k ≠ j  ⊢ cos θ * (cos θ * v k + sin θ * v j) + -sin θ * (cos θ * v j - sin θ * v k) = v k -/ linear_combination v k * cos_sq_add_sin_sq θ
  --> h1 : ¬k = i;  h2 : k = j
  --> ⊢ cos θ * (cos θ * v j - sin θ * v i) - -sin θ * (cos θ * v i + sin θ * v j) = v k
  · subst h2; /-> h : i ≠ k  ⊢ cos θ * (cos θ * v k - sin θ * v i) - -sin θ * (cos θ * v i + sin θ * v k) = v k -/ linear_combination v k * cos_sq_add_sin_sq θ
  --> h1 : ¬k = i;  h2 : ¬k = j  ⊢ v k = v k
  · rfl

lemma Y_sum {ι} (γ) (i j : Fin n) (s : Finset ι) (c f : ι → V n → ℝ) (hf : ∀ a, Continuous (f a))
    (hc : ∀ a θ v, c a (rot i j θ v) = c a v) (v) :
    Y γ i j (fun v => ∑ a ∈ s, c a v * f a v) v = ∑ a ∈ s, c a v * Y γ i j (f a) v := by
  simp only [Y, Pr, hc]; rw [cavg_sum _ fun a => by fun_prop, ← sum_sub_distrib, mul_sum]
  --> ⊢ ∑ i_1 ∈ s, pw γ (v i ^ 2 + v j ^ 2) * (c i_1 v * f i_1 v - cavg fun θ => c i_1 v * f i_1 (rot i j θ v)) = ∑ a ∈ s, c a v * (pw γ (v i ^ 2 + v j ^ 2) * (f a v - cavg fun θ => f a (rot i j θ v)))
  exact sum_congr rfl fun a _ => by rw [cavg_mul]; /-> a : ι;  x✝ : a ∈ s  ⊢ pw γ (v i ^ 2 + v j ^ 2) * (c a v * f a v - c a v * cavg fun θ => f a (rot i j θ v)) = … -/ ring

lemma H_lin (γ) {f g : V n → ℝ} (hf : Continuous f) (hg : Continuous g) (t : ℝ) (v) :
    H γ (fun v => f v + t * g v) v = H γ f v + t * H γ g v := by
  simp only [H, mul_sum, ← sum_add_distrib]
  --> ⊢ ∑ i, ∑ j, off i j * Y γ i j (fun v => f v + t * g v) v = ∑ x, ∑ x_1, (off x x_1 * Y γ x x_1 f v + t * (off x x_1 * Y γ x x_1 g v))
  refine sum_congr rfl fun i _ => sum_congr rfl fun j _ => ?_
  --> i : Fin n;  x✝¹ : i ∈ univ;  j : Fin n;  x✝ : j ∈ univ
  --> ⊢ off i j * Y γ i j (fun v => f v + t * g v) v = off i j * Y γ i j f v + t * (off i j * Y γ i j g v)
  simp only [Y, Pr]; rw [cavg_add (by fun_prop) (by fun_prop), cavg_mul]; /-> ⊢ off i j * (pw γ (v i ^ 2 + v j ^ 2) * (f v + t * g v - ((cavg fun θ => f (rot i j θ v)) + t * cavg fun θ => g (rot i j θ v)))) = off i j * (pw γ (v i ^ 2 + v j ^ 2) * (f v - cavg fun θ => f (rot i j θ v))) + t * (off i j * (pw γ (v i ^ 2 + v j ^ 2) * (g v - cavg fun θ => g (rot i j θ v)))) -/ ring
@[simp] lemma H_const (γ) (c : ℝ) (v : V n) : H γ (fun _ => c) v = 0 := by simp [H, Y, Pr]
lemma H_sub_const (γ) {f : V n → ℝ} (hf : Continuous f) (c : ℝ) (v) : H γ (fun v => f v - c) v = H γ f v := by
  simpa [sub_eq_add_neg] using H_lin γ hf (continuous_const (y := c)) (-1) v

variable [NeZero n]

lemma av_rot {i j : Fin n} (h : i ≠ j) (θ) (f : V n → ℝ) : av (fun v => f (rot i j θ v)) = av f :=
  av_linear ⟨⟨rot i j θ, fun v w => by ext k; simp only [rot, Pi.add_apply]; split_ifs <;> ring⟩, rot_smul i j θ⟩ (rot_en h θ) f

lemma av_cavg {F : V n → ℝ → ℝ} (h : Continuous fun p : V n × ℝ => F p.1 p.2) :
    av (fun v => cavg (F v)) = cavg fun θ => av fun v => F v θ := by
  unfold cavg; rw [av_mul]; congr 1
  --> ⊢ (av fun v => ∫ (θ : ℝ) in 0..2 * π, F v θ) = ∫ (θ : ℝ) in 0..2 * π, (fun θ => av fun v => F v θ) θ
  simp only [intervalIntegral.integral_of_le two_pi_pos.le, av]
  --> ⊢ ∫ (v : V n), ∫ (θ : ℝ) in Set.Ioc 0 (2 * π), F (dir v) θ ∂volume ∂gs n = ∫ (θ : ℝ) in Set.Ioc 0 (2 * π), ∫ (v : V n), F (dir v) θ ∂gs n ∂volume
  refine integral_integral_swap ?_
  --> ⊢ Integrable (Function.uncurry fun v => F (dir v)) ((gs n).prod (volume.restrict (Set.Ioc 0 (2 * π))))
  obtain ⟨C, hC⟩ := ((isCompact_closedBall (0 : V n) 1).prod (isCompact_Icc (a := 0) (b := 2 * π))).exists_bound_of_continuousOn h.continuousOn
  --> C : ℝ;  hC : ∀ x ∈ Metric.closedBall 0 1 ×ˢ Set.Icc 0 (2 * π), ‖F x.1 x.2‖ ≤ C
  refine Integrable.of_bound (h.measurable.comp (dir_meas.prodMap measurable_id)).aestronglyMeasurable C ?_
  --> ⊢ ∀ᵐ (x : V n × ℝ) ∂(gs n).prod …, ‖Function.uncurry (fun v => F (dir v)) x‖ ≤ C
  filter_upwards [Measure.quasiMeasurePreserving_fst.ae ae_sph, Measure.quasiMeasurePreserving_snd.ae (ae_restrict_mem measurableSet_Ioc)] with p h1 h2
  --> p : V n × ℝ;  h1 : en (dir p.1) = 1;  h2 : p.2 ∈ Set.Ioc 0 (2 * π)
  --> ⊢ ‖Function.uncurry (fun v => F (dir v)) p‖ ≤ C
  exact hC (dir p.1, p.2) ⟨mem_cube h1, h2.1.le, h2.2⟩

lemma av_Pr {i j : Fin n} (h : i ≠ j) {f} (hf : Continuous f) : av (Pr i j f) = av f := by
  unfold Pr; rw [av_cavg (by fun_prop)]; /-> ⊢ (cavg fun θ => av fun v => f (rot i j θ v)) = av f -/ simp [av_rot h]

lemma Y_symm (γ) {i j : Fin n} (h : i ≠ j) {f g} (hf : Continuous f) (hg : Continuous g) :
    av (fun v => f v * Y γ i j g v) = av fun v => g v * Y γ i j f v := by
  have : av (fun v => pw γ (v i ^ 2 + v j ^ 2) * f v * Pr i j g v) = av fun v => pw γ (v i ^ 2 + v j ^ 2) * g v * Pr i j f v := by
    simp only [Pr, ← cavg_mul]; rw [av_cavg (by fun_prop), av_cavg (by fun_prop)]
    --> ⊢ (cavg fun θ => av fun v => pw γ (v i ^ 2 + v j ^ 2) * f v * g (rot i j θ v)) = cavg fun θ => av fun v => pw γ (v i ^ 2 + v j ^ 2) * g v * f (rot i j θ v)
    have (G : ℝ → ℝ) : cavg G = cavg fun θ => G (2 * π - θ) := by simp [cavg]
    conv_rhs => rw [this]
    --> ⊢ … = cavg fun θ => av fun v => pw γ (v i ^ 2 + v j ^ 2) * g v * f (rot i j (2 * π - θ) v)
    congr 1; ext θ
    --> θ : ℝ
    --> ⊢ (av fun v => pw γ (v i ^ 2 + v j ^ 2) * f v * g (rot i j θ v)) = av fun v => pw γ (v i ^ 2 + v j ^ 2) * g v * f (rot i j (2 * π - θ) v)
    conv_rhs => rw [← av_rot h θ]
    --> ⊢ … = av fun v => pw γ (rot i j θ v i ^ 2 + rot i j θ v j ^ 2) * g (rot i j θ v) * f (rot i j (2 * π - θ) (rot i j θ v))
    simp only [rot_pair h, rot_back h]; congr 1; ext v; /-> v : V n  ⊢ pw γ (v i ^ 2 + v j ^ 2) * f v * g (rot i j θ v) = pw γ (v i ^ 2 + v j ^ 2) * g (rot i j θ v) * f v -/ ring
  rw [← sub_eq_zero, ← sub_eq_zero.2 this.symm]; av_join; congr 1; ext v; unfold Y; /-> v : V n  ⊢ f v * (pw γ (v i ^ 2 + v j ^ 2) * (g v - Pr i j g v)) - g v * (pw γ (v i ^ 2 + v j ^ 2) * (f v - Pr i j f v)) = pw γ (v i ^ 2 + v j ^ 2) * g v * Pr i j f v - pw γ (v i ^ 2 + v j ^ 2) * f v * Pr i j g v -/ ring

lemma av_H (γ) {f g : V n → ℝ} (hf : Continuous f) (hg : Continuous g) :
    av (fun v => f v * H γ g v) = ∑ i, ∑ j, off i j * av fun v => f v * Y γ i j g v := by
  av_join; simp only [H, mul_sum]; congr! 4; /-> x✝² : V n;  x✝¹ : Fin n;  a✝¹ : x✝¹ ∈ univ;  x✝ : Fin n;  a✝ : x✝ ∈ univ  ⊢ f x✝² * (off x✝¹ x✝ * Y γ x✝¹ x✝ g x✝²) = off x✝¹ x✝ * (f x✝² * Y γ x✝¹ x✝ g x✝²) -/ ring

lemma H_symm (γ) {f g : V n → ℝ} (hf : Continuous f) (hg : Continuous g) :
    av (fun v => f v * H γ g v) = av fun v => g v * H γ f v := by
  rw [av_H γ hf hg, av_H γ hg hf]
  --> ⊢ (∑ i, ∑ j, off i j * av fun v => f v * Y γ i j g v) = ∑ i, ∑ j, off i j * av fun v => g v * Y γ i j f v
  refine sum_congr rfl fun i _ => sum_congr rfl fun j _ => ?_
  --> i : Fin n;  x✝¹ : i ∈ univ;  j : Fin n;  x✝ : j ∈ univ
  --> ⊢ (off i j * av fun v => f v * Y γ i j g v) = off i j * av fun v => g v * Y γ i j f v
  by_cases h : i = j
  --> h : i = j
  · simp [off, h]
  --> h : ¬i = j
  · rw [Y_symm γ h hf hg]

lemma Y_form (γ) {i j : Fin n} (h : i ≠ j) {f} (hf : Continuous f) :
    av (fun v => pw γ (v i ^ 2 + v j ^ 2) * cavg fun θ => (f (rot i j θ v) - f v) ^ 2) = 2 * av fun v => f v * Y γ i j f v := by
  have c : Continuous fun v : V n => pw γ (v i ^ 2 + v j ^ 2) * f v ^ 2 := by fun_prop
  have c2 := Pr_cont i j c
  --> c2 : Continuous (Pr i j fun v => pw γ (v i ^ 2 + v j ^ 2) * f v ^ 2)
  rw [← sub_eq_zero, ← sub_eq_zero.2 (av_Pr h c), ← av_sub c2 c]; av_join; congr 1; ext v
  --> v : V n
  --> ⊢ (pw γ (v i ^ 2 + v j ^ 2) * …) - 2 * (f v * Y γ i j f v) = Pr i j (fun v => pw γ (v i ^ 2 + v j ^ 2) * f v ^ 2) v - pw γ (v i ^ 2 + v j ^ 2) * f v ^ 2
  have this (θ) : (f (rot i j θ v) - f v) ^ 2 = f (rot i j θ v) ^ 2 + (-2 * f v * f (rot i j θ v) + f v ^ 2) := by ring
  simp (disch := fun_prop) only [this, Y, Pr, rot_pair h, cavg_add, cavg_mul, cavg_const]; /-> ⊢ pw γ (v i ^ 2 + v j ^ 2) * ((cavg fun θ => f (rot i j θ v) ^ 2) + ((-2 * f v * cavg fun θ => f (rot i j θ v)) + f v ^ 2)) - 2 * (f v * (pw γ (v i ^ 2 + v j ^ 2) * (f v - cavg fun θ => f (rot i j θ v)))) = (pw γ (v i ^ 2 + v j ^ 2) * cavg fun θ => f (rot i j θ v) ^ 2) - pw γ (v i ^ 2 + v j ^ 2) * f v ^ 2 -/ ring

omit [NeZero n] in
lemma Y_swap (γ) (i j : Fin n) (f) : Y γ i j f = Y γ j i f := by
  by_cases h : i = j
  --> h : i = j
  · rw [h]
  --> h : ¬i = j
  ext v
  --> v : V n  ⊢ Y γ i j f v = Y γ j i f v
  have (G : ℝ → ℝ) : cavg G = cavg fun θ => G (2 * π - θ) := by simp [cavg]
  unfold Y Pr; rw [this, add_comm]; congr! 5 with θ
  --> θ : ℝ  ⊢ rot i j (2 * π - θ) v = rot j i θ v
  ext k; simp only [rot, cos_two_pi_sub, sin_two_pi_sub]; /-> k : Fin n  ⊢ (if k = i then cos θ * v i + -sin θ * v j else if k = j then cos θ * v j - -sin θ * v i else v k) = if k = j then cos θ * v j + sin θ * v i else if k = i then cos θ * v i - sin θ * v j else v k -/ split_ifs <;> first | ring1 | simp_all

def Gap (γ : ℝ≥0) (n : ℕ) (L : ℝ) : Prop :=
  ∀ f : V n → ℝ, Continuous f → av f = 0 → L * av (fun v => f v ^ 2) ≤ av fun v => f v * H γ f v

/-- Apart from the constants and one more direction, the generator is at least `b`. -/
def Hyp (γ : ℝ≥0) (U : V n → ℝ) (b c : ℝ) : Prop :=
  ∀ f : V n → ℝ, Continuous f → av f = 0 →
    b * (av (fun v => f v ^ 2) - c * av (fun v => f v * U v) ^ 2) ≤ av fun v => f v * H γ f v

lemma centre (γ) {f : V n → ℝ} (hf : Continuous f) : av (fun v => f v - av f) = 0 ∧
    av (fun v => (f v - av f) ^ 2) = av (fun v => f v ^ 2) - av f ^ 2 ∧
    av (fun v => (f v - av f) * H γ (fun v => f v - av f) v) = av fun v => f v * H γ f v := by
  refine ⟨by rw [av_sub hf continuous_const]; simp, ?_, ?_⟩
  --> ⊢ (av fun v => (f v - av f) ^ 2) = (av fun v => f v ^ 2) - av f ^ 2
  · have this (v) : (f v - av f) ^ 2 = f v ^ 2 + (-2 * av f * f v + av f ^ 2) := by ring
    simp (disch := fun_prop) only [this, av_add, av_mul, av_const]; /-> ⊢ (av fun v => f v ^ 2) + (-2 * av f * av f + av f ^ 2) = (av fun v => f v ^ 2) - av f ^ 2 -/ ring
  --> ⊢ (av fun v => (f v - av f) * H γ (fun v => f v - av f) v) = av fun v => f v * H γ f v
  · simp only [H_sub_const γ hf]; rw [H_symm γ (by fun_prop) hf]; /-> ⊢ (av fun v => f v * H γ (fun v => f v - av f) v) = av fun v => f v * H γ f v -/ simp only [H_sub_const γ hf]

lemma Gap.trial {γ L} (h : Gap γ n L) {f : V n → ℝ} (hf : Continuous f) :
    L * (av (fun v => f v ^ 2) - av f ^ 2) ≤ av fun v => f v * H γ f v := by
  obtain ⟨h1, h2, h3⟩ := centre γ hf
  --> h1 : (av fun v => f v - av f) = 0
  --> h2 : (av fun v => (f v - av f) ^ 2) = (av fun v => f v ^ 2) - av f ^ 2
  --> h3 : (av fun v => (f v - av f) * H γ (fun v => f v - av f) v) = av fun v => f v * H γ f v
  rw [← h2, ← h3]; /-> ⊢ (L * av fun v => (f v - av f) ^ 2) ≤ av fun v => (f v - av f) * H γ (fun v => f v - av f) v -/ exact h _ (by fun_prop) h1

lemma Hyp.gap {γ} {U : V n → ℝ} {b c L} (h : Hyp γ U b c) (hU : Continuous U) (h1 : av (fun v => U v ^ 2) = 1)
    (hb : 0 ≤ b) (hc : 0 ≤ c) (hL : L ≤ b * (1 - c)) : Gap γ n L := fun f hf h0 => by
  --> ⊢ (L * av fun v => f v ^ 2) ≤ av fun v => f v * H γ f v
  have h2 := av_cs hf hU; rw [h1, mul_one] at h2
  --> h2 : (av fun v => f v * U v) ^ 2 ≤ av fun v => f v ^ 2
  have := (sq_nonneg _).trans h2
  --> this : 0 ≤ av fun v => f v ^ 2
  refine le_trans ?_ (h f hf h0)
  --> ⊢ (L * av fun v => f v ^ 2) ≤ b * ((av fun v => f v ^ 2) - c * (av fun v => f v * U v) ^ 2)
  nlinarith [mul_le_mul_of_nonneg_left h2 (mul_nonneg hb hc)]

theorem Hyp.temple {γ} {U : V n → ℝ} {b c L} (h : Hyp γ U b c) (hU : Continuous U) {φ : V n → ℝ} (hφ : Continuous φ)
    (h1 : av (fun v => φ v * H γ φ v) < b * (av (fun v => φ v ^ 2) - av φ ^ 2))
    (h2 : av (fun v => H γ φ v ^ 2) + b * L * (av (fun v => φ v ^ 2) - av φ ^ 2) ≤ (b + L) * av fun v => φ v * H γ φ v) :
    Gap γ n L := fun f hf h0 => by
  --> ⊢ (L * av fun v => f v ^ 2) ≤ av fun v => f v * H γ f v
  obtain ⟨c1, c2, c3⟩ := centre γ hφ
  --> c1 : (av fun v => φ v - av φ) = 0
  --> c2 : (av fun v => (φ v - av φ) ^ 2) = (av fun v => φ v ^ 2) - av φ ^ 2
  --> c3 : (av fun v => (φ v - av φ) * H γ (fun v => φ v - av φ) v) = av fun v => φ v * H γ φ v
  rw [← c2, ← c3] at h1 h2
  --> h1 : (av fun v => (φ v - av φ) * H γ (fun v => φ v - av φ) v) < b * av fun v => (φ v - av φ) ^ 2
  --> h2 : ((av fun v => H γ φ v ^ 2) + b * L * av fun v => (φ v - av φ) ^ 2) ≤ (b + L) * av fun v => (φ v - av φ) * H γ (fun v => φ v - av φ) v
  rw [show H γ φ = H γ fun v => φ v - av φ from (funext (H_sub_const γ hφ _)).symm] at h2
  --> h2 : ((av fun v => H γ (fun v => φ v - av φ) v ^ 2) + …) ≤ …
  obtain ⟨ψ, hψ, e⟩ : ∃ ψ : V n → ℝ, Continuous ψ ∧ ∀ v, φ v - av φ = ψ v := ⟨fun v => φ v - av φ, by fun_prop, fun _ => rfl⟩
  simp only [e] at c1 h1 h2
  --> c1 : (av fun v => ψ v) = 0;  h1 : (av fun v => ψ v * H γ (fun v => ψ v) v) < b * av fun v => ψ v ^ 2
  --> h2 : ((av fun v => H γ (fun v => ψ v) v ^ 2) + b * L * av fun v => ψ v ^ 2) ≤ (b + L) * av fun v => ψ v * H γ (fun v => ψ v) v
  have hu : av (fun v => ψ v * U v) ≠ 0 := fun h3 => by
    --> h3 : (av fun v => ψ v * U v) = 0  ⊢ False
    have := h ψ hψ c1; rw [h3] at this; /-> this : b * ((av fun v => ψ v ^ 2) - c * 0 ^ 2) ≤ av fun v => ψ v * H γ ψ v -/ linarith
  obtain ⟨t, ht⟩ : ∃ t, av (fun v => f v * U v) + t * av (fun v => ψ v * U v) = 0 :=
    ⟨-av (fun v => f v * U v) / av (fun v => ψ v * U v), by rw [div_mul_cancel₀ _ hu]; /-> ⊢ ((av fun v => f v * U v) + -av fun v => f v * U v) = 0 -/ ring⟩
  have h3 := h (fun v => f v + t * ψ v) (by fun_prop) (by rw [av_add hf (by fun_prop), av_mul, h0, c1]; /-> ⊢ 0 + t * 0 = 0 -/ ring)
  --> h3 : b * ((av fun v => (f v + t * ψ v) ^ 2) - c * (av fun v => (f v + t * ψ v) * U v) ^ 2) ≤ av fun v => (f v + t * ψ v) * H γ (fun v => f v + t * ψ v) v
  have e1 : av (fun v => (f v + t * ψ v) * U v) = 0 := by rw [← ht]; av_join; congr 1; ext v; /-> v : V n  ⊢ (f v + t * ψ v) * U v = f v * U v + t * (ψ v * U v) -/ ring
  have e2 : av (fun v => (f v + t * ψ v) * H γ (fun v => f v + t * ψ v) v) - b * av (fun v => (f v + t * ψ v) ^ 2) =
      av (fun v => f v * H γ f v) - b * av (fun v => f v ^ 2) + 2 * t * av (fun v => f v * (H γ ψ v - b * ψ v))
      - t ^ 2 * (b * av (fun v => ψ v ^ 2) - av fun v => ψ v * H γ ψ v) + t * (av (fun v => ψ v * H γ f v) - av fun v => f v * H γ ψ v) := by
    simp only [H_lin γ hf hψ]; av_join; congr 1; ext v; /-> v : V n  ⊢ (f v + t * ψ v) * (H γ f v + t * H γ ψ v) - b * (f v + t * ψ v) ^ 2 = f v * H γ f v - b * f v ^ 2 + 2 * t * (f v * (H γ ψ v - b * ψ v)) - t ^ 2 * (b * ψ v ^ 2 - ψ v * H γ ψ v) + t * (ψ v * H γ f v - f v * H γ ψ v) -/ ring
  have e3 : av (fun v => (H γ ψ v - b * ψ v) ^ 2) = av (fun v => H γ ψ v ^ 2) - 2 * b * av (fun v => ψ v * H γ ψ v) + b ^ 2 * av fun v => ψ v ^ 2 := by
    av_join; congr 1; ext v; /-> v : V n  ⊢ (H γ ψ v - b * ψ v) ^ 2 = H γ ψ v ^ 2 - 2 * b * (ψ v * H γ ψ v) + b ^ 2 * ψ v ^ 2 -/ ring
  rw [e1] at h3; rw [H_symm γ hψ hf] at e2
  --> h3 : b * ((av fun v => (f v + t * ψ v) ^ 2) - c * 0 ^ 2) ≤ …
  --> e2 : … = … + t * ((av fun v => f v * H γ ψ v) - av fun v => f v * H γ ψ v)
  have h4 := av_cs hf (g := fun v => H γ ψ v - b * ψ v) (by fun_prop)
  --> h4 : (av fun v => f v * (H γ ψ v - b * ψ v)) ^ 2 ≤ (av fun v => f v ^ 2) * av fun v => (H γ ψ v - b * ψ v) ^ 2
  have h5 : 0 ≤ av fun v => f v ^ 2 := av_nonneg fun _ _ => sq_nonneg _
  have h6 : av (fun v => (H γ ψ v - b * ψ v) ^ 2) ≤ (b - L) * (b * av (fun v => ψ v ^ 2) - av fun v => ψ v * H γ ψ v) := by linarith
  have hq := sub_pos.2 h1
  --> hq : 0 < (b * av fun v => ψ v ^ 2) - av fun v => ψ v * H γ (fun v => ψ v) v
  generalize b * av (fun v => ψ v ^ 2) - av (fun v => ψ v * H γ ψ v) = q at *
  --> q : ℝ;  e2 : … = … - t ^ 2 * q + …;  h6 : (av fun v => (H γ ψ v - b * ψ v) ^ 2) ≤ (b - L) * q
  --> hq : 0 < q
  generalize av (fun v => f v * (H γ ψ v - b * ψ v)) = s at *
  --> s : ℝ;  h4 : s ^ 2 ≤ (av fun v => f v ^ 2) * av fun v => (H γ ψ v - b * ψ v) ^ 2
  --> e2 : … = … + 2 * t * s - t ^ 2 * q + …
  have h7 : 0 ≤ av (fun v => f v * H γ f v) - b * av (fun v => f v ^ 2) + 2 * t * s - t ^ 2 * q := by linarith
  refine le_of_mul_le_mul_left ?_ hq
  --> ⊢ q * (L * av fun v => f v ^ 2) ≤ q * av fun v => f v * H γ f v
  linarith [mul_nonneg hq.le h7, mul_le_mul_of_nonneg_left h6 h5, sq_nonneg (s - t * q)]

lemma cavg_pair (g : ℝ → ℝ → ℝ) (x y : ℝ) :
    cavg (fun θ => g (cos θ * x + sin θ * y) (cos θ * y - sin θ * x)) =
      cavg fun θ => g (√(x ^ 2 + y ^ 2) * cos θ) (-(√(x ^ 2 + y ^ 2) * sin θ)) := by
  have hx := Complex.norm_mul_cos_arg ⟨x, y⟩
  --> hx : ‖{ re := x, im := y }‖ * cos { re := x, im := y }.arg = { re := x, im := y }.re
  have hy := Complex.norm_mul_sin_arg ⟨x, y⟩
  --> hy : ‖{ re := x, im := y }‖ * sin { re := x, im := y }.arg = { re := x, im := y }.im
  rw [Complex.norm_eq_sqrt_sq_add_sq] at hx hy
  --> hx : √({ re := x, im := y }.re ^ 2 + { re := x, im := y }.im ^ 2) * cos { re := x, im := y }.arg = { re := x, im := y }.re
  --> hy : √({ re := x, im := y }.re ^ 2 + { re := x, im := y }.im ^ 2) * sin { re := x, im := y }.arg = { re := x, im := y }.im
  simp only at hx hy
  --> hx : √(x ^ 2 + y ^ 2) * cos { re := x, im := y }.arg = x
  --> hy : √(x ^ 2 + y ^ 2) * sin { re := x, im := y }.arg = y
  generalize Complex.arg ⟨x, y⟩ = φ at *
  --> φ : ℝ;  hx : √(x ^ 2 + y ^ 2) * cos φ = x;  hy : √(x ^ 2 + y ^ 2) * sin φ = y
  generalize √(x ^ 2 + y ^ 2) = r at *
  --> r : ℝ;  hx : r * cos φ = x;  hy : r * sin φ = y
  --> ⊢ (cavg fun θ => g (cos θ * x + sin θ * y) (cos θ * y - sin θ * x)) = cavg fun θ => g (r * cos θ) (-(r * sin θ))
  subst hx hy
  --> ⊢ (cavg fun θ => g (cos θ * (r * cos φ) + sin θ * (r * sin φ)) (cos θ * (r * sin φ) - sin θ * (r * cos φ))) = …
  have hp : Function.Periodic (fun θ => g (r * cos θ) (-(r * sin θ))) (2 * π) := fun θ => by simp
  have := hp.intervalIntegral_add_eq 0 (0 - φ)
  --> this : ∫ (x : ℝ) in 0..0 + 2 * π, g (r * cos x) (-(r * sin x)) = ∫ (x : ℝ) in 0 - φ..0 - φ + 2 * π, g (r * cos x) (-(r * sin x))
  unfold cavg; congr 1
  --> ⊢ ∫ (θ : ℝ) in 0..2 * π, (fun θ => …) θ = ∫ (θ : ℝ) in 0..2 * π, (fun θ => g (r * cos θ) (-(r * sin θ))) θ
  rw [zero_add, show 0 - φ + 2 * π = 2 * π - φ by ring, ← intervalIntegral.integral_comp_sub_right] at this
  --> this : ∫ (x : ℝ) in 0..2 * π, g (r * cos x) (-(r * sin x)) = ∫ (x : ℝ) in 0..2 * π, g (r * cos (x - φ)) (-(r * sin (x - φ)))
  rw [this]; congr 1; ext θ; rw [cos_sub, sin_sub]; /-> θ : ℝ  ⊢ … = g (r * (cos θ * cos φ + sin θ * sin φ)) (-(r * (sin θ * cos φ - cos θ * sin φ))) -/ congr 1 <;> ring

lemma hyp_two (γ) (U : V 2 → ℝ) {c} (hc : 0 ≤ c) : Hyp γ U 2 c := fun f hf h0 => by
  --> ⊢ 2 * ((av fun v => f v ^ 2) - c * (av fun v => f v * U v) ^ 2) ≤ av fun v => f v * H γ f v
  obtain ⟨k, hk⟩ : ∃ k, ∀ v : V 2, en v = 1 → Pr 0 1 f v = k := ⟨cavg fun θ => f ![cos θ, -sin θ], fun v hv => by
    --> v : V 2;  hv : en v = 1  ⊢ Pr 0 1 f v = cavg fun θ => f ![cos θ, -sin θ]
    have := cavg_pair (fun x y => f ![x, y]) (v 0) (v 1)
    --> this : (cavg fun θ => f ![cos θ * v 0 + sin θ * v 1, cos θ * v 1 - sin θ * v 0]) = cavg fun θ => f ![√(v 0 ^ 2 + v 1 ^ 2) * cos θ, -(√(v 0 ^ 2 + v 1 ^ 2) * sin θ)]
    rw [en, Fin.sum_univ_two] at hv
    --> hv : v 0 ^ 2 + v 1 ^ 2 = 1
    simp only [hv, sqrt_one, one_mul] at this
    --> this : (cavg fun θ => f ![cos θ * v 0 + sin θ * v 1, cos θ * v 1 - sin θ * v 0]) = cavg fun θ => f ![cos θ, -sin θ]
    rw [← this, Pr]; congr! 3 with θ
    --> θ : ℝ  ⊢ rot 0 1 θ v = ![cos θ * v 0 + sin θ * v 1, cos θ * v 1 - sin θ * v 0]
    ext k; /-> k : Fin 2  ⊢ rot 0 1 θ v k = ![cos θ * v 0 + sin θ * v 1, cos θ * v 1 - sin θ * v 0] k -/ fin_cases k <;> simp [rot]⟩
  have : k = 0 := by rw [← h0, ← av_Pr (i := 0) (j := 1) (by simp) hf, av_congr hk, av_const]
  have : av (fun v => f v * H γ f v) = av fun v => 2 * f v ^ 2 := av_congr fun v hv => by
    --> v : V 2;  hv : en v = 1  ⊢ f v * H γ f v = 2 * f v ^ 2
    have h1 := hk v hv
    --> h1 : Pr 0 1 f v = k
    rw [en, Fin.sum_univ_two] at hv
    --> hv : v 0 ^ 2 + v 1 ^ 2 = 1
    simp only [H, Fin.sum_univ_two, Y_swap γ 1 0]; simp [off, Y, hv, h1, this]; /-> ⊢ f v * (f v + f v) = 2 * f v ^ 2 -/ ring
  rw [this, av_mul]; /-> ⊢ 2 * ((av fun v => f v ^ 2) - c * (av fun v => f v * U v) ^ 2) ≤ 2 * av fun v => f v ^ 2 -/ nlinarith [mul_nonneg hc (sq_nonneg (av fun v => f v * U v))]

/-- The statement of the problem, for any number of particles. -/
theorem claim_iff (γ : ℝ≥0) (hn : 2 ≤ n) (mean : (V n → ℝ) → ℝ)
    (hm : ∀ f, mean f = ⨍ v in {v : V n | ∑ i, v i ^ 2 ≤ 1}, f (√(n / ∑ i, v i ^ 2) • v)) (L : ℝ) :
    (∀ f : V n → ℝ, Continuous f → mean f = 0 → L * mean (fun v => f v ^ 2) ≤
      ∑ i, ∑ j ∈ Finset.Iio i, mean fun v => (v i ^ 2 + v j ^ 2) ^ (γ : ℝ) / ((n : ℝ) - 1) *
        ⨍ θ in Set.Icc 0 (2 * π), (f (rot i j θ v) - f v) ^ 2) ↔ Gap γ n (L * (n - 1) / exp (log n * γ)) := by
  have hn1 : (0 : ℝ) < n - 1 := by rify at hn; /-> hn : 2 ≤ ↑n -/ linarith
  have hn0 : (0 : ℝ) < n := by linarith
  have hs := sqrt_pos.2 hn0
  --> hs : 0 < √↑n
  have m (f) : mean f = av fun v => f (√n • v) := by
    rw [hm, ← ball_average]; simp only [dir, en, smul_smul, sqrt_div hn0.le]; /-> ⊢ ⨍ (v : V n) in {v | ∑ i, v i ^ 2 ≤ 1}, f ((√↑n / √(∑ i, v i ^ 2)) • v) = ⨍ (v : V n) in {v | ∑ i, v i ^ 2 ≤ 1}, f ((√↑n * (√(∑ i, v i ^ 2))⁻¹) • v) -/ rfl
  have c (g : ℝ → ℝ) : ⨍ θ in Set.Icc 0 (2 * π), g θ = cavg g := by
    rw [setAverage_eq, cavg, integral_Icc_eq_integral_Ioc, intervalIntegral.integral_of_le two_pi_pos.le,
      volume_real_Icc_of_le two_pi_pos.le, sub_zero]; /-> ⊢ (2 * π)⁻¹ • ∫ (t : ℝ) in Set.Ioc 0 (2 * π), g t = (2 * π)⁻¹ * ∫ (x : ℝ) in Set.Ioc 0 (2 * π), g x ∂volume -/ rfl
  have d (f : V n → ℝ) (hf : Continuous f) : (∑ i, ∑ j ∈ Finset.Iio i, mean fun v => (v i ^ 2 + v j ^ 2) ^ (γ : ℝ) / ((n : ℝ) - 1) *
      ⨍ θ in Set.Icc 0 (2 * π), (f (rot i j θ v) - f v) ^ 2) =
      exp (log n * γ) / (n - 1) * av fun v => f (√n • v) * H γ (fun v => f (√n • v)) v := by
    have hg : Continuous fun v : V n => f (√n • v) := by fun_prop
    have s (F : Fin n → Fin n → ℝ) (hF : ∀ i j, F i j = F j i) : ∑ i, ∑ j, off i j * F i j = ∑ i, ∑ j ∈ Iio i, 2 * F i j := by
      have this (i j) : off i j * F i j = (if j < i then F i j else 0) + if i < j then F j i else 0 := by
        unfold off; rcases lt_trichotomy i j with h | h | h
        --> h : i < j
        --> ⊢ (if i = j then 0 else 1) * F i j = (if j < i then F i j else 0) + if i < j then F j i else 0
        · simp [h, h.ne, h.not_gt, hF i j]
        --> h : i = j
        --> ⊢ (if i = j then 0 else 1) * F i j = (if j < i then F i j else 0) + if i < j then F j i else 0
        · simp [h]
        --> h : j < i
        --> ⊢ (if i = j then 0 else 1) * F i j = (if j < i then F i j else 0) + if i < j then F j i else 0
        · simp [h, h.ne', h.not_gt]
      simp only [this, two_mul, sum_add_distrib]; rw [sum_comm (f := fun i j => if i < j then F j i else 0)]
      --> ⊢ ((∑ x, ∑ x_1, if x_1 < x then F x x_1 else 0) + ∑ y, ∑ x, if x < y then F y x else 0) = ∑ x, ∑ x_1 < x, F x x_1 + ∑ x, ∑ x_1 < x, F x x_1
      simp only [← sum_filter, filter_gt_eq_Iio]
    rw [av_H γ hg hg, s _ fun i j => by rw [Y_swap]]
    --> ⊢ … = rexp (log ↑n * ↑γ) / (↑n - 1) * ∑ i, ∑ j < i, 2 * av fun v => f (√↑n • v) * Y γ i j (fun v => f (√↑n • v)) v
    simp only [mul_sum]
    --> ⊢ … = ∑ x, ∑ i < x, rexp (log ↑n * ↑γ) / (↑n - 1) * (2 * av fun v => f (√↑n • v) * Y γ x i (fun v => f (√↑n • v)) v)
    refine sum_congr rfl fun i _ => sum_congr rfl fun j hj => ?_
    --> i : Fin n;  x✝ : i ∈ univ;  j : Fin n;  hj : j ∈ Iio i
    --> ⊢ (mean …) = rexp (log ↑n * ↑γ) / (↑n - 1) * (2 * av fun v => f (√↑n • v) * Y γ i j (fun v => f (√↑n • v)) v)
    rw [← Y_form γ (mem_Iio.1 hj).ne' hg, m, ← av_mul]; congr 1; ext v
    --> v : V n
    --> ⊢ ((√↑n • v) i ^ 2 + (√↑n • v) j ^ 2) ^ ↑γ / (↑n - 1) * ⨍ (θ : ℝ) in Set.Icc 0 (2 * π), (f (rot i j θ (√↑n • v)) - f (√↑n • v)) ^ 2 = rexp (log ↑n * ↑γ) / (↑n - 1) * (pw γ (v i ^ 2 + v j ^ 2) * cavg fun θ => (f (√↑n • rot i j θ v) - f (√↑n • v)) ^ 2)
    simp only [c, rot_smul, Pi.smul_apply, smul_eq_mul, mul_pow, sq_sqrt hn0.le, ← mul_add, pw]
    --> ⊢ ((↑n * (v i ^ 2 + v j ^ 2)) ^ ↑γ / (↑n - 1) * …) = rexp (log ↑n * ↑γ) / (↑n - 1) * ((v i ^ 2 + v j ^ 2) ^ ↑γ * cavg fun θ => (f (√↑n • rot i j θ v) - f (√↑n • v)) ^ 2)
    rw [mul_rpow hn0.le (by positivity), rpow_def_of_pos hn0]; /-> ⊢ (rexp (log ↑n * ↑γ) * (v i ^ 2 + v j ^ 2) ^ ↑γ / (↑n - 1) * …) = … -/ ring
  have q (a b : ℝ) : L * a ≤ exp (log n * γ) / (n - 1) * b ↔ L * (n - 1) / exp (log n * γ) * a ≤ b := by
    rw [div_mul_eq_mul_div, div_mul_eq_mul_div, le_div_iff₀ hn1, div_le_iff₀ (exp_pos _)]
    --> ⊢ L * a * (↑n - 1) ≤ rexp (log ↑n * ↑γ) * b ↔ L * (↑n - 1) * a ≤ b * rexp (log ↑n * ↑γ)
    constructor <;> intro <;> linarith
  constructor
  --> ⊢ (∀ (f : V n → ℝ), Continuous f → mean f = 0 → (L * mean fun v => f v ^ 2) ≤ ∑ i, ∑ j < i, mean fun v => (v i ^ 2 + v j ^ 2) ^ ↑γ / (↑n - 1) * ⨍ (θ : ℝ) in Set.Icc 0 (2 * π), (f (rot i j θ v) - f v) ^ 2) → Gap γ n (L * (↑n - 1) / rexp (log ↑n * ↑γ))
  · intro h f hf h0
    --> h : ∀ (f : V n → ℝ), Continuous f → mean f = 0 → (L * mean fun v => f v ^ 2) ≤ ∑ i, ∑ j < i, mean fun v => (v i ^ 2 + v j ^ 2) ^ ↑γ / (↑n - 1) * ⨍ (θ : ℝ) in Set.Icc 0 (2 * π), (f (rot i j θ v) - f v) ^ 2
    --> f : V n → ℝ;  hf : Continuous f;  h0 : av f = 0
    --> ⊢ (L * (↑n - 1) / rexp (log ↑n * ↑γ) * av fun v => f v ^ 2) ≤ av fun v => f v * H γ f v
    have hg : Continuous fun v : V n => f ((√n)⁻¹ • v) := by fun_prop
    have := h _ hg
    --> this : (mean fun v => f ((√↑n)⁻¹ • v)) = 0 → (L * mean fun v => f ((√↑n)⁻¹ • v) ^ 2) ≤ ∑ i, ∑ j < i, mean fun v => (v i ^ 2 + v j ^ 2) ^ ↑γ / (↑n - 1) * ⨍ (θ : ℝ) in Set.Icc 0 (2 * π), (f ((√↑n)⁻¹ • rot i j θ v) - f ((√↑n)⁻¹ • v)) ^ 2
    rw [d _ hg, q, m, m] at this
    --> this : (av fun v => f ((√↑n)⁻¹ • √↑n • v)) = 0 → (L * (↑n - 1) / rexp (log ↑n * ↑γ) * av fun v => f ((√↑n)⁻¹ • √↑n • v) ^ 2) ≤ av fun v => f ((√↑n)⁻¹ • √↑n • v) * H γ (fun v => f ((√↑n)⁻¹ • √↑n • v)) v
    simp only [inv_smul_smul₀ hs.ne'] at this
    --> this : (av fun v => f v) = 0 → (L * (↑n - 1) / rexp (log ↑n * ↑γ) * av fun v => f v ^ 2) ≤ av fun v => f v * H γ (fun v => f v) v
    exact this h0
  --> ⊢ … → ∀ (f : V n → ℝ), Continuous f → mean f = 0 → (L * mean fun v => f v ^ 2) ≤ ∑ i, ∑ j < i, mean fun v => (v i ^ 2 + v j ^ 2) ^ ↑γ / (↑n - 1) * ⨍ (θ : ℝ) in Set.Icc 0 (2 * π), (f (rot i j θ v) - f v) ^ 2
  · intro h f hf h0
    --> h : Gap γ n (L * (↑n - 1) / rexp (log ↑n * ↑γ));  f : V n → ℝ;  hf : Continuous f;  h0 : mean f = 0
    rw [d f hf, q, m]; /-> ⊢ (L * (↑n - 1) / rexp (log ↑n * ↑γ) * av fun v => f (√↑n • v) ^ 2) ≤ av fun v => f (√↑n • v) * H γ (fun v => f (√↑n • v)) v -/ exact h _ (by fun_prop) (by rwa [m] at h0)

end Kac
end

/-! ## Gaussian integrals: integrability and independence -/
noncomputable section
namespace Kac
open MeasureTheory ProbabilityTheory Real Finset
open scoped NNReal
variable {n : ℕ}

def Ex (f : V n → ℝ) : ℝ := ∫ v, f v ∂gs n

/-- Continuous, with all moments finite. -/
def Good (f : V n → ℝ) : Prop := Continuous f ∧ ∀ k : ℕ, Integrable (fun v => |f v| ^ k) (gs n)

lemma Good.int {f : V n → ℝ} (h : Good f) : Integrable f (gs n) :=
  (h.2 1).mono' h.1.aestronglyMeasurable (ae_of_all _ fun v => by simp)
lemma Good.of_le {f g : V n → ℝ} (h : Good g) (hf : Continuous f) (hl : ∀ v, |f v| ≤ g v) : Good f :=
  ⟨hf, fun k => (h.2 k).mono' (by fun_prop) (ae_of_all _ fun v => by
    --> ⊢ ‖|f v| ^ k‖ ≤ |g v| ^ k
    rw [norm_pow, norm_abs_eq_norm]; /-> ⊢ ‖f v‖ ^ k ≤ |g v| ^ k -/ exact pow_le_pow_left₀ (norm_nonneg _) ((hl v).trans (le_abs_self _)) _)⟩
lemma Good.const (c : ℝ) : Good fun _ : V n => c := ⟨continuous_const, fun _ => integrable_const _⟩
lemma g1_int (k : ℕ) : Integrable (fun t : ℝ => |t| ^ k) g1 :=
  (memLp_id_gaussianReal' (μ := 0) (v := 1 / 2) k (by simp)).integrable_norm_pow'
lemma Good.coord (i : Fin n) : Good fun v => v i :=
  ⟨continuous_apply i, fun k => integrable_comp_eval (μ := fun _ => g1) (g1_int k)⟩
lemma Good.pow {f : V n → ℝ} (h : Good f) (m : ℕ) : Good fun v => f v ^ m :=
  ⟨h.1.pow m, fun k => by simpa only [abs_pow, ← pow_mul] using h.2 (m * k)⟩
lemma Good.add {f g : V n → ℝ} (hf : Good f) (hg : Good g) : Good fun v => f v + g v :=
  ⟨hf.1.add hg.1, fun k => (((hf.2 k).add (hg.2 k)).const_mul (2 ^ (k - 1))).mono'
    ((hf.1.add hg.1).abs.pow k).aestronglyMeasurable (ae_of_all _ fun v => by
    --> ⊢ ‖|(fun v => f v + g v) v| ^ k‖ ≤ 2 ^ (k - 1) * ((fun v => |f v| ^ k) + fun v => |g v| ^ k) v
    rw [norm_pow, norm_abs_eq_norm]
    --> ⊢ ‖(fun v => f v + g v) v‖ ^ k ≤ 2 ^ (k - 1) * ((fun v => |f v| ^ k) + fun v => |g v| ^ k) v
    exact (pow_le_pow_left₀ (norm_nonneg _) (abs_add_le _ _) _).trans (add_pow_le (abs_nonneg _) (abs_nonneg _) k))⟩
lemma Good.mul {f g : V n → ℝ} (hf : Good f) (hg : Good g) : Good fun v => f v * g v :=
  ((hf.pow 2).add (hg.pow 2)).of_le (hf.1.mul hg.1) fun v => abs_le.2 ⟨by nlinarith [sq_nonneg (f v + g v)], by nlinarith [sq_nonneg (f v - g v)]⟩
lemma Good.sub {f g : V n → ℝ} (hf : Good f) (hg : Good g) : Good fun v => f v - g v := by
  simpa [sub_eq_add_neg] using hf.add ((Good.const (-1)).mul hg)
lemma Good.pw {f : V n → ℝ} (hf : Good f) (a) : Good fun v => pw a (f v) :=
  (((hf.pow 2).add (Good.const 1)).pow ⌈(a : ℝ)⌉₊).of_le ((pw_cont a).comp hf.1) fun v =>
    (abs_rpow_le_abs_rpow _ _).trans <| (rpow_le_rpow (abs_nonneg _) (show _ ≤ f v ^ 2 + 1 by
      nlinarith [sq_abs (f v), sq_nonneg (|f v| - 1), abs_nonneg (f v)]) a.2).trans <| by
        --> ⊢ (f v ^ 2 + 1) ^ ↑a ≤ (f v ^ 2 + 1) ^ ⌈↑a⌉₊
        rw [← rpow_natCast _ ⌈(a : ℝ)⌉₊]; /-> ⊢ (f v ^ 2 + 1) ^ ↑a ≤ (f v ^ 2 + 1) ^ ↑⌈↑a⌉₊ -/ exact rpow_le_rpow_of_exponent_le (by nlinarith) (Nat.le_ceil _)
lemma Good.sum {ι} (s : Finset ι) {f : ι → V n → ℝ} (h : ∀ i ∈ s, Good (f i)) : Good fun v => ∑ i ∈ s, f i v := by
  classical
  induction s using Finset.induction with
  --> h : ∀ i ∈ ∅, Good (f i)  ⊢ Good fun v => ∑ i ∈ ∅, f i v
  | empty => simpa using Good.const 0
  --> a : ι;  ha : a ∉ s;  ih : (∀ i ∈ s, Good (f i)) → Good fun v => ∑ i ∈ s, f i v
  --> h : ∀ i ∈ insert a s, Good (f i)  ⊢ Good fun v => ∑ i ∈ insert a s, f i v
  | insert a s ha ih => simp only [sum_insert ha]; /-> ⊢ Good fun v => f a v + ∑ i ∈ s, f i v -/ exact (h a (by simp)).add (ih fun i hi => h i (by simp [hi]))

macro "good" : tactic => `(tactic| repeat' with_reducible first
  | exact Good.const _ | exact Good.coord _ | assumption | apply Good.add | apply Good.sub | apply Good.mul
  | apply Good.pow | apply Good.pw | (apply Good.sum; intro _ _) | apply_assumption -exfalso -symm)

lemma Ex_add {f g : V n → ℝ} (hf : Good f) (hg : Good g) : Ex (fun v => f v + g v) = Ex f + Ex g := integral_add hf.int hg.int
lemma Ex_sub {f g : V n → ℝ} (hf : Good f) (hg : Good g) : Ex (fun v => f v - g v) = Ex f - Ex g := integral_sub hf.int hg.int
lemma Ex_mul (c : ℝ) (f : V n → ℝ) : Ex (fun v => c * f v) = c * Ex f := integral_const_mul _ _
@[simp] lemma Ex_const (c : ℝ) : Ex (fun _ : V n => c) = c := by simp [Ex]
lemma Ex_sum {ι} (s : Finset ι) {f : ι → V n → ℝ} (hf : ∀ i ∈ s, Good (f i)) :
    Ex (fun v => ∑ i ∈ s, f i v) = ∑ i ∈ s, Ex (f i) := integral_finset_sum _ fun i hi => (hf i hi).int

/-- `f` depends only on the velocities in `I`. -/
def Dep (I : Finset (Fin n)) (f : V n → ℝ) : Prop := ∀ v w, (∀ i ∈ I, v i = w i) → f v = f w

lemma Dep.mul {I} {f g : V n → ℝ} (hf : Dep I f) (hg : Dep I g) : Dep I fun v => f v * g v :=
  fun v w h => by simp only [hf v w h, hg v w h]

lemma Ex_indep {I J : Finset (Fin n)} (h : Disjoint I J) {f g : V n → ℝ} (df : Dep I f) (dg : Dep J g)
    (hf : Continuous f) (hg : Continuous g) : Ex (fun v => f v * g v) = Ex f * Ex g := by
  have h1 := (iIndepFun_pi (μ := fun _ : Fin n => g1) (X := fun _ => id) fun _ => aemeasurable_id).indepFun_finset I J h
    fun i => measurable_pi_apply i
  --> h1 : (fun a i => id (a ↑i)) ⟂ᵢ[Measure.pi fun x => g1] fun a i => id (a ↑i)
  let e (I : Finset (Fin n)) (x : I → ℝ) : V n := fun i => if h : i ∈ I then x ⟨i, h⟩ else 0
  have he (I) : Continuous (e I) := continuous_pi fun i => by simp only [e]; /-> h : Disjoint I✝ J;  df : Dep I✝ f;  i : Fin n  ⊢ Continuous fun a => if h : i ∈ I then a ⟨i, h⟩ else 0 -/ split_ifs <;> fun_prop
  have h2 := h1.comp (hf.comp (he I)).measurable (hg.comp (he J)).measurable
  --> h2 : ((f ∘ e I) ∘ fun a i => id (a ↑i)) ⟂ᵢ[Measure.pi fun x => g1] (g ∘ e J) ∘ fun a i => id (a ↑i)
  refine IndepFun.integral_fun_mul_eq_mul_integral ?_ hf.aestronglyMeasurable hg.aestronglyMeasurable
  --> ⊢ f ⟂ᵢ[gs n] g
  refine h2.congr (ae_of_all _ fun v => ?_) (ae_of_all _ fun v => ?_)
  --> v : Fin n → ℝ  ⊢ ((f ∘ e I) ∘ fun a i => id (a ↑i)) v = f v
  · exact df _ _ fun i hi => by simp [e, hi]
  --> v : Fin n → ℝ  ⊢ ((g ∘ e J) ∘ fun a i => id (a ↑i)) v = g v
  · exact dg _ _ fun i hi => by simp [e, hi]

lemma Ex_comp {m} {e : Fin m → Fin n} (he : e.Injective) {f : V m → ℝ} (hf : Continuous f) :
    Ex (fun v : V n => f fun i => v (e i)) = Ex f := by
  have h1 := ((iIndepFun_pi (μ := fun _ : Fin n => g1) (X := fun _ => id) fun _ => aemeasurable_id).precomp he).map_fun_eq_pi_map
    fun i => (measurable_pi_apply (e i)).aemeasurable
  --> h1 : Measure.map (fun ω i => ω (e i)) (Measure.pi fun x => g1) = Measure.pi fun i => Measure.map (fun f => f (e i)) (Measure.pi fun x => g1)
  have h2 (i : Fin n) : (gs n).map (fun v => v i) = g1 := (measurePreserving_eval (fun _ => g1) i).map_eq
  simp only [id, h2] at h1
  --> h1 : Measure.map (fun ω i => ω (e i)) (Measure.pi fun x => g1) = Measure.pi fun i => g1
  unfold Ex; conv_rhs => rw [gs, ← h1]
  --> ⊢ ∫ (v : V n), (fun v => f fun i => v (e i)) v ∂gs n = ∫ (v : V m), f v ∂Measure.map (fun ω i => ω (e i)) (Measure.pi fun x => g1)
  rw [integral_map (Measurable.aemeasurable (by fun_prop)) hf.aestronglyMeasurable]

lemma Ex_pw (i : Fin n) (a : ℝ≥0) : Ex (fun v => pw a (v i ^ 2)) = rf (1 / 2) a :=
  (integral_comp_eval (μ := fun _ => g1) (f := fun t => pw a (t ^ 2)) (by fun_prop)).trans (g1_moment a.2)

lemma Ex_pw_mul {I : Finset (Fin n)} {i} (hi : i ∉ I) (a : ℝ≥0) {g : V n → ℝ} (dg : Dep I g) (hg : Continuous g) :
    Ex (fun v => pw a (v i ^ 2) * g v) = rf (1 / 2) a * Ex g := by
  rw [Ex_indep (disjoint_singleton_left.2 hi) (fun v w h => by simp [h i]) dg (by fun_prop) hg, Ex_pw]

lemma Hom.ex [NeZero n] {d : ℝ} {F : V n → ℝ} (h : Hom d F) (hd : 0 ≤ d) : av F = Ex F / rf (n / 2) d := h.av_eq hd
lemma Hom.const (c : ℝ) : Hom 0 fun _ : V n => c := fun t _ v => by simp
lemma Hom.mul {d e} {f g : V n → ℝ} (hf : Hom d f) (hg : Hom e g) : Hom (d + e) fun v => f v * g v := fun t ht v => by
  --> ⊢ (fun v => f v * g v) (t • v) = (t ^ 2) ^ (d + e) * (fun v => f v * g v) v
  simp only [hf t ht, hg t ht, rpow_add (sq_pos_of_pos ht)]; /-> ⊢ (t ^ 2) ^ d * f v * ((t ^ 2) ^ e * g v) = (t ^ 2) ^ d * (t ^ 2) ^ e * (f v * g v) -/ ring
lemma Hom.one (a : ℝ≥0) (i : Fin n) : Hom a fun v => pw a (v i ^ 2) := fun t ht v => by
  --> ⊢ (fun v => pw a (v i ^ 2)) (t • v) = (t ^ 2) ^ ↑a * (fun v => pw a (v i ^ 2)) v
  simp only [Pi.smul_apply, smul_eq_mul, mul_pow]; /-> ⊢ pw a (t ^ 2 * v i ^ 2) = (t ^ 2) ^ ↑a * pw a (v i ^ 2) -/ exact pw_mul a (by positivity) (by positivity)
lemma Hom.two (a : ℝ≥0) (i j : Fin n) : Hom a fun v => pw a (v i ^ 2 + v j ^ 2) := fun t ht v => by
  --> ⊢ (fun v => pw a (v i ^ 2 + v j ^ 2)) (t • v) = (t ^ 2) ^ ↑a * (fun v => pw a (v i ^ 2 + v j ^ 2)) v
  simp only [Pi.smul_apply, smul_eq_mul, mul_pow, ← mul_add]; /-> ⊢ pw a (t ^ 2 * (v i ^ 2 + v j ^ 2)) = (t ^ 2) ^ ↑a * pw a (v i ^ 2 + v j ^ 2) -/ exact pw_mul a (by positivity) (by positivity)
lemma Hom.Y {d} {f : V n → ℝ} (hf : Hom d f) (γ : ℝ≥0) (i j) : Hom (γ + d) (Y γ i j f) :=
  (Hom.two γ i j).mul fun t ht v => by simp only [Pr, rot_smul, hf t ht, cavg_mul]; /-> ⊢ ((t ^ 2) ^ d * f v - (t ^ 2) ^ d * cavg fun θ => f (rot i j θ v)) = (t ^ 2) ^ d * (f v - cavg fun θ => f (rot i j θ v)) -/ ring

end Kac
end

/-! ## Integrals of fractional powers over two and three particles -/
noncomputable section
namespace Kac
open MeasureTheory ProbabilityTheory Real Finset
open scoped NNReal
variable {n : ℕ}

def B2 (a b : ℝ≥0) : ℝ := rf (1 / 2) a * rf (1 / 2) b * (rf 1 (a + b))⁻¹

lemma av_two (a b : ℝ≥0) : av (fun v : V 2 => pw a (v 0 ^ 2) * pw b (v 1 ^ 2)) = B2 a b := by
  rw [((Hom.one a 0).mul (Hom.one b 1)).ex (by positivity),
    Ex_pw_mul (I := {1}) (by simp) a (fun v w h => by simp [h 1]) (by fun_prop), Ex_pw, B2]
  --> ⊢ rf (1 / 2) ↑a * rf (1 / 2) ↑b / rf (↑2 / 2) (↑a + ↑b) = rf (1 / 2) ↑a * rf (1 / 2) ↑b * (rf 1 (↑a + ↑b))⁻¹
  norm_num [div_eq_mul_inv]

lemma Ex_two {i j : Fin n} (h : i ≠ j) (a b p : ℝ≥0) :
    Ex (fun v => pw a (v i ^ 2) * pw b (v j ^ 2) * pw p (v i ^ 2 + v j ^ 2)) = B2 a b * rf 1 (a + b + p) := by
  have he : Function.Injective ![i, j] := fun x y => by fin_cases x <;> fin_cases y <;> simp [h, h.symm]
  refine (Ex_comp he (f := fun v => pw a (v 0 ^ 2) * pw b (v 1 ^ 2) * pw p (v 0 ^ 2 + v 1 ^ 2)) (by fun_prop)).trans ?_
  --> ⊢ (Ex fun v => pw a (v 0 ^ 2) * pw b (v 1 ^ 2) * pw p (v 0 ^ 2 + v 1 ^ 2)) = B2 a b * rf 1 (↑a + ↑b + ↑p)
  rw [Ex, (((Hom.one a 0).mul (Hom.one b 1)).mul (Hom.two p 0 1)).integral (by positivity), ← av_two]
  --> ⊢ (av …) * rf (↑(Nat.succ 0).succ / 2) (↑a + ↑b + ↑p) = (av fun v => pw a (v 0 ^ 2) * pw b (v 1 ^ 2)) * rf 1 (↑a + ↑b + ↑p)
  congr 1
  --> ⊢ (av fun v => pw a (v 0 ^ 2) * pw b (v 1 ^ 2) * pw p (v 0 ^ 2 + v 1 ^ 2)) = av fun v => pw a (v 0 ^ 2) * pw b (v 1 ^ 2)
  · exact av_congr fun v hv => by rw [en, Fin.sum_univ_two] at hv; /-> v : V (Nat.succ 0).succ;  hv : v 0 ^ 2 + v 1 ^ 2 = 1  ⊢ pw a (v 0 ^ 2) * pw b (v 1 ^ 2) * pw p (v 0 ^ 2 + v 1 ^ 2) = pw a (v 0 ^ 2) * pw b (v 1 ^ 2) -/ simp [hv]
  --> ⊢ rf (↑(Nat.succ 0).succ / 2) (↑a + ↑b + ↑p) = rf 1 (↑a + ↑b + ↑p)
  · norm_num

lemma Y_mono (γ) {i j : Fin n} (h : i ≠ j) (a b : ℝ≥0) (v) : Y γ i j (fun v => pw a (v i ^ 2) * pw b (v j ^ 2)) v =
    pw γ (v i ^ 2 + v j ^ 2) * (pw a (v i ^ 2) * pw b (v j ^ 2) - B2 a b * pw (a + b) (v i ^ 2 + v j ^ 2)) := by
  have key {n} {i j : Fin n} (h : i ≠ j) (v) : Pr i j (fun v => pw a (v i ^ 2) * pw b (v j ^ 2)) v =
      pw (a + b) (v i ^ 2 + v j ^ 2) * cavg fun θ => pw a (cos θ ^ 2) * pw b (sin θ ^ 2) := by
    have h0 : 0 ≤ v i ^ 2 + v j ^ 2 := by positivity
    simp only [Pr, rot, if_true, if_neg h.symm]
    --> ⊢ (cavg fun θ => pw a ((cos θ * v i + sin θ * v j) ^ 2) * pw b ((cos θ * v j - sin θ * v i) ^ 2)) = …
    rw [cavg_pair fun x y => pw a (x ^ 2) * pw b (y ^ 2), ← cavg_mul]; congr 1; ext θ
    --> θ : ℝ
    --> ⊢ pw a ((√(v i ^ 2 + v j ^ 2) * cos θ) ^ 2) * pw b ((-(√(v i ^ 2 + v j ^ 2) * sin θ)) ^ 2) = pw (a + b) (v i ^ 2 + v j ^ 2) * (pw a (cos θ ^ 2) * pw b (sin θ ^ 2))
    simp only [neg_sq, mul_pow, sq_sqrt h0, pw_mul _ h0 (sq_nonneg _), pw_add _ _ h0]; /-> ⊢ pw a (v i ^ 2 + v j ^ 2) * pw a (cos θ ^ 2) * (pw b (v i ^ 2 + v j ^ 2) * pw b (sin θ ^ 2)) = pw a (v i ^ 2 + v j ^ 2) * pw b (v i ^ 2 + v j ^ 2) * … -/ ring
  have : B2 a b = cavg fun θ => pw a (cos θ ^ 2) * pw b (sin θ ^ 2) := by
    rw [← av_two, ← av_Pr (i := 0) (j := 1) (by simp) (by fun_prop), ← av_const (n := 2) (cavg _)]
    --> ⊢ av (Pr 0 1 fun v => pw a (v 0 ^ 2) * pw b (v 1 ^ 2)) = av fun x => …
    exact av_congr fun v hv => by rw [en, Fin.sum_univ_two] at hv; rw [key (by simp), hv]; /-> v : V 2;  hv : v 0 ^ 2 + v 1 ^ 2 = 1  ⊢ (pw (a + b) 1 * …) = cavg fun θ => pw a (cos θ ^ 2) * pw b (sin θ ^ 2) -/ simp
  rw [Y, key h, this]; /-> ⊢ pw γ (v i ^ 2 + v j ^ 2) * (pw a (v i ^ 2) * pw b (v j ^ 2) - pw (a + b) (v i ^ 2 + v j ^ 2) * cavg fun θ => pw a (cos θ ^ 2) * pw b (sin θ ^ 2)) = pw γ (v i ^ 2 + v j ^ 2) * (pw a (v i ^ 2) * pw b (v j ^ 2) - (cavg fun θ => pw a (cos θ ^ 2) * pw b (sin θ ^ 2)) * pw (a + b) (v i ^ 2 + v j ^ 2)) -/ ring

def mo (a b c p q : ℝ≥0) (i j k : Fin n) (v : V n) : ℝ :=
  pw a (v i ^ 2) * pw b (v j ^ 2) * pw c (v k ^ 2) * pw p (v i ^ 2 + v j ^ 2) * pw q (v i ^ 2 + v k ^ 2)
def F3 (a b c p q : ℝ≥0) : ℝ := av fun v => mo a b c p q (0 : Fin 3) 1 2 v
lemma mo_good (a b c p q) (i j k : Fin n) : Good (mo a b c p q i j k) := by unfold mo; /-> ⊢ Good fun v => pw a (v i ^ 2) * pw b (v j ^ 2) * pw c (v k ^ 2) * pw p (v i ^ 2 + v j ^ 2) * pw q (v i ^ 2 + v k ^ 2) -/ good
@[fun_prop] lemma mo_cont (a b c p q) (i j k : Fin n) : Continuous (mo a b c p q i j k) := (mo_good ..).1

lemma Ex_mo {i j k : Fin n} (h1 : i ≠ j) (h2 : i ≠ k) (h3 : j ≠ k) (a b c p q : ℝ≥0) :
    Ex (mo a b c p q i j k) = F3 a b c p q * rf (3 / 2) (a + b + c + p + q) := by
  have he : Function.Injective ![i, j, k] := fun x y => by
    --> x y : Fin (Nat.succ 0).succ.succ  ⊢ ![i, j, k] x = ![i, j, k] y → x = y
    fin_cases x <;> fin_cases y <;> simp [h1, h1.symm, h2, h2.symm, h3, h3.symm]
  refine (Ex_comp he (f := mo a b c p q 0 1 2) (by fun_prop)).trans ?_
  --> ⊢ Ex (mo a b c p q 0 1 2) = F3 a b c p q * rf (3 / 2) (↑a + ↑b + ↑c + ↑p + ↑q)
  exact (((((Hom.one a (0 : Fin 3)).mul (Hom.one b 1)).mul (Hom.one c 2)).mul (Hom.two p 0 1)).mul (Hom.two q 0 2)).integral (by positivity)

lemma F3_swap (a b c p q) : F3 a b c p q = F3 a c b q p := by
  unfold F3; rw [← av_perm (Equiv.swap 1 2)]; congr 1; ext v; simp [mo, Equiv.swap_apply_def]; /-> v : V 3  ⊢ pw a (v 0 ^ 2) * pw b (v 2 ^ 2) * pw c (v 1 ^ 2) * pw p (v 0 ^ 2 + v 2 ^ 2) * pw q (v 0 ^ 2 + v 1 ^ 2) = pw a (v 0 ^ 2) * pw c (v 1 ^ 2) * pw b (v 2 ^ 2) * pw q (v 0 ^ 2 + v 1 ^ 2) * pw p (v 0 ^ 2 + v 2 ^ 2) -/ ring

lemma F3_p (a b c p q) : F3 a b c (p + 1) q = F3 a b c p q - F3 a b (c + 1) p q := by
  unfold F3; av_join; refine av_congr fun v hv => ?_
  --> v : V 3;  hv : en v = 1
  --> ⊢ mo a b c (p + 1) q 0 1 2 v = mo a b c p q 0 1 2 v - mo a b (c + 1) p q 0 1 2 v
  rw [en, Fin.sum_univ_three] at hv
  --> hv : v 0 ^ 2 + v 1 ^ 2 + v 2 ^ 2 = 1
  have := congrArg (mo a b c p q 0 1 2 v * ·) hv
  --> this : mo a b c p q 0 1 2 v * (v 0 ^ 2 + v 1 ^ 2 + v 2 ^ 2) = mo a b c p q 0 1 2 v * 1
  simp (disch := positivity) only [mo, pw_add, pw_one] at *; linarith

lemma F3_a (a b c p q) : F3 (a + 1) b c p q = F3 a b c (p + 1) q - F3 a (b + 1) c p q := by
  unfold F3; av_join; refine av_congr fun v hv => ?_
  --> v : V 3;  hv : en v = 1
  --> ⊢ mo (a + 1) b c p q 0 1 2 v = mo a b c (p + 1) q 0 1 2 v - mo a (b + 1) c p q 0 1 2 v
  simp (disch := positivity) only [mo, pw_add, pw_one]; /-> ⊢ pw a (v 0 ^ 2) * v 0 ^ 2 * pw b (v 1 ^ 2) * pw c (v 2 ^ 2) * pw p (v 0 ^ 2 + v 1 ^ 2) * pw q (v 0 ^ 2 + v 2 ^ 2) = pw a (v 0 ^ 2) * pw b (v 1 ^ 2) * pw c (v 2 ^ 2) * (pw p (v 0 ^ 2 + v 1 ^ 2) * (v 0 ^ 2 + v 1 ^ 2)) * pw q (v 0 ^ 2 + v 2 ^ 2) - pw a (v 0 ^ 2) * (pw b (v 1 ^ 2) * v 1 ^ 2) * pw c (v 2 ^ 2) * pw p (v 0 ^ 2 + v 1 ^ 2) * pw q (v 0 ^ 2 + v 2 ^ 2) -/ ring

lemma stein {u u' : ℝ → ℝ} (h : ∀ t, HasDerivAt u (u' t) t) (hu : Good fun v : V 1 => u (v 0))
    (hu' : Good fun v : V 1 => u' (v 0)) : ∫ t, (u' t - 2 * t * u t) ∂g1 = 0 := by
  have int (f : ℝ → ℝ) (hf : Good fun v : V 1 => f (v 0)) : Integrable fun t => (√π)⁻¹ * exp (-t ^ 2) * f t := by
    have h1 : Integrable f g1 := ((measurePreserving_funUnique g1 (Fin 1)).integrable_comp_emb
      (MeasurableEquiv.measurableEmbedding _)).1 hf.int
    rw [g1, gaussianReal_of_var_ne_zero _ (by norm_num), integrable_withDensity_iff (measurable_gaussianPDF _ _)
      (ae_of_all _ fun _ => gaussianPDF_lt_top)] at h1
    --> h1 : Integrable (fun x => f x * (gaussianPDF 0 (1 / 2) x).toReal) ℙ
    refine h1.congr (ae_of_all _ fun t => ?_)
    --> t : ℝ
    --> ⊢ (fun x => f x * (gaussianPDF 0 (1 / 2) x).toReal) t = (fun t => (√π)⁻¹ * rexp (-t ^ 2) * f t) t
    simp only [toReal_gaussianPDF, gaussianPDFReal]; push_cast; rw [mul_comm]; /-> ⊢ (√(2 * π * (1 / 2)))⁻¹ * rexp (-(t - 0) ^ 2 / (2 * (1 / 2))) * f t = (√π)⁻¹ * rexp (-t ^ 2) * f t -/ congr 3 <;> ring_nf
  rw [g1_integral]
  --> ⊢ ∫ (t : ℝ), (√π)⁻¹ * rexp (-t ^ 2) * (u' t - 2 * t * u t) = 0
  refine integral_eq_zero_of_hasDerivAt_of_integrable (fun t => ?_) (int _ (by good)) (int u hu)
  --> t : ℝ
  --> ⊢ HasDerivAt (fun t => (√π)⁻¹ * rexp (-t ^ 2) * u t) ((√π)⁻¹ * rexp (-t ^ 2) * (u' t - 2 * t * u t)) t
  refine (((hasDerivAt_pow 2 t).fun_neg.exp.const_mul (√π)⁻¹).fun_mul (h t)).congr_deriv ?_
  --> ⊢ (√π)⁻¹ * (rexp (-t ^ 2) * -(↑2 * t ^ (2 - 1))) * u t + (√π)⁻¹ * rexp (-t ^ 2) * u' t = (√π)⁻¹ * rexp (-t ^ 2) * (u' t - 2 * t * u t)
  simp; /-> ⊢ -((√π)⁻¹ * (rexp (-t ^ 2) * (2 * t)) * u t) + (√π)⁻¹ * rexp (-t ^ 2) * u' t = … -/ ring

lemma hasDerivAt_odd (b : ℝ≥0) (t : ℝ) : HasDerivAt (fun t => t * pw b (t ^ 2)) ((2 * b + 1) * pw b (t ^ 2)) t := by
  by_cases hb : b = 0
  --> hb : b = 0
  · simpa [hb] using hasDerivAt_id' t
  --> hb : ¬b = 0
  by_cases ht : t = 0
  --> ht : t = 0
  · have h0 : pw b 0 = 0 := zero_rpow (by simpa)
    subst ht
    --> ⊢ HasDerivAt (fun t => t * pw b (t ^ 2)) ((2 * ↑b + 1) * pw b (0 ^ 2)) 0
    rw [hasDerivAt_iff_tendsto_slope_zero]
    --> ⊢ Filter.Tendsto (fun t => t⁻¹ • ((0 + t) * pw b ((0 + t) ^ 2) - 0 * pw b (0 ^ 2))) (nhdsWithin 0 {0}ᶜ) (nhds ((2 * ↑b + 1) * pw b (0 ^ 2)))
    refine (((by fun_prop : Continuous fun t => pw b (t ^ 2)).tendsto' 0 _ (by simp [h0])).mono_left nhdsWithin_le_nhds).congr' ?_
    --> ⊢ (fun t => pw b (t ^ 2)) =ᶠ[nhdsWithin 0 {0}ᶜ] fun t => t⁻¹ • ((0 + t) * pw b ((0 + t) ^ 2) - 0 * pw b (0 ^ 2))
    filter_upwards [self_mem_nhdsWithin] with x (hx : x ≠ 0); /-> x : ℝ;  hx : x ≠ 0  ⊢ pw b (x ^ 2) = x⁻¹ • ((0 + x) * pw b ((0 + x) ^ 2) - 0 * pw b (0 ^ 2)) -/ simp [hx]
  --> ht : ¬t = 0
  · refine ((hasDerivAt_id' t).fun_mul ((hasDerivAt_pow 2 t).rpow_const (p := b) (Or.inl (by simpa)))).congr_deriv ?_
    --> ⊢ 1 * (t ^ 2) ^ ↑b + t * (↑2 * t ^ (2 - 1) * ↑b * (t ^ 2) ^ (↑b - 1)) = (2 * ↑b + 1) * pw b (t ^ 2)
    rw [rpow_sub_one (by simpa), pw]; simp; field_simp; /-> ⊢ 1 + 2 * ↑b = 2 * ↑b + 1 -/ ring

lemma F3_parts (a b c p q : ℝ≥0) : (b + 1 / 2) * F3 a b c (p + 1) q + (p + 1) * F3 a (b + 1) c p q =
    (a + b + c + p + q + 5 / 2) * F3 a (b + 1) c (p + 1) q := by
  have hm := @mo_good 3
  --> hm : ∀ (a b c p q : ℝ≥0) (i j k : Fin 3), Good (mo a b c p q i j k)
  have h : Ex (fun v : V 3 => (2 * b + 1) * mo a b c (p + 1) q 1 0 2 v + 2 * (p + 1) * mo a (b + 1) c p q 1 0 2 v
      - 2 * mo a (b + 1) c (p + 1) q 1 0 2 v) = 0 := by
    have zero (f : V 3 → ℝ) (hf : Good f) (h : ∀ z : V 2, ∫ t, f ![t, z 0, z 1] ∂g1 = 0) : Ex f = 0 := by
      have mp := (measurePreserving_piFinSuccAbove (fun _ : Fin 3 => g1) 0).symm
      --> mp : MeasurePreserving (⇑(MeasurableEquiv.piFinSuccAbove (fun x => ℝ) 0).symm) (g1.prod (Measure.pi fun j => g1)) (Measure.pi fun x => g1)
      rw [Ex, ← mp.integral_comp', integral_prod_symm _ (by exact mp.integrable_comp_of_integrable hf.int)]
      --> ⊢ (∫ (y : Fin 2 → ℝ), ∫ (x : ℝ), f ((MeasurableEquiv.piFinSuccAbove (fun x => ℝ) 0).symm (x, y)) ∂g1 ∂Measure.pi fun j => g1) = 0
      refine integral_eq_zero_of_ae (ae_of_all _ fun z => Eq.trans ?_ (h z))
      --> z : Fin 2 → ℝ  ⊢ (fun y => …) z = ∫ (t : ℝ), f ![t, z 0, z 1] ∂g1
      simp only; congr! 3 with t; ext i; /-> t : ℝ;  i : Fin (2 + 1)  ⊢ (MeasurableEquiv.piFinSuccAbove (fun x => ℝ) 0).symm (t, z) i = ![t, z 0, z 1] i -/ fin_cases i <;> rfl
    refine zero _ (by good) fun z => ?_
    --> z : V 2
    --> ⊢ ∫ (t : ℝ), (2 * ↑b + 1) * mo a b c (p + 1) q 1 0 2 ![t, z 0, z 1] + 2 * (↑p + 1) * mo a (b + 1) c p q 1 0 2 ![t, z 0, z 1] - 2 * mo a (b + 1) c (p + 1) q 1 0 2 ![t, z 0, z 1] ∂g1 = 0
    have := stein (u := fun t => t * pw b (t ^ 2) * pw (p + 1) (z 0 ^ 2 + t ^ 2))
      (u' := fun t => (2 * b + 1) * pw b (t ^ 2) * pw (p + 1) (z 0 ^ 2 + t ^ 2) + 2 * (p + 1) * t ^ 2 * pw b (t ^ 2) * pw p (z 0 ^ 2 + t ^ 2))
      (fun t => ((hasDerivAt_odd b t).fun_mul (((hasDerivAt_pow 2 t).const_add (z 0 ^ 2)).rpow_const (p := p + 1) (Or.inr (by simp)))).congr_deriv
        (by simp [pw]; ring)) (by good) (by good)
    --> this : ∫ (t : ℝ), (2 * ↑b + 1) * pw b (t ^ 2) * pw (p + 1) (z 0 ^ 2 + t ^ 2) + 2 * (↑p + 1) * t ^ 2 * pw b (t ^ 2) * pw p (z 0 ^ 2 + t ^ 2) - 2 * t * (t * pw b (t ^ 2) * pw (p + 1) (z 0 ^ 2 + t ^ 2)) ∂g1 = 0
    rw [← mul_zero (pw a (z 0 ^ 2) * pw c (z 1 ^ 2) * pw q (z 0 ^ 2 + z 1 ^ 2))]
    --> ⊢ … = pw a (z 0 ^ 2) * pw c (z 1 ^ 2) * pw q (z 0 ^ 2 + z 1 ^ 2) * 0
    conv_rhs => rw [← this, ← integral_const_mul]
    --> ⊢ … = ∫ (a_1 : ℝ), … * ((2 * ↑b + 1) * pw b (a_1 ^ 2) * pw (p + 1) (z 0 ^ 2 + a_1 ^ 2) + 2 * (↑p + 1) * a_1 ^ 2 * pw b (a_1 ^ 2) * pw p (z 0 ^ 2 + a_1 ^ 2) - 2 * a_1 * (a_1 * pw b (a_1 ^ 2) * pw (p + 1) (z 0 ^ 2 + a_1 ^ 2))) ∂g1
    congr 1; ext t
    --> t : ℝ
    --> ⊢ … = … * ((2 * ↑b + 1) * pw b (t ^ 2) * pw (p + 1) (z 0 ^ 2 + t ^ 2) + 2 * (↑p + 1) * t ^ 2 * pw b (t ^ 2) * pw p (z 0 ^ 2 + t ^ 2) - 2 * t * (t * pw b (t ^ 2) * pw (p + 1) (z 0 ^ 2 + t ^ 2)))
    simp (disch := positivity) only [mo, pw_add, pw_one, Matrix.cons_val]; ring
  rw [Ex_sub (by good) (by good), Ex_add (by good) (by good)] at h
  --> h : (((Ex fun v => …) + Ex fun v => …) - Ex fun v => …) = 0
  simp only [Ex_mul, Ex_mo (i := (1 : Fin 3)) (j := 0) (k := 2) (by decide) (by decide) (by decide)] at h
  --> h : (2 * ↑b + 1) * (F3 a b c (p + 1) q * rf (3 / 2) (↑a + ↑b + ↑c + ↑(p + 1) + ↑q)) + 2 * (↑p + 1) * (F3 a (b + 1) c p q * rf (3 / 2) (↑a + ↑(b + 1) + ↑c + ↑p + ↑q)) - 2 * (F3 a (b + 1) c (p + 1) q * rf (3 / 2) (↑a + ↑(b + 1) + ↑c + ↑(p + 1) + ↑q)) = 0
  push_cast at h
  --> h : (2 * ↑b + 1) * (F3 a b c (p + 1) q * rf (3 / 2) (↑a + ↑b + ↑c + (↑p + 1) + ↑q)) + 2 * (↑p + 1) * (F3 a (b + 1) c p q * rf (3 / 2) (↑a + (↑b + 1) + ↑c + ↑p + ↑q)) - 2 * (F3 a (b + 1) c (p + 1) q * rf (3 / 2) (↑a + (↑b + 1) + ↑c + (↑p + 1) + ↑q)) = 0
  rw [show (a + (b + 1) + c + (p + 1) + q : ℝ) = a + b + c + (p + 1) + q + 1 by ring, rf_succ (by norm_num) (by positivity),
    show (a + (b + 1) + c + p + q : ℝ) = a + b + c + (p + 1) + q by ring] at h
  --> h : … + 2 * (↑p + 1) * (F3 a (b + 1) c p q * rf (3 / 2) (↑a + ↑b + ↑c + (↑p + 1) + ↑q)) - 2 * (F3 a (b + 1) c (p + 1) q * (rf (3 / 2) (↑a + ↑b + ↑c + (↑p + 1) + ↑q) * (3 / 2 + (↑a + ↑b + ↑c + (↑p + 1) + ↑q)))) = 0
  refine mul_right_cancel₀ (rf_pos (a := 3 / 2) (d := a + b + c + (p + 1) + q) (by norm_num) (by positivity)).ne' ?_
  --> ⊢ ((↑b + 1 / 2) * F3 a b c (p + 1) q + (↑p + 1) * F3 a (b + 1) c p q) * rf (3 / 2) (↑a + ↑b + ↑c + (↑p + 1) + ↑q) = … * rf (3 / 2) (↑a + ↑b + ↑c + (↑p + 1) + ↑q)
  linarith

lemma F3_b (a b c p q : ℝ≥0) : (a + b + q + 1) * F3 a (b + 1) c p q = (b - c : ℝ) * F3 a b c p q + (a + c + p + 1) * F3 a b (c + 1) p q := by
  have h1 := F3_parts a b c p q
  --> h1 : (↑b + 1 / 2) * F3 a b c (p + 1) q + (↑p + 1) * F3 a (b + 1) c p q = (↑a + ↑b + ↑c + ↑p + ↑q + 5 / 2) * F3 a (b + 1) c (p + 1) q
  have h2 := F3_parts a c b q p
  --> h2 : (↑c + 1 / 2) * F3 a c b (q + 1) p + (↑q + 1) * F3 a (c + 1) b q p = (↑a + ↑c + ↑b + ↑q + ↑p + 5 / 2) * F3 a (c + 1) b (q + 1) p
  simp only [F3_p] at h1 h2; simp only [F3_swap _ _ _ q p] at h2
  --> h1 : (↑b + 1 / 2) * (F3 a b c p q - F3 a b (c + 1) p q) + (↑p + 1) * F3 a (b + 1) c p q = (↑a + ↑b + ↑c + ↑p + ↑q + 5 / 2) * (F3 a (b + 1) c p q - F3 a (b + 1) (c + 1) p q)
  --> h2 : (↑c + 1 / 2) * (F3 a b c p q - F3 a (b + 1) c p q) + (↑q + 1) * F3 a b (c + 1) p q = (↑a + ↑c + ↑b + ↑q + ↑p + 5 / 2) * (F3 a b (c + 1) p q - F3 a (b + 1) (c + 1) p q)
  linarith

lemma F3_c (a b c p q : ℝ≥0) : (c + 1 / 2) * (a + q + c + 1) * F3 a b c (p + 1) q =
    (a + b + c + p + q + 5 / 2) * (a + c + p + 2) * F3 a b (c + 1) (p + 1) q - (a + b + p + 1) * (p + 1) * F3 a b (c + 1) p q := by
  have h1 := F3_parts a b c p q
  --> h1 : (↑b + 1 / 2) * F3 a b c (p + 1) q + (↑p + 1) * F3 a (b + 1) c p q = (↑a + ↑b + ↑c + ↑p + ↑q + 5 / 2) * F3 a (b + 1) c (p + 1) q
  simp only [F3_p] at *
  --> h1 : (↑b + 1 / 2) * (F3 a b c p q - F3 a b (c + 1) p q) + (↑p + 1) * F3 a (b + 1) c p q = (↑a + ↑b + ↑c + ↑p + ↑q + 5 / 2) * (F3 a (b + 1) c p q - F3 a (b + 1) (c + 1) p q)
  --> ⊢ (↑c + 1 / 2) * (↑a + ↑q + ↑c + 1) * (F3 a b c p q - F3 a b (c + 1) p q) = … * (F3 a b (c + 1) p q - F3 a b (c + 1 + 1) p q) - …
  linear_combination (a + b + q + 1 : ℝ) * h1 + (a + b + c + q + 3 / 2 : ℝ) * F3_b a b c p q
    - (a + b + c + p + q + 5 / 2 : ℝ) * (by simpa using F3_b a b (c + 1) p q :
      (a + b + q + 1) * F3 a (b + 1) (c + 1) p q = (b - (c + 1) : ℝ) * F3 a b (c + 1) p q + (a + (c + 1) + p + 1) * F3 a b (c + 1 + 1) p q)

lemma F3_zero (a b c p : ℝ≥0) : F3 a b c p 0 = B2 a b * rf 1 (a + b + p) * (Gamma (1 / 2 + c) / Gamma (3 / 2 + (a + b + c + p))) / 2 := by
  have h := Ex_mo (i := (0 : Fin 3)) (j := 1) (k := 2) (by decide) (by decide) (by decide) a b c p 0
  --> h : Ex (mo a b c p 0 0 1 2) = F3 a b c p 0 * rf (3 / 2) (↑a + ↑b + ↑c + ↑p + ↑0)
  rw [show mo a b c p 0 (0 : Fin 3) 1 2 = fun v => pw c (v 2 ^ 2) * (pw a (v 0 ^ 2) * pw b (v 1 ^ 2) * pw p (v 0 ^ 2 + v 1 ^ 2)) by
    ext v; simp [mo]; ring, Ex_pw_mul (I := {0, 1}) (by decide) c (fun v w h => by simp [h 0, h 1]) (by fun_prop), Ex_two (by decide)] at h
  --> h : rf (1 / 2) ↑c * (B2 a b * rf 1 (↑a + ↑b + ↑p)) = F3 a b c p 0 * rf (3 / 2) (↑a + ↑b + ↑c + ↑p + ↑0)
  rw [eq_div_of_mul_eq (rf_pos (by norm_num) (by positivity)).ne' h.symm]
  --> ⊢ rf (1 / 2) ↑c * (B2 a b * rf 1 (↑a + ↑b + ↑p)) / rf (3 / 2) (↑a + ↑b + ↑c + ↑p + ↑0) = …
  have : Gamma (3 / 2) = 1 / 2 * Gamma (1 / 2) := by rw [← Gamma_add_one] <;> norm_num
  rw [rf, rf.eq_1 (3 / 2), this, NNReal.coe_zero, add_zero]; /-> ⊢ Gamma (1 / 2 + ↑c) / Gamma (1 / 2) * (B2 a b * rf 1 (↑a + ↑b + ↑p)) / (Gamma (3 / 2 + (↑a + ↑b + ↑c + ↑p)) / (1 / 2 * Gamma (1 / 2))) = … -/ field_simp

lemma F3_ratio (a b c p : ℝ≥0) : F3 a (b + 1) c p 0 =
    (b + 1 / 2) * (a + b + p + 1) / ((a + b + 1) * (a + b + c + p + 3 / 2)) * F3 a b c p 0 := by
  simp only [F3_zero, B2]; push_cast
  --> ⊢ rf (1 / 2) ↑a * rf (1 / 2) (↑b + 1) * (rf 1 (↑a + (↑b + 1)))⁻¹ * rf 1 (↑a + (↑b + 1) + ↑p) * (Gamma (1 / 2 + ↑c) / Gamma (3 / 2 + (↑a + (↑b + 1) + ↑c + ↑p))) / 2 = … * (rf (1 / 2) ↑a * rf (1 / 2) ↑b * (rf 1 (↑a + ↑b))⁻¹ * rf 1 (↑a + ↑b + ↑p) * (Gamma (1 / 2 + ↑c) / Gamma (3 / 2 + (↑a + ↑b + ↑c + ↑p))) / 2)
  rw [show (3 / 2 + (a + (b + 1) + c + p) : ℝ) = 3 / 2 + (a + b + c + p) + 1 by ring, Gamma_add_one (by positivity),
    show (a + (b + 1) + p : ℝ) = a + b + p + 1 by ring, ← add_assoc (a : ℝ) b 1]
  --> ⊢ rf (1 / 2) ↑a * rf (1 / 2) (↑b + 1) * (rf 1 (↑a + ↑b + 1))⁻¹ * rf 1 (↑a + ↑b + ↑p + 1) * (Gamma (1 / 2 + ↑c) / ((3 / 2 + (↑a + ↑b + ↑c + ↑p)) * Gamma (3 / 2 + (↑a + ↑b + ↑c + ↑p)))) / 2 = …
  simp (disch := positivity) only [rf_succ]
  --> ⊢ rf (1 / 2) ↑a * (rf (1 / 2) ↑b * (1 / 2 + ↑b)) * (rf 1 (↑a + ↑b) * (1 + (↑a + ↑b)))⁻¹ * (rf 1 (↑a + ↑b + ↑p) * (1 + (↑a + ↑b + ↑p))) * … / 2 = …
  have := rf_pos (a := 1) (d := a + b) one_pos (by positivity)
  --> this : 0 < rf 1 (↑a + ↑b)
  field_simp; /-> ⊢ rf (1 / 2) ↑a * rf (1 / 2) ↑b * (1 + 2 * ↑b) * rf 1 (↑a + ↑b + ↑p) * (1 + (↑a + ↑b + ↑p)) * (↑a + ↑b + 1) * (2 * (↑a + ↑b + ↑c + ↑p) + 3) = rf (1 / 2) ↑a * rf (1 / 2) ↑b * (1 + (↑a + ↑b)) * rf 1 (↑a + ↑b + ↑p) * (3 + 2 * (↑a + ↑b + ↑c + ↑p)) * (2 * ↑b + 1) * (↑a + ↑b + ↑p + 1) -/ ring

lemma mo_bound (a b c p q) {v : V 3} (hv : en v = 1) : 0 ≤ mo a b c p q 0 1 2 v ∧ mo a b c p q 0 1 2 v ≤ 1 := by
  rw [en, Fin.sum_univ_three] at hv
  --> hv : v 0 ^ 2 + v 1 ^ 2 + v 2 ^ 2 = 1
  have h (a) {x : ℝ} (h0 : 0 ≤ x) (h1 : x ≤ 1) : pw a x ∈ unitInterval := ⟨pw_nonneg a h0, rpow_le_one h0 h1 a.2⟩
  have m := @unitInterval.mul_mem
  --> m : ∀ {x y : ℝ}, x ∈ unitInterval → y ∈ unitInterval → x * y ∈ unitInterval
  refine m (m (m (m (h a ?_ ?_) (h b ?_ ?_)) (h c ?_ ?_)) (h p ?_ ?_)) (h q ?_ ?_) <;>
    linarith [sq_nonneg (v 0), sq_nonneg (v 1), sq_nonneg (v 2)]

lemma F3_bound (a b c p q) : |F3 a b c p q| ≤ 1 := by
  simpa [F3] using av_near (mo_cont a b c p q (0 : Fin 3) 1 2) (continuous_const (y := 0)) (ε := 1) fun v hv => by
    --> v : V 3;  hv : en v = 1  ⊢ |mo a b c p q 0 1 2 v - 0| ≤ 1
    rw [sub_zero, abs_of_nonneg (mo_bound a b c p q hv).1]; /-> ⊢ mo a b c p q 0 1 2 v ≤ 1 -/ exact (mo_bound a b c p q hv).2

def bc (q : ℝ) (k : ℕ) : ℝ := ∏ i ∈ range k, (i - q) / (i + 1)

lemma binomial_tail {q : ℝ≥0} (hq : (q : ℝ) ≤ 2) {y : ℝ} (h0 : 0 ≤ y) (h1 : y ≤ 1) (K : ℕ) :
    |pw q (1 - y) - ∑ k ∈ range K, bc q k * y ^ k| * (1 - y) ≤ 2 * y ^ K := by
  rcases h1.eq_or_lt with rfl | h1
  --> h0 : 0 ≤ 1;  h1 : 1 ≤ 1  ⊢ |pw q (1 - 1) - ∑ k ∈ range K, bc (↑q) k * 1 ^ k| * (1 - 1) ≤ 2 * 1 ^ K
  · simp
  --> h1 : y < 1
  have hq0 := q.coe_nonneg
  --> hq0 : 0 ≤ ↑q
  have hb (k) : |bc q k| ≤ 2 := by
    rcases k with _ | k
    --> ⊢ |bc (↑q) 0| ≤ 2
    · simp [bc]
    --> ⊢ |bc (↑q) (k + 1)| ≤ 2
    rw [bc, prod_range_succ', abs_mul, abs_prod]
    --> ⊢ (∏ x ∈ range k, |(↑(x + 1) - ↑q) / (↑(x + 1) + 1)|) * |(↑0 - ↑q) / (↑0 + 1)| ≤ 2
    refine (mul_le_of_le_one_left (abs_nonneg _) (prod_le_one (fun _ _ => abs_nonneg _) fun i _ => ?_)).trans (by simpa using hq)
    --> i : ℕ;  x✝ : i ∈ range k  ⊢ |(↑(i + 1) - ↑q) / (↑(i + 1) + 1)| ≤ 1
    have := i.cast_nonneg (α := ℝ)
    --> this : 0 ≤ ↑i
    rw [abs_div]; /-> ⊢ |↑(i + 1) - ↑q| / |↑(i + 1) + 1| ≤ 1 -/ refine div_le_one_of_le₀ (abs_le_abs ?_ ?_) (abs_nonneg _) <;> push_cast <;> linarith
  have hc (k) : Ring.choose (q : ℝ) k * (-1) ^ k = bc q k := by
    induction k with
    --> ⊢ Ring.choose (↑q) 0 * (-1) ^ 0 = bc (↑q) 0
    | zero => simp [bc]
    | succ k ih =>
      --> ih : Ring.choose (↑q) k * (-1) ^ k = bc (↑q) k
      --> ⊢ Ring.choose (↑q) (k + 1) * (-1) ^ (k + 1) = bc (↑q) (k + 1)
      have := Ring.choose_smul_choose (q : ℝ) (Nat.le_succ k)
      --> this : k.succ.choose k • Ring.choose (↑q) k.succ = Ring.choose (↑q) k * Ring.choose (↑q - ↑k) (k.succ - k)
      simp at this
      --> this : (↑k + 1) * Ring.choose (↑q) (k + 1) = Ring.choose (↑q) k * (↑q - ↑k)
      rw [bc, prod_range_succ, ← bc, ← ih]; field_simp; /-> ⊢ Ring.choose (↑q) (k + 1) * (-1) ^ (k + 1) * (↑k + 1) = Ring.choose (↑q) k * (-1) ^ k * (↑k - ↑q) -/ linear_combination (-1) ^ (k + 1) * this
  have hs : HasSum (fun k => bc q k * y ^ k) (pw q (1 - y)) := by
    have := (Real.one_add_rpow_hasFPowerSeriesOnBall_zero (a := q)).hasSum (y := -y) (by
      --> ⊢ -y ∈ Metric.eball 0 1
      rw [← ENNReal.ofReal_one, Metric.eball_ofReal]; /-> ⊢ -y ∈ Metric.ball 0 1 -/ simpa [abs_of_nonneg h0])
    --> this : HasSum (fun n => (binomialSeries ℝ (↑q) n) fun x => -y) ((1 + (0 + -y)) ^ ↑q)
    simp only [binomialSeries, FormalMultilinearSeries.ofScalars_apply_eq, zero_add] at this
    --> this : HasSum (fun n => Ring.choose (↑q) n • (-y) ^ n) ((1 + -y) ^ ↑q)
    refine this.congr_fun fun k => ?_
    --> k : ℕ  ⊢ bc (↑q) k * y ^ k = Ring.choose (↑q) k • (-y) ^ k
    rw [← hc, neg_pow y, smul_eq_mul]; /-> ⊢ Ring.choose (↑q) k * (-1) ^ k * y ^ k = Ring.choose (↑q) k * ((-1) ^ k * y ^ k) -/ ring
  have := ((hasSum_nat_add_iff' K).2 hs).norm_le_of_bounded ((hasSum_geometric_of_lt_one h0 h1).mul_left (2 * y ^ K)) fun k => by
    --> k : ℕ  ⊢ ‖bc (↑q) (k + K) * y ^ (k + K)‖ ≤ 2 * y ^ K * y ^ k
    rw [norm_eq_abs, abs_mul, abs_of_nonneg (pow_nonneg h0 _), mul_assoc, ← pow_add, add_comm K]; gcongr; /-> ⊢ |bc (↑q) (k + K)| ≤ 2 -/ exact hb _
  --> this : ‖pw q (1 - y) - ∑ i ∈ range K, bc (↑q) i * y ^ i‖ ≤ 2 * y ^ K * (1 - y)⁻¹
  rwa [← le_div_iff₀ (by linarith)]

lemma F3_series (a b c p : ℝ≥0) {q : ℝ≥0} (hq : (q : ℝ) ≤ 2) (m : ℕ) :
    |F3 a b (c + m + 1) p q - ∑ k ∈ range (8 * m), bc q k * F3 a (b + k) (c + m + 1) p 0| ≤ 2 * (1 / 16) ^ m := by
  unfold F3; simp only [← av_mul]; rw [← av_sum _ fun _ => by fun_prop]
  --> ⊢ |(av fun v => mo a b (c + ↑m + 1) p q 0 1 2 v) - av fun v => ∑ i ∈ range (8 * m), bc (↑q) i * mo a (b + ↑i) (c + ↑m + 1) p 0 0 1 2 v| ≤ 2 * (1 / 16) ^ m
  refine av_near (by fun_prop) (by fun_prop) fun v hv => ?_
  --> v : V 3;  hv : en v = 1  ⊢ |mo a b (c + ↑m + 1) p q 0 1 2 v - …| ≤ 2 * (1 / 16) ^ m
  obtain ⟨m0, m1⟩ := mo_bound a b c p 0 hv
  --> m0 : 0 ≤ mo a b c p 0 0 1 2 v;  m1 : mo a b c p 0 0 1 2 v ≤ 1
  rw [en, Fin.sum_univ_three] at hv
  --> hv : v 0 ^ 2 + v 1 ^ 2 + v 2 ^ 2 = 1
  have hz : v 2 ^ 2 ≤ 1 - v 1 ^ 2 := by linarith [sq_nonneg (v 0)]
  have hy : v 1 ^ 2 ≤ 1 := by linarith [sq_nonneg (v 2)]
  have pn (k : ℕ) (x) : pw k x = x ^ k := by simp [pw]
  have e : mo a b (c + m + 1) p q 0 1 2 v - ∑ k ∈ range (8 * m), bc q k * mo a (b + k) (c + m + 1) p 0 0 1 2 v =
      mo a b c p 0 0 1 2 v * (v 2 ^ 2) ^ m * ((pw q (1 - v 1 ^ 2) - ∑ k ∈ range (8 * m), bc q k * (v 1 ^ 2) ^ k) * v 2 ^ 2) := by
    rw [sub_mul, mul_sub, sum_mul, mul_sum, show 1 - v 1 ^ 2 = v 0 ^ 2 + v 2 ^ 2 by linarith]
    --> ⊢ … = … * (pw q (v 0 ^ 2 + v 2 ^ 2) * v 2 ^ 2) - ∑ i ∈ range (8 * m), mo a b c p 0 0 1 2 v * (v 2 ^ 2) ^ m * (bc (↑q) i * (v 1 ^ 2) ^ i * v 2 ^ 2)
    simp (disch := positivity) only [mo, pw_add, pw_one, pn, pw_zero]
    congr 1
    --> ⊢ pw a (v 0 ^ 2) * pw b (v 1 ^ 2) * (pw c (v 2 ^ 2) * (v 2 ^ 2) ^ m * v 2 ^ 2) * pw p (v 0 ^ 2 + v 1 ^ 2) * pw q (v 0 ^ 2 + v 2 ^ 2) = pw a (v 0 ^ 2) * pw b (v 1 ^ 2) * pw c (v 2 ^ 2) * pw p (v 0 ^ 2 + v 1 ^ 2) * 1 * (v 2 ^ 2) ^ m * …
    · ring
    --> ⊢ ∑ x ∈ range (8 * m), bc (↑q) x * (pw a (v 0 ^ 2) * (pw b (v 1 ^ 2) * (v 1 ^ 2) ^ x) * (pw c (v 2 ^ 2) * (v 2 ^ 2) ^ m * v 2 ^ 2) * pw p (v 0 ^ 2 + v 1 ^ 2) * 1) = ∑ x ∈ range (8 * m), pw a (v 0 ^ 2) * pw b (v 1 ^ 2) * pw c (v 2 ^ 2) * pw p (v 0 ^ 2 + v 1 ^ 2) * 1 * (v 2 ^ 2) ^ m * (bc (↑q) x * (v 1 ^ 2) ^ x * v 2 ^ 2)
    · exact sum_congr rfl fun k _ => by ring
  rw [e, abs_mul, abs_of_nonneg (by positivity), abs_mul, abs_sq]
  --> ⊢ mo a b c p 0 0 1 2 v * (v 2 ^ 2) ^ m * (|pw q (1 - v 1 ^ 2) - ∑ k ∈ range (8 * m), bc (↑q) k * (v 1 ^ 2) ^ k| * v 2 ^ 2) ≤ 2 * (1 / 16) ^ m
  have ht := binomial_tail hq (sq_nonneg (v 1)) hy (8 * m)
  --> ht : |pw q (1 - v 1 ^ 2) - ∑ k ∈ range (8 * m), bc (↑q) k * (v 1 ^ 2) ^ k| * (1 - v 1 ^ 2) ≤ 2 * (v 1 ^ 2) ^ (8 * m)
  have h16 : (1 - v 1 ^ 2) * (v 1 ^ 2) ^ 8 ≤ 1 / 16 := by
    have h0 := sq_nonneg (v 1)
    --> h0 : 0 ≤ v 1 ^ 2
    generalize v 1 ^ 2 = y at *
    --> y : ℝ;  hv : v 0 ^ 2 + y + v 2 ^ 2 = 1;  hz : v 2 ^ 2 ≤ 1 - y;  hy : y ≤ 1
    --> e : … = … * ((pw q (1 - y) - ∑ k ∈ range (8 * m), bc (↑q) k * y ^ k) * v 2 ^ 2)
    --> ht : |pw q (1 - y) - ∑ k ∈ range (8 * m), bc (↑q) k * y ^ k| * (1 - y) ≤ 2 * y ^ (8 * m);  h0 : 0 ≤ y
    --> ⊢ (1 - y) * y ^ 8 ≤ 1 / 16
    have : 0 ≤ y ^ 4 * (1 - y) ^ 2 * (1 + 2 * y + 3 * y ^ 2 + 4 * y ^ 3) := by positivity
    linarith [sq_nonneg (y ^ 4 - 1 / 2)]
  have h1y := sub_nonneg.2 hy
  --> h1y : 0 ≤ 1 - v 1 ^ 2
  calc _ ≤ 1 * (1 - v 1 ^ 2) ^ m * (2 * (v 1 ^ 2) ^ (8 * m)) := by
        refine mul_le_mul (by gcongr) (le_trans (by gcongr) ht) (by positivity) (by positivity)
    _ = 2 * ((1 - v 1 ^ 2) * (v 1 ^ 2) ^ 8) ^ m := by rw [mul_pow, pow_mul]; /-> ⊢ 1 * (1 - v 1 ^ 2) ^ m * (2 * ((v 1 ^ 2) ^ 8) ^ m) = 2 * ((1 - v 1 ^ 2) ^ m * ((v 1 ^ 2) ^ 8) ^ m) -/ ring
    _ ≤ _ := by gcongr

/-- The series of the lower incomplete Gamma function. -/
lemma gamma_series {s X : ℝ} (hs : 0 < s) (hX : 0 < X) (K J : ℕ) :
    |Gamma s - ∑ k ∈ range K, X ^ (s + k) * exp (-X) / ∏ i ∈ range (k + 1), (s + i)| ≤
      Gamma s * (∏ i ∈ range K, X / (s + i) + ∏ i ∈ range J, (s + i) / X) := by
  let G (s : ℝ) := ∫ x in Set.Ioc 0 X, exp (-x) * x ^ (s - 1)
  have int {s : ℝ} (hs : 0 < s) := (GammaIntegral_convergent hs).mono_set (Set.Ioc_subset_Ioi_self (a := X))
  --> int : ∀ {s : ℝ}, 0 < s → IntegrableOn (fun x => rexp (-x) * x ^ (s - 1)) (Set.Ioc 0 X) ℙ
  have int' {s : ℝ} (hs : 0 < s) := (GammaIntegral_convergent hs).mono_set (Set.Ioi_subset_Ioi hX.le)
  --> int' : ∀ {s : ℝ}, 0 < s → IntegrableOn (fun x => rexp (-x) * x ^ (s - 1)) (Set.Ioi X) ℙ
  have split {s : ℝ} (hs : 0 < s) : Gamma s = G s + ∫ x in Set.Ioi X, exp (-x) * x ^ (s - 1) := by
    rw [Gamma_eq_integral hs, ← setIntegral_union Set.Ioc_disjoint_Ioi_same measurableSet_Ioi (int hs) (int' hs), Set.Ioc_union_Ioi_eq_Ioi hX.le]
  have p1 (s) : 0 ≤ G s := setIntegral_nonneg measurableSet_Ioc fun x hx => by have := hx.1; /-> hs : 0 < s✝;  x : ℝ;  hx : x ∈ Set.Ioc 0 X;  this : 0 < x  ⊢ 0 ≤ rexp (-x) * x ^ (s - 1) -/ positivity
  have p2 (s : ℝ) : 0 ≤ ∫ x in Set.Ioi X, exp (-x) * x ^ (s - 1) :=
    setIntegral_nonneg measurableSet_Ioi fun x hx => by have := hX.trans hx; /-> hs : 0 < s✝;  x : ℝ;  hx : x ∈ Set.Ioi X;  this : 0 < x  ⊢ 0 ≤ rexp (-x) * x ^ (s - 1) -/ positivity
  have step {s : ℝ} (hs : 0 < s) : s * G s - G (s + 1) = X ^ s * exp (-X) := by
    have i1 := (int hs).const_mul s
    --> i1 : Integrable (fun x => s * (rexp (-x) * x ^ (s - 1))) (ℙ.restrict (Set.Ioc 0 X))
    have i2 := int (s := s + 1) (by positivity)
    --> i2 : IntegrableOn (fun x => rexp (-x) * x ^ (s + 1 - 1)) (Set.Ioc 0 X) ℙ
    simp only [G]; rw [← integral_const_mul, ← integral_sub i1 i2, ← intervalIntegral.integral_of_le hX.le,
      intervalIntegral.integral_eq_sub_of_hasDerivAt_of_le (f := fun x => x ^ s * exp (-x)) hX.le]
    --> ⊢ X ^ s * rexp (-X) - 0 ^ s * rexp (-0) = X ^ s * rexp (-X)
    · simp [hs.ne']
    --> ⊢ ContinuousOn (fun x => x ^ s * rexp (-x)) (Set.Icc 0 X)
    · exact ((continuous_rpow_const hs.le).mul (by fun_prop)).continuousOn
    --> ⊢ ∀ x ∈ Set.Ioo 0 X, HasDerivAt (fun x => x ^ s * rexp (-x)) (s * (rexp (-x) * x ^ (s - 1)) - rexp (-x) * x ^ (s + 1 - 1)) x
    · intro x hx
      --> x : ℝ;  hx : x ∈ Set.Ioo 0 X
      exact ((hasDerivAt_rpow_const (Or.inl hx.1.ne')).fun_mul (hasDerivAt_neg' x).exp).congr_deriv (by simp; /-> ⊢ s * x ^ (s - 1) * rexp (-x) + -(x ^ s * rexp (-x)) = s * (rexp (-x) * x ^ (s - 1)) - rexp (-x) * x ^ s -/ ring)
    --> ⊢ IntervalIntegrable (fun x => s * (rexp (-x) * x ^ (s - 1)) - rexp (-x) * x ^ (s + 1 - 1)) ℙ 0 X
    · exact (intervalIntegrable_iff_integrableOn_Ioc_of_le hX.le).2 (i1.sub i2)
  have ser (K : ℕ) : G s = ∑ k ∈ range K, X ^ (s + k) * exp (-X) / ∏ i ∈ range (k + 1), (s + i) + G (s + K) / ∏ i ∈ range K, (s + i) := by
    induction K with
    --> ⊢ G s = ∑ k ∈ range 0, … + G (s + ↑0) / ∏ i ∈ range 0, (s + ↑i)
    | zero => simp
    | succ K ih =>
      --> ih : G s = ∑ k ∈ range K, X ^ (s + ↑k) * rexp (-X) / ∏ i ∈ range (k + 1), (s + ↑i) + G (s + ↑K) / ∏ i ∈ range K, (s + ↑i)
      --> ⊢ G s = ∑ k ∈ range (K + 1), … + G (s + ↑(K + 1)) / ∏ i ∈ range (K + 1), (s + ↑i)
      rw [sum_range_succ, ih, ← step (s := s + K) (by positivity), prod_range_succ _ K, Nat.cast_succ, ← add_assoc s, add_assoc]
      --> ⊢ ∑ k ∈ range K, … + G (s + ↑K) / ∏ i ∈ range K, (s + ↑i) = ∑ x ∈ range K, X ^ (s + ↑x) * rexp (-X) / ∏ i ∈ range (x + 1), (s + ↑i) + (((s + ↑K) * G (s + ↑K) - G (s + ↑K + 1)) / ((∏ x ∈ range K, (s + ↑x)) * (s + ↑K)) + G (s + ↑K + 1) / ((∏ x ∈ range K, (s + ↑x)) * (s + ↑K)))
      congr 1; field_simp; /-> ⊢ (s + ↑K) * G (s + ↑K) = (s + ↑K) * G (s + ↑K) - G (s + ↑K + 1) + G (s + ↑K + 1) -/ ring
  have b1 : G (s + K) ≤ X ^ K * G s := by
    simp only [G]; rw [← integral_const_mul]
    --> ⊢ ∫ (x : ℝ) in Set.Ioc 0 X, rexp (-x) * x ^ (s + ↑K - 1) ≤ ∫ (a : ℝ) in Set.Ioc 0 X, X ^ K * (rexp (-a) * a ^ (s - 1))
    refine setIntegral_mono_on (int (by positivity)) ((int hs).const_mul _) measurableSet_Ioc fun x ⟨h0, h1⟩ => ?_
    --> x : ℝ;  x✝ : x ∈ Set.Ioc 0 X;  h0 : 0 < x;  h1 : x ≤ X
    --> ⊢ rexp (-x) * x ^ (s + ↑K - 1) ≤ X ^ K * (rexp (-x) * x ^ (s - 1))
    rw [add_sub_right_comm, rpow_add h0, rpow_natCast, ← mul_assoc, mul_comm]; /-> ⊢ x ^ K * (rexp (-x) * x ^ (s - 1)) ≤ X ^ K * (rexp (-x) * x ^ (s - 1)) -/ gcongr
  have b2 : X ^ J * ∫ x in Set.Ioi X, exp (-x) * x ^ (s - 1) ≤ ∫ x in Set.Ioi X, exp (-x) * x ^ (s + J - 1) := by
    rw [← integral_const_mul]
    --> ⊢ ∫ (a : ℝ) in Set.Ioi X, X ^ J * (rexp (-a) * a ^ (s - 1)) ≤ …
    refine setIntegral_mono_on ((int' hs).const_mul _) (int' (by positivity)) measurableSet_Ioi fun x (h1 : X < x) => ?_
    --> x : ℝ;  h1 : X < x  ⊢ X ^ J * (rexp (-x) * x ^ (s - 1)) ≤ rexp (-x) * x ^ (s + ↑J - 1)
    have h0 := hX.trans h1
    --> h0 : 0 < x
    rw [add_sub_right_comm, rpow_add h0, rpow_natCast, ← mul_assoc (exp _), mul_comm]; /-> ⊢ rexp (-x) * x ^ (s - 1) * X ^ J ≤ rexp (-x) * x ^ (s - 1) * x ^ J -/ gcongr
  have b3 : G (s + K) / ∏ i ∈ range K, (s + i) ≤ Gamma s * ∏ i ∈ range K, X / (s + i) := by
    rw [prod_div_distrib, prod_const, card_range, ← mul_div_assoc]; gcongr
    --> ⊢ G (s + ↑K) ≤ Gamma s * X ^ K
    rw [split hs]; /-> ⊢ G (s + ↑K) ≤ (G s + ∫ (x : ℝ) in Set.Ioi X, rexp (-x) * x ^ (s - 1)) * X ^ K -/ nlinarith [p2 s, pow_pos hX K]
  have b4 : ∫ x in Set.Ioi X, exp (-x) * x ^ (s - 1) ≤ Gamma s * ∏ i ∈ range J, (s + i) / X := by
    rw [prod_div_distrib, prod_const, card_range, ← mul_div_assoc, le_div_iff₀' (by positivity), ← rf_nat hs, rf,
      mul_div_cancel₀ _ (Gamma_pos_of_pos hs).ne', split (s := s + J) (by positivity)]
    --> ⊢ X ^ J * … ≤ G (s + ↑J) + ∫ (x : ℝ) in Set.Ioi X, rexp (-x) * x ^ (s + ↑J - 1)
    linarith [p1 (s + J)]
  have p3 : 0 ≤ G (s + K) / ∏ i ∈ range K, (s + i) := div_nonneg (p1 _) (by positivity)
  rw [abs_le]; /-> ⊢ -(Gamma s * …) ≤ Gamma s - ∑ k ∈ range K, X ^ (s + ↑k) * rexp (-X) / ∏ i ∈ range (k + 1), (s + ↑i) ∧ Gamma s - ∑ k ∈ range K, X ^ (s + ↑k) * rexp (-X) / ∏ i ∈ range (k + 1), (s + ↑i) ≤ Gamma s * (∏ i ∈ range K, X / (s + ↑i) + ∏ i ∈ range J, (s + ↑i) / X) -/ constructor <;> linarith [split hs, ser K, p2 s]

end Kac
end

/-! ## Approximations.  The language has no Gamma function, so every number has a minute error, which we track. -/
noncomputable section
namespace Kac
open Real Finset Numerics
open scoped NNReal

attribute [local irreducible] Facts

irreducible_def half (k : ℕ) : ℝ := (1 / 2) ^ k
lemma half_pos (k) : 0 < half k := by rw [half_def]; /-> ⊢ 0 < (1 / 2) ^ k -/ positivity
lemma half_le {k l} (h : k ≤ l) : half l ≤ half k := by
  rw [half_def, half_def]; /-> ⊢ (1 / 2) ^ l ≤ (1 / 2) ^ k -/ exact pow_le_pow_of_le_one (by norm_num) (by norm_num) h

/-- `y` approximates `x`.  It is at most `2 ^ k`, and the error is at most `2 ^ (k - 16384)`. -/
structure Ap (k : ℕ) (x y : ℝ) : Prop where
  left : |x| ≤ 2 ^ k
  right : |y| ≤ 2 ^ k
  err : |x - y| ≤ half 16384 * 2 ^ k

section
variable {k l m : ℕ} {x y x' y' : ℝ}
lemma Ap.mono (h : Ap k x y) (hl : k ≤ l) : Ap l x y := by
  have h2 : (2 : ℝ) ^ k ≤ 2 ^ l := pow_le_pow_right₀ one_le_two hl
  exact ⟨h.1.trans h2, h.2.trans h2, h.3.trans (mul_le_mul_of_nonneg_left h2 (half_pos _).le)⟩
lemma Ap.of (h : Ap k x y) (hx : x' = x) (hy : y' = y) (hl : k ≤ l := by omega) : Ap l x' y' := hx ▸ hy ▸ h.mono hl
lemma Ap.const (h : |x| ≤ 2 ^ k) : Ap k x x := ⟨h, h, by have := half_pos 16384; rw [sub_self, abs_zero]; /-> this : 0 < half 16384  ⊢ 0 ≤ half 16384 * 2 ^ k -/ positivity⟩
lemma Ap.zero : Ap k 0 0 := .const (by simp)
lemma Ap.nat {n : ℕ} (h : n ≤ 2 ^ k) : Ap k n n := .const (by rw [Nat.abs_cast]; /-> ⊢ ↑n ≤ 2 ^ k -/ exact_mod_cast h)
lemma Ap.mul (h : Ap k x y) (h' : Ap l x' y') : Ap (k + l + 1) (x * x') (y * y') := by
  have b {a b c d : ℝ} (h1 : |a| ≤ b) (h2 : |c| ≤ d) : |a * c| ≤ b * d := by
    rw [abs_mul]; /-> ⊢ |a| * |c| ≤ b * d -/ exact mul_le_mul h1 h2 (abs_nonneg _) ((abs_nonneg _).trans h1)
  have p : (0 : ℝ) < 2 ^ k * 2 ^ l := by positivity
  refine ⟨?_, ?_, ?_⟩ <;> rw [pow_succ, pow_add]
  --> ⊢ |x * x'| ≤ 2 ^ k * 2 ^ l * 2
  · linarith [b h.1 h'.1]
  --> ⊢ |y * y'| ≤ 2 ^ k * 2 ^ l * 2
  · linarith [b h.2 h'.2]
  --> ⊢ |x * x' - y * y'| ≤ half 16384 * (2 ^ k * 2 ^ l * 2)
  · rw [show x * x' - y * y' = (x - y) * x' + y * (x' - y') by ring]
    --> ⊢ |(x - y) * x' + y * (x' - y')| ≤ half 16384 * (2 ^ k * 2 ^ l * 2)
    exact (abs_add_le _ _).trans (by linarith [b h.3 h'.1, b h.2 h'.3])
lemma Ap.comb (h : Ap k x y) (h' : Ap k x' y') {a b : ℝ} (m) (hm : |a| + |b| ≤ 2 ^ m) :
    Ap (k + m) (a * x + b * x') (a * y + b * y') := by
  have key {u w c : ℝ} (h1 : |u| ≤ c) (h2 : |w| ≤ c) : |a * u + b * w| ≤ c * 2 ^ m := by
    refine (abs_add_le _ _).trans ?_
    --> ⊢ |a * u| + |b * w| ≤ c * 2 ^ m
    rw [abs_mul, abs_mul]; /-> ⊢ |a| * |u| + |b| * |w| ≤ c * 2 ^ m -/ nlinarith [abs_nonneg a, abs_nonneg b, abs_nonneg u]
  refine ⟨?_, ?_, ?_⟩ <;> rw [pow_add]
  --> ⊢ |a * x + b * x'| ≤ 2 ^ k * 2 ^ m
  · exact key h.1 h'.1
  --> ⊢ |a * y + b * y'| ≤ 2 ^ k * 2 ^ m
  · exact key h.2 h'.2
  --> ⊢ |a * x + b * x' - (a * y + b * y')| ≤ half 16384 * (2 ^ k * 2 ^ m)
  · rw [← mul_assoc]; refine le_trans (le_of_eq ?_) (key h.3 h'.3); congr 1; /-> ⊢ a * x + b * x' - (a * y + b * y') = a * (x - y) + b * (x' - y') -/ ring
lemma Ap.add (h : Ap k x y) (h' : Ap l x' y') : Ap (max k l + 1) (x + x') (y + y') := by
  simpa using (h.mono (le_max_left k l)).comb (h'.mono (le_max_right k l)) (a := 1) (b := 1) 1 (by norm_num)
lemma Ap.sub (h : Ap k x y) (h' : Ap l x' y') : Ap (max k l + 1) (x - x') (y - y') := by
  simpa [sub_eq_add_neg] using (h.mono (le_max_left k l)).comb (h'.mono (le_max_right k l)) (a := 1) (b := -1) 1 (by norm_num)
lemma Ap.sum {ι} {s : Finset ι} {f f' : ι → ℝ} (m) (hm : #s ≤ 2 ^ m) (h : ∀ i ∈ s, Ap k (f i) (f' i)) :
    Ap (k + m) (∑ i ∈ s, f i) (∑ i ∈ s, f' i) := by
  have key {u : ι → ℝ} {c : ℝ} (hc : 0 ≤ c) (h1 : ∀ i ∈ s, |u i| ≤ c) : |∑ i ∈ s, u i| ≤ c * 2 ^ m := by
    refine (abs_sum_le_sum_abs _ _).trans ((sum_le_sum h1).trans ?_)
    --> ⊢ ∑ i ∈ s, c ≤ c * 2 ^ m
    rw [sum_const, nsmul_eq_mul, mul_comm]; gcongr; /-> ⊢ ↑(#s) ≤ 2 ^ m -/ exact_mod_cast hm
  have := half_pos 16384
  --> this : 0 < half 16384
  refine ⟨?_, ?_, ?_⟩ <;> rw [pow_add]
  --> ⊢ |∑ i ∈ s, f i| ≤ 2 ^ k * 2 ^ m
  · exact key (by positivity) fun i hi => (h i hi).1
  --> ⊢ |∑ i ∈ s, f' i| ≤ 2 ^ k * 2 ^ m
  · exact key (by positivity) fun i hi => (h i hi).2
  --> ⊢ |∑ i ∈ s, f i - ∑ i ∈ s, f' i| ≤ half 16384 * (2 ^ k * 2 ^ m)
  · rw [← mul_assoc, ← sum_sub_distrib]; /-> ⊢ |∑ x ∈ s, (f x - f' x)| ≤ half 16384 * 2 ^ k * 2 ^ m -/ exact key (by positivity) fun i hi => (h i hi).3
lemma Ap.range {n} {f f' : ℕ → ℝ} (m) (hm : n ≤ 2 ^ m) (h : ∀ i < n, Ap k (f i) (f' i)) :
    Ap (k + m) (∑ i ∈ range n, f i) (∑ i ∈ range n, f' i) := .sum m (by simpa) fun i hi => h i (mem_range.1 hi)
lemma Ap.card {ι} {s : Finset ι} {f : ι → ℝ} {n} (hn : #s = n) (hm : n ≤ 2 ^ 20) (h : ∀ i ∈ s, Ap k (f i) y) :
    Ap (k + 20) (∑ i ∈ s, f i) (n * y) := by
  subst hn; /-> hm : #s ≤ 2 ^ 20  ⊢ Ap (k + 20) (∑ i ∈ s, f i) (↑(#s) * y) -/ simpa using Ap.sum 20 hm h
lemma Ap.tiny (h : Ap k x y) (hk : k ≤ 15384 := by omega) : |x - y| ≤ tiny := by
  have this (a b : ℕ) (h : k + b ≤ a) : half a * 2 ^ k ≤ (1 / 2) ^ b := by
    refine (mul_le_mul_of_nonneg_right (half_le h) (by positivity)).trans ?_
    --> ⊢ half (k + b) * 2 ^ k ≤ (1 / 2) ^ b
    rw [half_def, pow_add, mul_right_comm, ← mul_pow]; /-> ⊢ (1 / 2 * 2) ^ k * (1 / 2) ^ b ≤ (1 / 2) ^ b -/ simp
  exact h.3.trans (this _ _ (by omega))
lemma Ap.ratio (hx : 0 < x) (hx' : 0 < x') (h : |x - y| ≤ x * half 16384) (h' : |x' - y'| ≤ x' * half 16384)
    (hb : |y / y'| ≤ 2 ^ k) : Ap (k + 2) (x / x') (y / y') := by
  have e0 := half_pos 16384
  --> e0 : 0 < half 16384
  have e1 : half 16384 ≤ 1 / 2 := (half_le (k := 1) (by omega)).trans (by rw [half_def, pow_one])
  have p : (0 : ℝ) < 2 ^ k := by positivity
  suffices |x / x' - y / y'| ≤ half 16384 * (2 ^ k * 4) by
    --> this : |x / x' - y / y'| ≤ half 16384 * (2 ^ k * 4)
    refine ⟨?_, ?_, ?_⟩ <;> rw [pow_add] <;> nlinarith [abs_sub_abs_le_abs_sub (x / x') (y / y')]
  generalize half 16384 = e at *
  --> e : ℝ;  h : |x - y| ≤ x * e;  h' : |x' - y'| ≤ x' * e;  e0 : 0 < e;  e1 : e ≤ 1 / 2
  --> ⊢ |x / x' - y / y'| ≤ e * (2 ^ k * 4)
  obtain ⟨a, rfl⟩ : ∃ a, y = x * a := ⟨y / x, by field_simp⟩
  --> ⊢ |x / x' - x * a / y'| ≤ e * (2 ^ k * 4)
  obtain ⟨b, rfl⟩ : ∃ a, y' = x' * a := ⟨y' / x', by field_simp⟩
  --> ⊢ |x / x' - x * a / (x' * b)| ≤ e * (2 ^ k * 4)
  rw [← mul_one_sub, abs_mul, abs_of_pos ‹_›, mul_le_mul_iff_right₀ ‹_›, abs_le] at h h'
  --> h : -e ≤ 1 - a ∧ 1 - a ≤ e;  h' : -e ≤ 1 - b ∧ 1 - b ≤ e
  have ha : 0 < a := by linarith
  have hb0 : 0 < b := by linarith
  rw [show x / x' - x * a / (x' * b) = x * a / (x' * b) * ((b - a) / a) by field_simp, abs_mul]
  --> ⊢ |x * a / (x' * b)| * |(b - a) / a| ≤ e * (2 ^ k * 4)
  have : |(b - a) / a| ≤ 4 * e := by rw [abs_div, abs_of_pos ha, div_le_iff₀ ha, abs_le]; /-> ⊢ -(4 * e * a) ≤ b - a ∧ b - a ≤ 4 * e * a -/ constructor <;> nlinarith
  linarith [mul_le_mul hb this (abs_nonneg _) p.le]
end

lemma horner {t r : ℕ → ℝ} (ht : ∀ k, t (k + 1) = r k * t k) {h : ℕ → ℕ → ℝ → ℝ} (h0 : ∀ k a, h 0 k a = 1 + r k * a)
    (h1 : ∀ l k a, h (l + 1) k a = h l k (h l (k + 2 ^ l) a)) (l) : t 0 * h l 0 0 = ∑ i ∈ range (2 ^ l), t i := by
  have : ∀ k a, t k * h l k a = ∑ i ∈ range (2 ^ l), t (k + i) + t (k + 2 ^ l) * a := by
    induction l with
    --> ⊢ ∀ (k : ℕ) (a : ℝ), t k * h 0 k a = ∑ i ∈ range (2 ^ 0), t (k + i) + t (k + 2 ^ 0) * a
    | zero => intro k a; simp [h0, ht]; /-> k : ℕ;  a : ℝ  ⊢ t k * (1 + r k * a) = t k + r k * t k * a -/ ring
    --> ih : ∀ (k : ℕ) (a : ℝ), t k * h l k a = ∑ i ∈ range (2 ^ l), t (k + i) + t (k + 2 ^ l) * a
    --> ⊢ ∀ (k : ℕ) (a : ℝ), t k * h (l + 1) k a = ∑ i ∈ range (2 ^ (l + 1)), t (k + i) + t (k + 2 ^ (l + 1)) * a
    | succ l ih => intro k a; rw [h1, ih, ih, pow_succ, mul_two, sum_range_add]; /-> k : ℕ;  a : ℝ  ⊢ ∑ i ∈ range (2 ^ l), t (k + i) + (∑ i ∈ range (2 ^ l), t (k + 2 ^ l + i) + t (k + 2 ^ l + 2 ^ l) * a) = ∑ x ∈ range (2 ^ l), t (k + x) + ∑ x ∈ range (2 ^ l), t (k + (2 ^ l + x)) + t (k + (2 ^ l + 2 ^ l)) * a -/ simp only [add_assoc]
  simpa using this 0 0

lemma tails_le {s X : ℝ} (s0 : 1 / 2 ≤ s) (s1 : s ≤ 4) (hX : 0 < X) (K J : Finset ℕ) :
    ∏ i ∈ K, X / (s + i) + ∏ i ∈ J, (s + i) / X ≤ ∏ i ∈ K, X / (1 / 2 + i) + ∏ i ∈ J, (4 + i) / X :=
  add_le_add (prod_le_prod (fun _ _ => by positivity) fun i _ => by gcongr) (prod_le_prod (fun _ _ => by positivity) fun i _ => by gcongr)

/-- The exponent that an index stands for. -/
def ee (i : ℕ) : ℝ≥0 := i / 4
@[simp, push_cast] lemma ee_coe (i) : (ee i : ℝ) = i / 4 := by simp [ee]
@[simp] lemma ee_zero : ee 0 = 0 := by simp [ee]
lemma ee_add (i j) : ee (i + j) = ee i + ee j := by simp [ee, add_div]
lemma ee_four (i) : ee (i + 4) = ee i + 1 := by simp [ee, add_div]
def γ : ℝ≥0 := g.toNNReal

variable (F : Facts)
include F

lemma γ_coe : (γ : ℝ) = g := coe_toNNReal _ F.params.2.2.1

lemma gam_ok (j i : ℕ) (hj : j < 3) : |Gamma ((i + 2) / 4 + j * g) - gam j i| ≤ Gamma ((i + 2) / 4 + j * g) * half 16384 := by
  obtain ⟨-, -, g0, g1⟩ := F.params
  --> g0 : 0 ≤ g;  g1 : g ≤ 1
  unfold gam gbase
  --> ⊢ |Gamma ((↑i + 2) / 4 + ↑j * g) - rexp (log 16384 * (↑(i % 4 + 2) / 4 + ↑j * g)) * rexp (-16384) / (↑(i % 4 + 2) / 4 + ↑j * g) * gsum 16 0 (↑(i % 4 + 2) / 4 + ↑j * g) 0 * ∏ t ∈ range (i / 4), (↑(i % 4 + 2) / 4 + ↑j * g + ↑t)| ≤ …
  generalize hs : ((i % 4 + 2 : ℕ) : ℝ) / 4 + j * g = s
  --> s : ℝ;  hs : ↑(i % 4 + 2) / 4 + ↑j * g = s
  --> ⊢ |Gamma ((↑i + 2) / 4 + ↑j * g) - rexp (log 16384 * s) * rexp (-16384) / s * gsum 16 0 s 0 * ∏ t ∈ range (i / 4), (s + ↑t)| ≤ …
  have s0 : 1 / 2 ≤ s := by
    rw [← hs]; push_cast; /-> ⊢ 1 / 2 ≤ (↑(i % 4) + 2) / 4 + ↑j * g -/ linarith [(i % 4).cast_nonneg (α := ℝ), mul_nonneg j.cast_nonneg g0]
  have s1 : s ≤ 4 := by
    have h1 : ((i % 4 + 2 : ℕ) : ℝ) ≤ 5 := by norm_cast; /-> ⊢ i % 4 + 2 ≤ 5 -/ omega
    have h2 : (j : ℝ) ≤ 2 := by norm_cast; /-> ⊢ j ≤ 2 -/ omega
    nlinarith
  have sp : 0 < s := by linarith
  have e : Gamma ((i + 2) / 4 + j * g) = Gamma s * ∏ t ∈ range (i / 4), (s + t) := by
    rw [← rf_nat sp, rf, mul_div_cancel₀ _ (Gamma_pos_of_pos sp).ne', ← hs]; congr 1
    --> ⊢ (↑i + 2) / 4 + ↑j * g = ↑(i % 4 + 2) / 4 + ↑j * g + ↑(i / 4)
    have : (i : ℝ) = (i % 4 : ℕ) + 4 * (i / 4 : ℕ) := by norm_cast; /-> ⊢ i = i % 4 + 4 * (i / 4) -/ omega
    push_cast; /-> ⊢ (↑i + 2) / 4 + ↑j * g = (↑(i % 4) + 2) / 4 + ↑j * g + ↑(i / 4) -/ linarith
  have pp : 0 < ∏ t ∈ range (i / 4), (s + t) := by positivity
  rw [e, ← sub_mul, abs_mul, abs_of_pos pp, mul_right_comm (Gamma s)]
  --> ⊢ |Gamma s - …| * ∏ t ∈ range (i / 4), (s + ↑t) ≤ Gamma s * half 16384 * ∏ t ∈ range (i / 4), (s + ↑t)
  refine mul_le_mul_of_nonneg_right ?_ pp.le
  --> ⊢ |Gamma s - rexp (log 16384 * s) * rexp (-16384) / s * gsum 16 0 s 0| ≤ Gamma s * half 16384
  have h := horner (t := fun k => (16384 : ℝ) ^ (s + k) * exp (-16384) / ∏ i ∈ range (k + 1), (s + i)) (r := fun k => 16384 / (s + k + 1))
    (h := fun l k a => gsum l k s a) (fun k => by
      --> k : ℕ
      --> ⊢ 16384 ^ (s + ↑(k + 1)) * rexp (-16384) / ∏ i ∈ range (k + 1 + 1), (s + ↑i) = 16384 / (s + ↑k + 1) * (16384 ^ (s + ↑k) * rexp (-16384) / ∏ i ∈ range (k + 1), (s + ↑i))
      rw [prod_range_succ _ (k + 1), Nat.cast_succ, ← add_assoc, rpow_add_one (by norm_num)]; /-> ⊢ 16384 ^ (s + ↑k) * 16384 * rexp (-16384) / ((∏ x ∈ range (k + 1), (s + ↑x)) * (s + ↑k + 1)) = … -/ field_simp)
    (fun k a => by rw [gsum, if_pos rfl]) (fun l k a => by rw [gsum, if_neg l.succ_ne_zero]; rfl) 16
  --> h : (16384 ^ (s + ↑0) * rexp (-16384) / ∏ i ∈ range (0 + 1), (s + ↑i)) * gsum 16 0 s 0 = ∑ i ∈ range (2 ^ 16), 16384 ^ (s + ↑i) * rexp (-16384) / ∏ i ∈ range (i + 1), (s + ↑i)
  simp only [zero_add, prod_range_one, Nat.cast_zero, add_zero] at h
  --> h : 16384 ^ s * rexp (-16384) / s * gsum 16 0 s 0 = …
  rw [← rpow_def_of_pos (by norm_num), h]
  --> ⊢ |Gamma s - ∑ i ∈ range (2 ^ 16), 16384 ^ (s + ↑i) * rexp (-16384) / ∏ i ∈ range (i + 1), (s + ↑i)| ≤ Gamma s * half 16384
  refine (gamma_series sp (by norm_num) _ 16384).trans (mul_le_mul_of_nonneg_left ?_ (Gamma_pos_of_pos sp).le)
  --> ⊢ ∏ i ∈ range (2 ^ 16), 16384 / (s + ↑i) + ∏ i ∈ range 16384, (s + ↑i) / 16384 ≤ half 16384
  rw [half_def]
  --> ⊢ ∏ i ∈ range (2 ^ 16), 16384 / (s + ↑i) + ∏ i ∈ range 16384, (s + ↑i) / 16384 ≤ (1 / 2) ^ 16384
  refine le_trans ?_ F.gamma
  --> ⊢ … ≤ ∏ i ∈ range (2 ^ 16), 16384 / (1 / 2 + ↑i) + ∏ i ∈ range 16384, (4 + ↑i) / 16384
  exact tails_le s0 s1 (by norm_num) _ _

lemma gam_ap {j i j' i' k : ℕ} (h : |gam j i / gam j' i'| ≤ 2 ^ k) {a b : ℝ} (ha : a = (i + 2) / 4 + j * g) (hb : b = (i' + 2) / 4 + j' * g)
    (hj : j < 3 ∧ j' < 3 := by omega) : Ap (k + 2) (Gamma a / Gamma b) (gam j i / gam j' i') := by
  have g0 := F.params.2.2.1
  --> g0 : 0 ≤ g
  subst ha hb
  --> ⊢ Ap (k + 2) (Gamma ((↑i + 2) / 4 + ↑j * g) / Gamma ((↑i' + 2) / 4 + ↑j' * g)) (gam j i / gam j' i')
  exact .ratio (by positivity) (by positivity) (gam_ok F j i hj.1) (gam_ok F j' i' hj.2) h

lemma mom_ap {e} (h : e < 2 * ne) : Ap 122 (rf (1 / 2) (ee e)) (mom e) :=
  gam_ap F (F.mom e h) (by push_cast; ring) (by norm_num)
lemma r2_ap {j e : ℕ} (hj : j < 3) (h : e < 4 * ne) : Ap 322 (rf 1 (ee e + j * g)) (r2 j e) :=
  gam_ap F (F.r2 j hj e h) (by push_cast; ring) (by norm_num)
lemma r3_ap {e} (h : e < 6 * ne) : Ap 542 (rf (3 / 2) (ee e + 2 * g)) (r3 e) :=
  gam_ap F (F.r3 e h) (by push_cast; ring) (by norm_num)
lemma hk_ap {j e : ℕ} (hj : j < 3) (h : e < 2 * dm) : Ap 3 (rf (N / 2) (ee e + j * g))⁻¹ (hk j e) := by
  have : ((2 * N - 2 : ℕ) : ℝ) = 2 * N - 2 := by rw [Nat.cast_sub (by have := F.params.1; omega)]; push_cast; /-> ⊢ 2 * ↑N - 2 = 2 * ↑N - 2 -/ rfl
  rw [rf, inv_div]; /-> ⊢ Ap 3 (Gamma (↑N / 2) / Gamma (↑N / 2 + (↑(ee e) + ↑j * g))) (hk j e) -/ exact gam_ap F (F.hk j hj e h) (by push_cast [this]; ring) (by push_cast [this]; /-> ⊢ ↑N / 2 + (↑e / 4 + ↑j * g) = (2 * ↑N - 2 + ↑e + 2) / 4 + ↑j * g -/ ring)
lemma be_ap {a b} (ha : a < 2 * ne) (hb : b < 2 * ne) : Ap 249 (B2 (ee a) (ee b)) (be a b) := by
  refine ((mom_ap F ha).mul (mom_ap F hb)).mul (l := 3) ?_
  --> ⊢ Ap 3 (rf 1 (↑(ee a) + ↑(ee b)))⁻¹ (i2 (a + b))
  rw [rf, inv_div]; /-> ⊢ Ap 3 (Gamma 1 / Gamma (1 + (↑(ee a) + ↑(ee b)))) (i2 (a + b)) -/ exact gam_ap F (F.i2 (a + b) (by omega)) (by norm_num) (by push_cast; /-> ⊢ 1 + (↑a / 4 + ↑b / 4) = (2 + (↑a + ↑b) + 2) / 4 + 0 * g -/ ring)

lemma ser_ap {a b c p q} (ha : a < 4) (hb : b < 4) (hc : c < 4) (hp : p < 8) (hq : q < 4) :
    Ap 600 (F3 (ee a) (ee b) (ee (c + 16388)) (ee p + γ) (ee q + γ)) (be a b * r2 1 (a + b + p) * far c (a + b + p) * ser a b c p q) := by
  obtain ⟨-, -, g0, g1⟩ := F.params
  --> g0 : 0 ≤ g;  g1 : g ≤ 1
  have hn := F.ne
  --> hn : 4 ≤ ne ∧ ne ≤ 64
  have hg := γ_coe F
  --> hg : ↑γ = g
  have h1 := F3_series (ee a) (ee b) (ee c) (ee p + γ) (q := ee q + γ) (by rify at hq; push_cast; linarith) 4096
  --> h1 : |F3 (ee a) (ee b) (ee c + ↑4096 + 1) (ee p + γ) (ee q + γ) - ∑ k ∈ range (8 * 4096), bc (↑(ee q + γ)) k * F3 (ee a) (ee b + ↑k) (ee c + ↑4096 + 1) (ee p + γ) 0| ≤ 2 * (1 / 16) ^ 4096
  rw [show ee c + (4096 : ℕ) + 1 = ee (c + 16388) by ext; push_cast; ring] at h1
  --> h1 : |F3 (ee a) (ee b) (ee (c + 16388)) (ee p + γ) (ee q + γ) - ∑ k ∈ range (8 * 4096), bc (↑(ee q + γ)) k * F3 (ee a) (ee b + ↑k) (ee (c + 16388)) (ee p + γ) 0| ≤ 2 * (1 / 16) ^ 4096
  have h2 := horner (t := fun k => bc (ee q + γ : ℝ≥0) k * F3 (ee a) (ee b + k) (ee (c + 16388)) (ee p + γ) 0)
    (h := fun l k x => hsum l k (q / 4 + g) ((b + 2 : ℕ) / 4) ((a + b + p + 4 : ℕ) / 4 + g) ((a + b + 4 : ℕ) / 4) ((a + b + c + p + 16394 : ℕ) / 4 + g) x)
    (r := fun k => (k - (q / 4 + g)) * ((b + 2 : ℕ) / 4 + k) * ((a + b + p + 4 : ℕ) / 4 + g + k) /
      ((k + 1 : ℕ) * ((a + b + 4 : ℕ) / 4 + k) * ((a + b + c + p + 16394 : ℕ) / 4 + g + k)))
    (fun k => by
      --> k : ℕ
      --> ⊢ bc (↑(ee q + γ)) (k + 1) * F3 (ee a) (ee b + ↑(k + 1)) (ee (c + 16388)) (ee p + γ) 0 = (↑k - (↑q / 4 + g)) * (↑(b + 2) / 4 + ↑k) * (↑(a + b + p + 4) / 4 + g + ↑k) / (↑(k + 1) * (↑(a + b + 4) / 4 + ↑k) * (↑(a + b + c + p + 16394) / 4 + g + ↑k)) * (bc (↑(ee q + γ)) k * F3 (ee a) (ee b + ↑k) (ee (c + 16388)) (ee p + γ) 0)
      rw [bc, prod_range_succ, ← bc, Nat.cast_succ, ← add_assoc (ee b), F3_ratio, mul_mul_mul_comm, mul_assoc, ← mul_assoc (_ / _), div_mul_div_comm, mul_left_comm]
      congr 2 <;> push_cast [hg] <;> ring)
    (fun k a => by rw [hsum, if_pos rfl]) (fun l k a => by rw [hsum, if_neg l.succ_ne_zero]; rfl) 15
  --> h2 : bc (↑(ee q + γ)) 0 * F3 (ee a) (ee b + ↑0) (ee (c + 16388)) (ee p + γ) 0 * hsum 15 0 (↑q / 4 + g) (↑(b + 2) / 4) (↑(a + b + p + 4) / 4 + g) (↑(a + b + 4) / 4) (↑(a + b + c + p + 16394) / 4 + g) 0 = ∑ i ∈ range (2 ^ 15), bc (↑(ee q + γ)) i * F3 (ee a) (ee b + ↑i) (ee (c + 16388)) (ee p + γ) 0
  rw [show 8 * 4096 = 2 ^ 15 by norm_num, ← h2] at h1; clear h2
  --> h1 : |… - bc (↑(ee q + γ)) 0 * F3 (ee a) (ee b + ↑0) (ee (c + 16388)) (ee p + γ) 0 * hsum 15 0 (↑q / 4 + g) (↑(b + 2) / 4) (↑(a + b + p + 4) / 4 + g) (↑(a + b + 4) / 4) (↑(a + b + c + p + 16394) / 4 + g) 0| ≤ 2 * (1 / 16) ^ 4096
  have h3 := (((be_ap F (a := a) (b := b) (by omega) (by omega)).mul (r2_ap F (j := 1) (e := a + b + p) (by omega) (by omega))).mul
    (gam_ap F (F.far c hc (a + b + p) (by omega)) (a := 1 / 2 + ee (c + 16388)) (b := 3 / 2 + (ee a + ee b + ee (c + 16388) + (ee p + γ : ℝ≥0)))
      (by push_cast; ring) (by push_cast [hg]; ring))).mul (.const (F.ser a ha b hb c hc p hp q hq))
  --> h3 : Ap (249 + 322 + 1 + (1 + 2) + 1 + 1 + 1) (B2 (ee a) (ee b) * rf 1 (↑(ee (a + b + p)) + ↑1 * g) * (Gamma (1 / 2 + ↑(ee (c + 16388))) / Gamma (3 / 2 + (↑(ee a) + ↑(ee b) + ↑(ee (c + 16388)) + ↑(ee p + γ)))) * ser a b c p q) (be a b * r2 1 (a + b + p) * (gam 0 (c + 16388) / gam 1 (c + 16392 + (a + b + p))) * ser a b c p q)
  have e (m : ℕ) : (1 / 16 : ℝ) ^ m = half (4 * m) := by rw [half_def, pow_mul]; /-> ⊢ (1 / 16) ^ m = ((1 / 2) ^ 4) ^ m -/ norm_num
  rw [e] at h1
  --> h1 : … ≤ 2 * half (4 * 4096)
  have key {x y z y' : ℝ} {k} (hx : |x| ≤ 1) (h : |x - y'| ≤ 2 * half 16384) (h' : Ap k y z) (e : y' = y) : Ap (k + 2) x z := by
    subst e
    --> e : ∀ (m : ℕ), (1 / 16) ^ m = half (4 * m);  h' : Ap k y' z
    have : (1 : ℝ) ≤ 2 ^ k := one_le_pow₀ one_le_two
    refine ⟨?_, ?_, ?_⟩ <;> rw [pow_add] <;> nlinarith [h'.2, h'.3, abs_sub_le x y' z, half_pos 16384]
  refine (key (F3_bound ..) h1 h3 ?_).mono (by omega)
  --> ⊢ bc (↑(ee q + γ)) 0 * F3 (ee a) (ee b + ↑0) (ee (c + 16388)) (ee p + γ) 0 * hsum 15 0 (↑q / 4 + g) (↑(b + 2) / 4) (↑(a + b + p + 4) / 4 + g) (↑(a + b + 4) / 4) (↑(a + b + c + p + 16394) / 4 + g) 0 = B2 (ee a) (ee b) * rf 1 (↑(ee (a + b + p)) + ↑1 * g) * (Gamma (1 / 2 + ↑(ee (c + 16388))) / Gamma (3 / 2 + (↑(ee a) + ↑(ee b) + ↑(ee (c + 16388)) + ↑(ee p + γ)))) * ser a b c p q
  simp only [bc, prod_range_zero, Nat.cast_zero, add_zero, F3_zero, ser]
  rw [show (ee (a + b + p) + (1 : ℕ) * g : ℝ) = ee a + ee b + (ee p + γ : ℝ≥0) by push_cast [hg]; ring]; ring

lemma F0_ap {a b p q} (ha : a < 4) (hb : b < 4) (hp : p < 4) (hq : q < 4) (i : ℕ) : ∀ c, c + i = 16391 →
    Ap (600 + 2 * (i / 4) + 6 * (16 - c / 4)) (F3 (ee a) (ee b) (ee c) (ee p + γ + 1) (ee q + γ)) (F0 a b p q i 0) ∧
    Ap (600 + 2 * (i / 4) + 6 * (16 - c / 4)) (F3 (ee a) (ee b) (ee c) (ee p + γ) (ee q + γ)) (F0 a b p q i 1) := by
  have g0 := F.params.2.2.1
  --> g0 : 0 ≤ g
  induction i using Nat.strong_induction_on with | _ i ih =>
  --> ih : ∀ m < i, ∀ (c : ℕ), c + m = 16391 → Ap (600 + 2 * (m / 4) + 6 * (16 - c / 4)) (F3 (ee a) (ee b) (ee c) (ee p + γ + 1) (ee q + γ)) (F0 a b p q m 0) ∧ Ap (600 + 2 * (m / 4) + 6 * (16 - c / 4)) (F3 (ee a) (ee b) (ee c) (ee p + γ) (ee q + γ)) (F0 a b p q m 1)
  intro c hc
  --> c : ℕ;  hc : c + i = 16391
  rw [F0, F0.eq_1 a b p q i 1]; split_ifs with hi
  --> hi : i < 4
  --> ⊢ Ap … … (be a b * r2 1 (a + b + (p + 4 - 4 * 0)) * far (3 - i) (a + b + (p + 4 - 4 * 0)) * ser a b (3 - i) (p + 4 - 4 * 0) q) ∧ Ap … … (be a b * r2 1 (a + b + (p + 4 - 4 * 1)) * far (3 - i) (a + b + (p + 4 - 4 * 1)) * ser a b (3 - i) (p + 4 - 4 * 1) q)
  · obtain rfl : c = 3 - i + 16388 := by omega
    --> ⊢ Ap (600 + 2 * (i / 4) + 6 * (16 - (3 - i + 16388) / 4)) (F3 (ee a) (ee b) (ee (3 - i + 16388)) (ee p + γ + 1) (ee q + γ)) … ∧ Ap (600 + 2 * (i / 4) + 6 * (16 - (3 - i + 16388) / 4)) (F3 (ee a) (ee b) (ee (3 - i + 16388)) (ee p + γ) (ee q + γ)) …
    rw [add_right_comm (ee p), ← ee_four]
    --> ⊢ Ap … (F3 (ee a) (ee b) (ee (3 - i + 16388)) (ee (p + 4) + γ) (ee q + γ)) … ∧ …
    exact ⟨(ser_ap F ha hb (by omega) (by omega) hq).mono (by omega), (ser_ap F ha hb (by omega) (by omega) hq).mono (by omega)⟩
  --> hi : ¬i < 4
  --> ⊢ Ap … … (ca a b (16391 - i) p q * F0 a b p q (i - 4) 0 + (↑0 - cb a b (16391 - i) p q) * F0 a b p q (i - 4) 1) ∧ Ap … … (ca a b (16391 - i) p q * F0 a b p q (i - 4) 0 + (↑1 - cb a b (16391 - i) p q) * F0 a b p q (i - 4) 1)
  obtain ⟨h0, h1⟩ := ih (i - 4) (by omega) (c + 4) (by omega)
  --> h0 : Ap (600 + 2 * ((i - 4) / 4) + 6 * (16 - (c + 4) / 4)) (F3 (ee a) (ee b) (ee (c + 4)) (ee p + γ + 1) (ee q + γ)) (F0 a b p q (i - 4) 0)
  --> h1 : Ap (600 + 2 * ((i - 4) / 4) + 6 * (16 - (c + 4) / 4)) (F3 (ee a) (ee b) (ee (c + 4)) (ee p + γ) (ee q + γ)) (F0 a b p q (i - 4) 1)
  rw [show 16391 - i = c by omega]; rw [ee_four] at h0 h1
  --> h0 : Ap … (F3 (ee a) (ee b) (ee c + 1) (ee p + γ + 1) (ee q + γ)) (F0 a b p q (i - 4) 0)
  --> h1 : Ap … (F3 (ee a) (ee b) (ee c + 1) (ee p + γ) (ee q + γ)) (F0 a b p q (i - 4) 1)
  --> ⊢ Ap … … (ca a b c p q * F0 a b p q (i - 4) 0 + (↑0 - cb a b c p q) * F0 a b p q (i - 4) 1) ∧ Ap … … (ca a b c p q * F0 a b p q (i - 4) 0 + (↑1 - cb a b c p q) * F0 a b p q (i - 4) 1)
  have gr := F.growth c (by omega) a ha b hb p hp q hq
  --> gr : |ca a b c p q| + |cb a b c p q| ≤ if c < 64 then 255 else 3
  have e : F3 (ee a) (ee b) (ee c) (ee p + γ + 1) (ee q + γ) = ca a b c p q * F3 (ee a) (ee b) (ee c + 1) (ee p + γ + 1) (ee q + γ)
      - cb a b c p q * F3 (ee a) (ee b) (ee c + 1) (ee p + γ) (ee q + γ) := by
    have := F3_c (ee a) (ee b) (ee c) (ee p + γ) (ee q + γ)
    --> this : (↑(ee c) + 1 / 2) * (↑(ee a) + ↑(ee q + γ) + ↑(ee c) + 1) * F3 (ee a) (ee b) (ee c) (ee p + γ + 1) (ee q + γ) = (↑(ee a) + ↑(ee b) + ↑(ee c) + ↑(ee p + γ) + ↑(ee q + γ) + 5 / 2) * (↑(ee a) + ↑(ee c) + ↑(ee p + γ) + 2) * F3 (ee a) (ee b) (ee c + 1) (ee p + γ + 1) (ee q + γ) - (↑(ee a) + ↑(ee b) + ↑(ee p + γ) + 1) * (↑(ee p + γ) + 1) * F3 (ee a) (ee b) (ee c + 1) (ee p + γ) (ee q + γ)
    rw [ca, cb, div_mul_eq_mul_div _ (_ * _), div_mul_eq_mul_div _ (_ * _), ← sub_div, eq_div_iff (by positivity)]
    --> ⊢ … * (↑(c + 2) / 4 * (↑(a + q + c + 4) / 4 + g)) = (↑(a + b + c + p + q + 10) / 4 + 2 * g) * (↑(a + c + p + 8) / 4 + g) * … - (↑(a + b + p + 4) / 4 + g) * (↑(p + 4) / 4 + g) * …
    push_cast [γ_coe F] at this ⊢; linear_combination this
  have bd (x : ℝ) (hx : |x| ≤ 1) : |ca a b c p q| + |x - cb a b c p q| ≤ 2 ^ (if c < 64 then 8 else 2) := by
    split_ifs at gr ⊢ <;> linarith [abs_sub x (cb a b c p q)]
  constructor
  --> ⊢ Ap (600 + 2 * (i / 4) + 6 * (16 - c / 4)) (F3 (ee a) (ee b) (ee c) (ee p + γ + 1) (ee q + γ)) (ca a b c p q * F0 a b p q (i - 4) 0 + (↑0 - cb a b c p q) * F0 a b p q (i - 4) 1)
  · exact (h0.comb h1 _ (bd 0 (by simp))).of (by rw [e]; ring) (by simp) (by split_ifs <;> omega)
  --> ⊢ Ap (600 + 2 * (i / 4) + 6 * (16 - c / 4)) (F3 (ee a) (ee b) (ee c) (ee p + γ) (ee q + γ)) (ca a b c p q * F0 a b p q (i - 4) 0 + (↑1 - cb a b c p q) * F0 a b p q (i - 4) 1)
  · exact (h0.comb h1 _ (bd 1 (by simp))).of (by linarith [F3_p (ee a) (ee b) (ee c) (ee p + γ) (ee q + γ)]) (by simp) (by split_ifs <;> omega)

omit F in
def FF (a b c p q : ℕ) : ℝ := F3 (ee a) (ee b) (ee c) (ee p + γ) (ee q + γ)

lemma F1_ap {a p q} (ha : a < 4) (hp : p < 4) (hq : q < 4) (b : ℕ) : ∀ c, b + c < 6 * ne →
    Ap (8900 + 8 * (b / 4)) (FF a b c p q) (F1 a p q b c) := by
  obtain ⟨-, -, g0, g1⟩ := F.params
  --> g0 : 0 ≤ g;  g1 : g ≤ 1
  have hn := F.ne
  --> hn : 4 ≤ ne ∧ ne ≤ 64
  induction b using Nat.strong_induction_on with | _ b ih =>
  --> ih : ∀ m < b, ∀ (c : ℕ), m + c < 6 * ne → Ap (8900 + 8 * (m / 4)) (FF a m c p q) (F1 a p q m c)
  intro c hc
  --> c : ℕ;  hc : b + c < 6 * ne
  rw [F1, if_neg hc.not_ge]; split_ifs with hb
  --> hb : b < 4  ⊢ Ap (8900 + 8 * (b / 4)) (FF a b c p q) (F0 a b p q (16391 - c) 1)
  · exact (F0_ap F ha hb hp hq (16391 - c) c (by omega)).2.mono (by omega)
  --> hb : ¬b < 4
  --> ⊢ Ap (8900 + 8 * (b / 4)) (FF a b c p q) ((↑b - 4 - ↑c) / (↑(a + b + q) + 4 * g) * F1 a p q (b - 4) c + (↑(a + c + p + 4) + 4 * g) / (↑(a + b + q) + 4 * g) * F1 a p q (b - 4) (c + 4))
  obtain ⟨b, rfl⟩ : ∃ b', b = b' + 4 := ⟨b - 4, by omega⟩
  --> ⊢ Ap (8900 + 8 * ((b + 4) / 4)) (FF a (b + 4) c p q) ((↑(b + 4) - 4 - ↑c) / (↑(a + (b + 4) + q) + 4 * g) * F1 a p q (b + 4 - 4) c + (↑(a + c + p + 4) + 4 * g) / (↑(a + (b + 4) + q) + 4 * g) * F1 a p q (b + 4 - 4) (c + 4))
  have pos : (0 : ℝ) < (a + (b + 4) + q : ℕ) + 4 * g := by positivity
  refine ((ih b (by omega) c (by omega)).comb (ih b (by omega) (c + 4) (by omega)) 8 ?_).of ?_ rfl
  --> ⊢ |…| + |…| ≤ 2 ^ 8
  · rw [abs_div, abs_div, ← add_div, abs_of_pos pos, div_le_iff₀ pos, abs_of_nonneg (a := _ + 4 * g) (by positivity), ← le_sub_iff_add_le, abs_le]
    --> ⊢ -(2 ^ 8 * (↑(a + (b + 4) + q) + 4 * g) - (↑(a + c + p + 4) + 4 * g)) ≤ ↑(b + 4) - 4 - ↑c ∧ ↑(b + 4) - 4 - ↑c ≤ 2 ^ 8 * (↑(a + (b + 4) + q) + 4 * g) - (↑(a + c + p + 4) + 4 * g)
    have : b + c < 400 := by omega
    rify at this ha hp; push_cast
    --> this : ↑b + ↑c < 400;  ha : ↑a < 4;  hp : ↑p < 4
    --> ⊢ -(2 ^ 8 * (↑a + (↑b + 4) + ↑q + 4 * g) - (↑a + ↑c + ↑p + 4 + 4 * g)) ≤ ↑b + 4 - 4 - ↑c ∧ ↑b + 4 - 4 - ↑c ≤ 2 ^ 8 * (↑a + (↑b + 4) + ↑q + 4 * g) - (↑a + ↑c + ↑p + 4 + 4 * g)
    constructor <;> linarith [a.cast_nonneg (α := ℝ), b.cast_nonneg (α := ℝ), c.cast_nonneg (α := ℝ), q.cast_nonneg (α := ℝ)]
  --> ⊢ FF a (b + 4) c p q = … * FF a b c p q + … * FF a b (c + 4) p q
  · have := F3_b (ee a) (ee b) (ee c) (ee p + γ) (ee q + γ)
    --> this : (↑(ee a) + ↑(ee b) + ↑(ee q + γ) + 1) * F3 (ee a) (ee b + 1) (ee c) (ee p + γ) (ee q + γ) = (↑(ee b) - ↑(ee c)) * F3 (ee a) (ee b) (ee c) (ee p + γ) (ee q + γ) + (↑(ee a) + ↑(ee c) + ↑(ee p + γ) + 1) * F3 (ee a) (ee b) (ee c + 1) (ee p + γ) (ee q + γ)
    rw [div_mul_eq_mul_div, div_mul_eq_mul_div, ← add_div, eq_div_iff pos.ne']
    --> ⊢ FF a (b + 4) c p q * (↑(a + (b + 4) + q) + 4 * g) = (↑(b + 4) - 4 - ↑c) * FF a b c p q + (↑(a + c + p + 4) + 4 * g) * FF a b (c + 4) p q
    simp only [FF, ee_four]; push_cast [γ_coe F] at this ⊢; /-> this : (↑a / 4 + ↑b / 4 + (↑q / 4 + g) + 1) * … = (↑b / 4 - ↑c / 4) * … + (↑a / 4 + ↑c / 4 + (↑p / 4 + g) + 1) * …  ⊢ F3 (ee a) (ee b + 1) (ee c) (ee p + γ) (ee q + γ) * (↑a + (↑b + 4) + ↑q + 4 * g) = (↑b + 4 - 4 - ↑c) * F3 (ee a) (ee b) (ee c) (ee p + γ) (ee q + γ) + (↑a + ↑c + ↑p + 4 + 4 * g) * F3 (ee a) (ee b) (ee c + 1) (ee p + γ) (ee q + γ) -/ linear_combination 4 * this

omit F in
lemma alt_ap {f : ℕ → ℕ → ℕ → ℝ} (hf : ∀ m i j, f (m + 1) i j = f m (i + 1) j - f m i (j + 1)) {m k} (hm : m < 64) {y : ℕ → ℝ}
    (h : ∀ j < m + 1, Ap k (f 0 (m - j) j) (y j)) : Ap (k + 71) (f m 0 0) (∑ j ∈ range (m + 1), alt m j * y j) := by
  have e (m : ℕ) : ∀ f : ℕ → ℕ → ℕ → ℝ, (∀ m i j, f (m + 1) i j = f m (i + 1) j - f m i (j + 1)) →
      f m 0 0 = ∑ j ∈ range (m + 1), (m.choose j : ℝ) * ((-1) ^ j * f 0 (m - j) j) := by
    induction m with
    --> hm : m < 64;  h : ∀ j < m + 1, Ap k (f 0 (m - j) j) (y j)
    --> ⊢ ∀ (f : ℕ → ℕ → ℕ → ℝ), … → f 0 0 0 = ∑ j ∈ range (0 + 1), ↑(Nat.choose 0 j) * ((-1) ^ j * f 0 (0 - j) j)
    | zero => simp
    | succ m ih =>
      --> ih : ∀ (f : ℕ → ℕ → ℕ → ℝ), (∀ (m i j : ℕ), f (m + 1) i j = f m (i + 1) j - f m i (j + 1)) → f m 0 0 = ∑ j ∈ range (m + 1), ↑(m.choose j) * ((-1) ^ j * f 0 (m - j) j)
      --> ⊢ ∀ (f : ℕ → ℕ → ℕ → ℝ), … → f (m + 1) 0 0 = ∑ j ∈ range (m + 1 + 1), ↑((m + 1).choose j) * ((-1) ^ j * f 0 (m + 1 - j) j)
      intro f hf
      --> hf✝ : ∀ (m i j : ℕ), f✝ (m + 1) i j = f✝ m (i + 1) j - f✝ m i (j + 1)
      --> h : ∀ j < m✝ + 1, Ap k (f✝ 0 (m✝ - j) j) (y j)
      rw [ih (fun m => f (m + 1)) fun _ => hf _, sum_choose_succ_mul (fun j i => (-1) ^ j * f 0 i j), ← sum_add_distrib]
      --> ⊢ ∑ j ∈ range (m + 1), ↑(m.choose j) * ((-1) ^ j * f (0 + 1) (m - j) j) = ∑ x ∈ range (m + 1), (↑(m.choose x) * ((-1) ^ x * f 0 (m + 1 - x) x) + ↑(m.choose x) * ((-1) ^ (x + 1) * f 0 (m - x) (x + 1)))
      exact sum_congr rfl fun j hj => by rw [hf, Nat.sub_add_comm (mem_range_succ_iff.1 hj)]; /-> j : ℕ;  hj : j ∈ range (m + 1)  ⊢ ↑(m.choose j) * ((-1) ^ j * (f 0 (m - j + 1) j - f 0 (m - j) (j + 1))) = ↑(m.choose j) * ((-1) ^ j * f 0 (m - j + 1) j) + ↑(m.choose j) * ((-1) ^ (j + 1) * f 0 (m - j) (j + 1)) -/ ring
  refine (Ap.range (n := m + 1) 6 (by omega) fun j hj => (Ap.const (k := 64) (x := alt m j) ?_).mul (h j hj)).of ?_ rfl
  --> j : ℕ;  hj : j < m + 1  ⊢ |alt m j| ≤ 2 ^ 64
  · rw [alt, abs_mul, abs_neg_one_pow, one_mul, Nat.abs_cast]
    --> ⊢ ↑(m.choose j) ≤ 2 ^ 64
    exact_mod_cast (Nat.choose_le_two_pow m j).trans (Nat.pow_le_pow_right two_pos hm.le)
  --> ⊢ f m 0 0 = ∑ i ∈ range (m + 1), alt m i * f 0 (m - i) i
  · rw [e m f hf]; /-> ⊢ ∑ j ∈ range (m + 1), ↑(m.choose j) * ((-1) ^ j * f 0 (m - j) j) = ∑ i ∈ range (m + 1), alt m i * f 0 (m - i) i -/ exact sum_congr rfl fun j _ => by rw [alt]; /-> j : ℕ;  x✝ : j ∈ range (m + 1)  ⊢ ↑(m.choose j) * ((-1) ^ j * f 0 (m - j) j) = (-1) ^ j * ↑(m.choose j) * f 0 (m - j) j -/ ring

omit F in
lemma FF_p (a b c p q) : FF a b c (p + 4) q = FF a b c p q - FF a b (c + 4) p q := by
  simp only [FF, ee_four]; /-> ⊢ F3 (ee a) (ee b) (ee c) (ee p + 1 + γ) (ee q + γ) = F3 (ee a) (ee b) (ee c) (ee p + γ) (ee q + γ) - F3 (ee a) (ee b) (ee c + 1) (ee p + γ) (ee q + γ) -/ rw [add_right_comm, F3_p]
omit F in
lemma FF_swap (a b c p q) : FF a b c p q = FF a c b q p := F3_swap ..

lemma Fp_ap {a b c p q} (ha : a < 4) (hq : q < 4) (hp : p < 3 * ne) (hb : b < 4 * ne) (h : b + c + p < 6 * ne) : Ap 9500 (FF a b c p q) (Fp a b c p q) := by
  have hn := F.ne
  --> hn : 4 ≤ ne ∧ ne ≤ 64
  exact (alt_ap (f := fun m _ j => FF a b (c + 4 * j) (p % 4 + 4 * m) q) (m := p / 4) (k := 9420) (fun m _ j => FF_p a b (c + 4 * j) (p % 4 + 4 * m) q) (by omega)
    fun j hj => (F1_ap F ha (Nat.mod_lt p four_pos) hq b (c + 4 * j) (by omega)).mono (by omega)).of (by simp [Nat.mod_add_div]) rfl

lemma Fa_ap {a b c p} (hp : a + p < 3 * ne) (hb : a + b + p < 4 * ne) (h : c < 2 * ne) : Ap 9600 (FF a b c p 0) (Fa a b c p) := by
  have hn := F.ne
  --> hn : 4 ≤ ne ∧ ne ≤ 64
  refine (alt_ap (f := fun m i j => FF (a % 4 + 4 * m) (b + 4 * j) c (p + 4 * i) 0) (m := a / 4) (k := 9500) (fun m i j => ?_) (by omega)
    fun j hj => ?_).of (by simp [Nat.mod_add_div]) rfl
  --> m i j : ℕ
  --> ⊢ FF (a % 4 + 4 * (m + 1)) (b + 4 * j) c (p + 4 * i) 0 = FF (a % 4 + 4 * m) (b + 4 * j) c (p + 4 * (i + 1)) 0 - FF (a % 4 + 4 * m) (b + 4 * (j + 1)) c (p + 4 * i) 0
  · simp only [FF, mul_add_one, ← add_assoc, ee_four]; /-> ⊢ F3 (ee (a % 4 + 4 * m) + 1) (ee (b + 4 * j)) (ee c) (ee (p + 4 * i) + γ) (ee 0 + γ) = F3 (ee (a % 4 + 4 * m)) (ee (b + 4 * j)) (ee c) (ee (p + 4 * i) + 1 + γ) (ee 0 + γ) - F3 (ee (a % 4 + 4 * m)) (ee (b + 4 * j) + 1) (ee c) (ee (p + 4 * i) + γ) (ee 0 + γ) -/ rw [F3_a, add_right_comm _ γ]
  --> j : ℕ;  hj : j < a / 4 + 1
  --> ⊢ Ap 9500 (FF (a % 4 + 4 * 0) (b + 4 * j) c (p + 4 * (a / 4 - j)) 0) (FA (a % 4) c (p + 4 * (a / 4 - j)) (b + 4 * j))
  · rw [FA, if_pos (by omega)]; /-> ⊢ Ap 9500 … (Fp (a % 4) (b + 4 * j) c (p + 4 * (a / 4 - j)) 0) -/ exact Fp_ap F (by omega) (by omega) (by omega) (by omega) (by omega)

lemma T2_ap {b c p q} (hb : b < ne) (hc : c < ne) (hp : p < 2 * ne) (hq : q < 2 * ne) : Ap 9600 (FF 0 b c p q) (T2 c p b q) := by
  have hn := F.ne
  --> hn : 4 ≤ ne ∧ ne ≤ 64
  refine (alt_ap (f := fun m _ j => FF 0 (b + 4 * j) c p (q % 4 + 4 * m)) (m := q / 4) (k := 9500) (fun m i j => ?_) (by omega)
    fun j hj => ?_).of (by simp [Nat.mod_add_div]) rfl
  --> m i j : ℕ
  --> ⊢ FF 0 (b + 4 * j) c p (q % 4 + 4 * (m + 1)) = FF 0 (b + 4 * j) c p (q % 4 + 4 * m) - FF 0 (b + 4 * (j + 1)) c p (q % 4 + 4 * m)
  · simp only [FF_swap 0 _ c, mul_add_one, ← add_assoc, FF_p]
  --> j : ℕ;  hj : j < q / 4 + 1
  --> ⊢ Ap 9500 (FF 0 (b + 4 * j) c p (q % 4 + 4 * 0)) (FB (q % 4) c p (b + 4 * j))
  · exact Fp_ap F (by omega) (by omega) (by omega) (by omega) (by omega)

omit F in
def m2 {n} (i j : Fin n) (a b : ℕ) (v : V n) : ℝ := pw (ee a) (v i ^ 2) * pw (ee b) (v j ^ 2)

omit F in
lemma Y_m2 {n} {i j : Fin n} (h : i ≠ j) (a b) : Y γ i j (m2 i j a b) = fun v => pw γ (v i ^ 2 + v j ^ 2) *
    (pw (ee a) (v i ^ 2) * pw (ee b) (v j ^ 2) - B2 (ee a) (ee b) * pw (ee a + ee b) (v i ^ 2 + v j ^ 2)) := funext (Y_mono γ h _ _)

lemma k2_ap {n} {i j : Fin n} (h : i ≠ j) {a b c d} (ha : a < ne) (hb : b < ne) (hc : c < ne) (hd : d < ne) :
    Ap 830 (Ex fun v => Y γ i j (m2 i j a b) v * m2 i j c d v) (k2 1 a b c d) ∧
    Ap 830 (Ex fun v => m2 i j a b v * Y γ i j (m2 i j c d) v) (k2 1 a b c d) ∧
    Ap 830 (Ex fun v => Y γ i j (m2 i j a b) v * Y γ i j (m2 i j c d) v) (k2 2 a b c d) := by
  have key (r) (hr : r < 3) := (r2_ap F hr (e := a + b + c + d) (by omega)).mul ((be_ap F (a := a + c) (b := b + d) (by omega) (by omega)).sub
    ((be_ap F (a := a) (b := b) (by omega) (by omega)).mul (be_ap F (a := c) (b := d) (by omega) (by omega))))
  --> key : ∀ r < 3, Ap (322 + (max 249 (249 + 249 + 1) + 1) + 1) (rf 1 (↑(ee (a + b + c + d)) + ↑r * g) * (B2 (ee (a + c)) (ee (b + d)) - B2 (ee a) (ee b) * B2 (ee c) (ee d))) (r2 r (a + b + c + d) * (be (a + c) (b + d) - be a b * be c d))
  have b0 : B2 0 0 = 1 := by simp [B2, rf_zero]
  let T (a b p : ℝ≥0) (v : V n) := pw a (v i ^ 2) * pw b (v j ^ 2) * pw p (v i ^ 2 + v j ^ 2)
  have gT (a b p) : Good (T a b p) := by simp only [T]; /-> ⊢ Good fun v => pw a (v i ^ 2) * pw b (v j ^ 2) * pw p (v i ^ 2 + v j ^ 2) -/ good
  have e (w : ℝ≥0) (s t : ℝ) : Ex (fun v => pw w (v i ^ 2 + v j ^ 2) * (m2 i j a b v - s * pw (ee a + ee b) (v i ^ 2 + v j ^ 2)) *
      (m2 i j c d v - t * pw (ee c + ee d) (v i ^ 2 + v j ^ 2))) =
      rf 1 (ee (a + b + c + d) + w) * (B2 (ee (a + c)) (ee (b + d)) - s * B2 (ee c) (ee d) - t * B2 (ee a) (ee b) + s * t) := by
    trans Ex fun v => T (ee (a + c)) (ee (b + d)) w v - s * T (ee c) (ee d) (ee a + ee b + w) v - t * T (ee a) (ee b) (ee c + ee d + w) v
      + s * t * T 0 0 (ee a + ee b + ee c + ee d + w) v
    --> ⊢ … = Ex fun v => T (ee (a + c)) (ee (b + d)) w v - s * T (ee c) (ee d) (ee a + ee b + w) v - t * T (ee a) (ee b) (ee c + ee d + w) v + s * t * T 0 0 (ee a + ee b + ee c + ee d + w) v
    · congr 1; ext v; simp (disch := positivity) only [T, m2, ee_add, pw_add, pw_zero]; /-> v : V n  ⊢ (long) -/ ring
    --> ⊢ (Ex fun v => T (ee (a + c)) (ee (b + d)) w v - s * T (ee c) (ee d) (ee a + ee b + w) v - t * T (ee a) (ee b) (ee c + ee d + w) v + s * t * T 0 0 (ee a + ee b + ee c + ee d + w) v) = …
    rw [Ex_add (by good) (by good), Ex_sub (by good) (by good), Ex_sub (by good) (by good)]
    --> ⊢ (((Ex (T (ee (a + c)) (ee (b + d)) w) - Ex fun v => …) - Ex fun v => …) + Ex fun v => …) = …
    simp only [Ex_mul]; simp only [T, Ex_two h, b0]; push_cast; /-> ⊢ B2 (ee (a + c)) (ee (b + d)) * rf 1 ((↑a + ↑c) / 4 + (↑b + ↑d) / 4 + ↑w) - s * (B2 (ee c) (ee d) * rf 1 (↑c / 4 + ↑d / 4 + (↑a / 4 + ↑b / 4 + ↑w))) - t * (B2 (ee a) (ee b) * rf 1 (↑a / 4 + ↑b / 4 + (↑c / 4 + ↑d / 4 + ↑w))) + s * t * (1 * rf 1 (0 + 0 + (↑a / 4 + ↑b / 4 + ↑c / 4 + ↑d / 4 + ↑w))) = rf 1 ((↑a + ↑b + ↑c + ↑d) / 4 + ↑w) * … -/ ring_nf
  simp only [Y_m2 h]
  refine ⟨(key 1 (by omega)).of (Eq.trans ?_ ((e γ (B2 (ee a) (ee b)) 0).trans ?_)) rfl,
    (key 1 (by omega)).of (Eq.trans ?_ ((e γ 0 (B2 (ee c) (ee d))).trans ?_)) rfl,
    (key 2 (by omega)).of (Eq.trans ?_ ((e (γ + γ) (B2 (ee a) (ee b)) (B2 (ee c) (ee d))).trans ?_)) rfl⟩
  --> ⊢ (Ex fun v => pw γ (v i ^ 2 + v j ^ 2) * (pw (ee a) (v i ^ 2) * pw (ee b) (v j ^ 2) - B2 (ee a) (ee b) * pw (ee a + ee b) (v i ^ 2 + v j ^ 2)) * m2 i j c d v) = Ex fun v => pw γ (v i ^ 2 + v j ^ 2) * (m2 i j a b v - B2 (ee a) (ee b) * pw (ee a + ee b) (v i ^ 2 + v j ^ 2)) * (m2 i j c d v - 0 * pw (ee c + ee d) (v i ^ 2 + v j ^ 2))
  all_goals first
    | (refine congrArg Ex (funext fun v => ?_); simp (disch := positivity) only [m2, pw_add]; ring1)
    | (push_cast [γ_coe F]; ring_nf)

lemma k3_ap {n} {i j k : Fin n} (h1 : i ≠ j) (h2 : i ≠ k) (h3 : j ≠ k) {a b c d e f} (ha : a < ne) (hb : b < ne) (hc : c < ne)
    (hd : d < ne) (he : e < ne) (hf : f < ne) :
    Ap 10700 (Ex fun v => pw (ee c) (v k ^ 2) * Y γ i j (m2 i j a b) v * (pw (ee f) (v j ^ 2) * Y γ i k (m2 i k d e) v)) (k3 a b c d e f) := by
  have b1 := be_ap F (a := a) (b := b) (by omega) (by omega)
  --> b1 : Ap 249 (B2 (ee a) (ee b)) (be a b)
  have b2 := be_ap F (a := d) (b := e) (by omega) (by omega)
  --> b2 : Ap 249 (B2 (ee d) (ee e)) (be d e)
  refine ((r3_ap F (e := a + b + c + d + e + f) (by omega)).mul
    (((Fa_ap F (a := a + d) (b := b + f) (c := c + e) (p := 0) (by omega) (by omega) (by omega)).sub
    (b2.mul (Fa_ap F (a := a) (b := c) (c := b + f) (p := d + e) (by omega) (by omega) (by omega)))).sub
    (b1.mul ((Fa_ap F (a := d) (b := f) (c := c + e) (p := a + b) (by omega) (by omega) (by omega)).sub
    (b2.mul (T2_ap F (p := a + b) (q := d + e) hf hc (by omega) (by omega))))))).of ?_ rfl
  --> ⊢ … = rf (3 / 2) (↑(ee (a + b + c + d + e + f)) + 2 * g) * (FF (a + d) (b + f) (c + e) 0 0 - B2 (ee d) (ee e) * FF a c (b + f) (d + e) 0 - B2 (ee a) (ee b) * (FF d f (c + e) (a + b) 0 - B2 (ee d) (ee e) * FF 0 f c (a + b) (d + e)))
  let T (a b c p q : ℕ) := mo (ee a) (ee b) (ee c) (ee p + γ) (ee q + γ) i j k
  have gT (a b c p q) : Good (T a b c p q) := mo_good ..
  have eT (a' b' c' p q) (h : a + b + c + d + e + f = a' + b' + c' + p + q) :
      Ex (T a' b' c' p q) = FF a' b' c' p q * rf (3 / 2) (ee (a + b + c + d + e + f) + 2 * g) := by
    rw [Ex_mo h1 h2 h3, h]; congr 2; push_cast [γ_coe F]; /-> ⊢ ↑a' / 4 + ↑b' / 4 + ↑c' / 4 + (↑p / 4 + g) + (↑q / 4 + g) = (↑a' + ↑b' + ↑c' + ↑p + ↑q) / 4 + 2 * g -/ ring
  trans Ex fun v => T (a + d) (b + f) (c + e) 0 0 v - B2 (ee d) (ee e) * T a (b + f) c 0 (d + e) v - B2 (ee a) (ee b) * T d f (c + e) (a + b) 0 v
    + B2 (ee a) (ee b) * B2 (ee d) (ee e) * T 0 f c (a + b) (d + e) v
  --> ⊢ … = Ex fun v => T (a + d) (b + f) (c + e) 0 0 v - B2 (ee d) (ee e) * T a (b + f) c 0 (d + e) v - B2 (ee a) (ee b) * T d f (c + e) (a + b) 0 v + B2 (ee a) (ee b) * B2 (ee d) (ee e) * T 0 f c (a + b) (d + e) v
  · congr 1; ext v; simp (disch := positivity) only [Y_m2 h1, Y_m2 h2, T, mo, ee_add, pw_add, pw_zero, ee_zero]; ring
  --> ⊢ (Ex fun v => T (a + d) (b + f) (c + e) 0 0 v - B2 (ee d) (ee e) * T a (b + f) c 0 (d + e) v - B2 (ee a) (ee b) * T d f (c + e) (a + b) 0 v + B2 (ee a) (ee b) * B2 (ee d) (ee e) * T 0 f c (a + b) (d + e) v) = …
  clear_value T
  rw [Ex_add (by good) (by good), Ex_sub (by good) (by good), Ex_sub (by good) (by good)]
  --> ⊢ (((Ex (T (a + d) (b + f) (c + e) 0 0) - Ex fun v => …) - Ex fun v => …) + Ex fun v => …) = …
  simp (disch := omega) only [Ex_mul, eT]; rw [FF_swap a c]; ring

end Kac
end

/-! ## The trial function, and its first moments -/
noncomputable section
namespace Kac
open Real Finset Numerics
open scoped NNReal
variable {n : ℕ}
attribute [local irreducible] Facts

/-- The sum, over all ways to give the exponents to different particles of `I`, of the product of powers. -/
def S : List ℕ → Finset (Fin n) → V n → ℝ
  | [], _, _ => 1
  | a :: l, I, v => ∑ i ∈ I, pw (ee a) (v i ^ 2) * S l (I.erase i) v

lemma S_good (l) (I : Finset (Fin n)) : Good (S l I) := by
  induction l generalizing I with
  --> ⊢ Good (S [] I)
  | nil => exact Good.const 1
  --> a : ℕ;  ih : ∀ (I : Finset (Fin n)), Good (S l I)  ⊢ Good (S (a :: l) I)
  | cons a l ih => exact Good.sum _ fun i _ => by good
lemma S_dep (l) (I : Finset (Fin n)) : Dep I (S l I) := by
  induction l generalizing I with
  --> ⊢ Dep I (S [] I)
  | nil => exact fun _ _ _ => rfl
  --> a : ℕ;  ih : ∀ (I : Finset (Fin n)), Dep I (S l I)  ⊢ Dep I (S (a :: l) I)
  | cons a l ih => exact fun v w h => sum_congr rfl fun i hi => by rw [h i hi, ih _ v w fun j hj => h j (mem_of_mem_erase hj)]
lemma S_hom (l) (I : Finset (Fin n)) : Hom (ee l.sum) (S l I) := by
  induction l generalizing I with
  --> ⊢ Hom (↑(ee [].sum)) (S [] I)
  | nil => intro t _ v; /-> t : ℝ;  a✝ : 0 < t;  v : V n  ⊢ S [] I (t • v) = (t ^ 2) ^ ↑(ee [].sum) * S [] I v -/ simp [S]
  | cons a l ih =>
    --> a : ℕ;  ih : ∀ (I : Finset (Fin n)), Hom (↑(ee l.sum)) (S l I)
    --> ⊢ Hom (↑(ee (a :: l).sum)) (S (a :: l) I)
    intro t ht v; rw [S, S, mul_sum, List.sum_cons, ee_add]
    --> t : ℝ;  ht : 0 < t;  v : V n
    --> ⊢ ∑ i ∈ I, pw (ee a) ((t • v) i ^ 2) * S l (I.erase i) (t • v) = ∑ i ∈ I, (t ^ 2) ^ ↑(ee a + ee l.sum) * (pw (ee a) (v i ^ 2) * S l (I.erase i) v)
    exact sum_congr rfl fun i _ => ((Hom.one (ee a) i).mul (ih _)) t ht v
lemma S_zero {l} {I : Finset (Fin n)} (h : #I < l.length) (v) : S l I v = 0 := by
  induction l generalizing I with
  --> h : #I < [].length  ⊢ S [] I v = 0
  | nil => simp at h
  --> a : ℕ;  ih : ∀ {I : Finset (Fin n)}, #I < l.length → S l I v = 0;  h : #I < (a :: l).length
  --> ⊢ S (a :: l) I v = 0
  | cons a l ih => exact sum_eq_zero fun i hi => by rw [ih (by have := card_erase_add_one hi; simp at h; omega), mul_zero]
lemma S_union (a l) {I J : Finset (Fin n)} (h : Disjoint I J) (v) : S (a :: l) (I ∪ J) v =
    ∑ i ∈ I, pw (ee a) (v i ^ 2) * S l (I.erase i ∪ J) v + ∑ i ∈ J, pw (ee a) (v i ^ 2) * S l (I ∪ J.erase i) v := by
  rw [S, sum_union h]; congr 1 <;> refine sum_congr rfl fun i hi => ?_ <;> rw [erase_union_distrib]
  --> i : Fin n;  hi : i ∈ I
  --> ⊢ pw (ee a) (v i ^ 2) * S l (I.erase i ∪ J.erase i) v = pw (ee a) (v i ^ 2) * S l (I.erase i ∪ J) v
  · rw [erase_eq_of_notMem (disjoint_left.1 h hi)]
  --> i : Fin n;  hi : i ∈ J
  --> ⊢ pw (ee a) (v i ^ 2) * S l (I.erase i ∪ J.erase i) v = pw (ee a) (v i ^ 2) * S l (I ∪ J.erase i) v
  · rw [erase_eq_of_notMem (disjoint_right.1 h hi)]
lemma S_mean (l) (I : Finset (Fin n)) : Ex (S l I) = (∏ i ∈ range l.length, ((#I - i : ℕ) : ℝ)) * (l.map fun a => rf (1 / 2) (ee a)).prod := by
  induction l generalizing I with
  --> ⊢ Ex (S [] I) = (∏ i ∈ range [].length, ↑(#I - i)) * (List.map (fun a => rf (1 / 2) ↑(ee a)) []).prod
  | nil => exact (Ex_const (n := n) 1).trans (by simp)
  | cons a l ih =>
    --> a : ℕ
    --> ih : ∀ (I : Finset (Fin n)), Ex (S l I) = (∏ i ∈ range l.length, ↑(#I - i)) * (List.map (fun a => rf (1 / 2) ↑(ee a)) l).prod
    --> ⊢ Ex (S (a :: l) I) = (∏ i ∈ range (a :: l).length, ↑(#I - i)) * (List.map (fun a => rf (1 / 2) ↑(ee a)) (a :: l)).prod
    have hS := @S_good n
    --> hS : ∀ (l : List ℕ) (I : Finset (Fin n)), Good (S l I)
    refine (Ex_sum _ fun i _ => by good).trans ?_
    --> ⊢ (∑ i ∈ I, Ex fun v => pw (ee a) (v i ^ 2) * S l (I.erase i) v) = …
    rw [sum_congr rfl fun i hi => by rw [Ex_pw_mul (notMem_erase i I) _ (S_dep _ _) (S_good _ _).1, ih, card_erase_of_mem hi]]
    --> ⊢ ∑ i ∈ I, rf (1 / 2) ↑(ee a) * ((∏ i ∈ range l.length, ↑(#I - 1 - i)) * (List.map (fun a => rf (1 / 2) ↑(ee a)) l).prod) = …
    simp only [sum_const, nsmul_eq_mul, List.length_cons, prod_range_succ', List.map_cons, List.prod_cons, Nat.sub_sub, add_comm 1, Nat.sub_zero]; /-> ⊢ ↑(#I) * (rf (1 / 2) ↑(ee a) * ((∏ x ∈ range l.length, ↑(#I - (x + 1))) * …)) = (∏ k ∈ range l.length, ↑(#I - (k + 1))) * ↑(#I) * (rf (1 / 2) ↑(ee a) * (List.map (fun a => rf (1 / 2) ↑(ee a)) l).prod) -/ ring

def Ls (t : ℕ) : List ℕ := if tl t < t then hd t :: Ls (tl t) else []
@[simp] lemma Ls_zero : Ls 0 = [] := by rw [Ls]; /-> ⊢ (if tl 0 < 0 then hd 0 :: Ls (tl 0) else []) = [] -/ simp
/-- The symmetric monomial. -/
def ms (t : ℕ) (I : Finset (Fin n)) (v : V n) : ℝ := (au t : ℝ)⁻¹ * S (Ls t) I v
lemma ms_good (t) (I : Finset (Fin n)) : Good (ms t I) := (Good.const _).mul (S_good _ _)
@[fun_prop] lemma ms_cont (t) (I : Finset (Fin n)) : Continuous (ms t I) := (ms_good t I).1
lemma ms_dep (t) (I : Finset (Fin n)) : Dep I (ms t I) := fun v w h => by rw [ms, ms, S_dep _ _ v w h]
lemma ms_rot (t) {I : Finset (Fin n)} {i j} (hi : i ∉ I) (hj : j ∉ I) (θ v) : ms t I (rot i j θ v) = ms t I v :=
  ms_dep t I _ _ fun k hk => by simp [rot, ne_of_mem_of_not_mem hk hi, ne_of_mem_of_not_mem hk hj]
lemma Dep.Y {I : Finset (Fin n)} {f} (h : Dep I f) {i j} (hi : i ∈ I) (hj : j ∈ I) : Dep I (Y γ i j f) := fun v w e => by
  --> ⊢ Kac.Y γ i j f v = Kac.Y γ i j f w
  have this (θ) : f (rot i j θ v) = f (rot i j θ w) := h _ _ fun k hk => by simp only [rot, e i hi, e j hj, e k hk]
  simp only [Kac.Y, Pr, this, h v w e, e i hi, e j hj]
lemma Y_nil (i j : Fin n) (I v) : Y γ i j (ms 0 I) v = 0 := by simp [Y, Pr, ms, S]

/-- A family of functions of the particles in `I`, with one for each list. -/
structure Fam (I : Finset (Fin n)) (f : ℕ → V n → ℝ) : Prop where
  good : ∀ t < nn, Good (f t)
  dep : ∀ t, Dep I (f t)
lemma fam_ms (I : Finset (Fin n)) : Fam I (ms · I) := ⟨fun t _ => ms_good t I, fun t => ms_dep t I⟩

def cv (k l m : ℕ) : ℝ := ∑ i ∈ range (np l (k / 3 + 2) - 1), ∑ j ∈ range (np m (k / 3 + 2) - 1),
  AA k (tid (sl l (i + 1))) (tid (sl m (j + 1))) * BB k (sr l (i + 1)) (sr m (j + 1))
def c3 := cv 3
def c4 := cv 2
def el (r l m : ℕ) : ℝ := N * ((N - 1 : ℕ) * if r = 1 then cv 0 l m else 2 * cv 1 l m + (N - 2 : ℕ) * (4 * cv 3 l m + (N - 3 : ℕ) * cv 2 l m))

lemma sum_triangle (X : ℕ → ℕ → ℝ) (hX : ∀ a b, X a b = X b a) (M) : ∑ a ∈ range M, ∑ b ∈ range M, X a b =
    ∑ a ∈ range M, ∑ b ∈ range (a + 1), ((if b = a then 1 else 2 : ℕ) : ℝ) * X a b := by
  induction M with
  --> ⊢ ∑ a ∈ range 0, ∑ b ∈ range 0, X a b = ∑ a ∈ range 0, ∑ b ∈ range (a + 1), ↑(if b = a then 1 else 2) * X a b
  | zero => rfl
  | succ M ih =>
    --> ih : ∑ a ∈ range M, ∑ b ∈ range M, X a b = ∑ a ∈ range M, ∑ b ∈ range (a + 1), ↑(if b = a then 1 else 2) * X a b
    --> ⊢ ∑ a ∈ range (M + 1), ∑ b ∈ range (M + 1), X a b = ∑ a ∈ range (M + 1), …
    push_cast at ih ⊢
    --> ih : ∑ a ∈ range M, ∑ b ∈ range M, X a b = ∑ x ∈ range M, ∑ x_1 ∈ range (x + 1), (if x_1 = x then 1 else 2) * X x x_1
    --> ⊢ … = ∑ x ∈ range (M + 1), ∑ x_1 ∈ range (x + 1), (if x_1 = x then 1 else 2) * X x x_1
    rw [sum_range_succ, sum_range_succ (fun a => ∑ b ∈ range (a + 1), _), ← ih]
    --> ⊢ ∑ x ∈ range M, ∑ b ∈ range (M + 1), X x b + ∑ b ∈ range (M + 1), X M b = ∑ a ∈ range M, ∑ b ∈ range M, X a b + ∑ b ∈ range (M + 1), (if b = M then 1 else 2) * X M b
    simp only [sum_range_succ, sum_add_distrib, hX _ M, if_true]
    --> ⊢ ∑ x ∈ range M, ∑ b ∈ range M, X x b + ∑ x ∈ range M, X M x + (∑ x ∈ range M, X M x + X M M) = ∑ x ∈ range M, ∑ b ∈ range M, X x b + (∑ b ∈ range M, (if b = M then 1 else 2) * X M b + 1 * X M M)
    rw [sum_congr rfl (f := fun b => (if b = M then 1 else 2) * X M b) fun b hb => by rw [if_neg (mem_range.1 hb).ne], ← mul_sum]; /-> ⊢ … = ∑ x ∈ range M, ∑ b ∈ range M, X x b + (2 * ∑ i ∈ range M, X M i + 1 * X M M) -/ ring

variable (F : Facts)
include F

lemma tl_lt {t} (h : t < nn) : tl t < nn := by
  rcases F.cons t h with rfl | h'
  --> h : 0 < nn  ⊢ tl 0 < nn
  · rwa [F.nil.2.1]
  --> h' : tl t < t ∧ ln t = ln (tl t) + 1 ∧ dg t = hd t + dg (tl t)
  · omega
lemma Ls_cons {t} (h : t < nn) (h0 : t ≠ 0) : Ls t = hd t :: Ls (tl t) := by
  rw [Ls, if_pos ((F.cons t h).resolve_left h0).1]
lemma Ls_len {t} (h : t < nn) : (Ls t).length = ln t ∧ (Ls t).sum = dg t := by
  induction t using Nat.strong_induction_on with | _ t ih =>
  --> ih : ∀ m < t, m < nn → (Ls m).length = ln m ∧ (Ls m).sum = dg m
  rcases F.cons t h with rfl | ⟨h1, h2, h3⟩
  --> ih : ∀ m < 0, m < nn → (Ls m).length = ln m ∧ (Ls m).sum = dg m;  h : 0 < nn
  --> ⊢ (Ls 0).length = ln 0 ∧ (Ls 0).sum = dg 0
  · simp [F.nil]
  --> h1 : tl t < t;  h2 : ln t = ln (tl t) + 1;  h3 : dg t = hd t + dg (tl t)
  · rw [Ls_cons F h (by omega)]; /-> ⊢ (hd t :: Ls (tl t)).length = ln t ∧ (hd t :: Ls (tl t)).sum = dg t -/ simp [ih _ h1 (by omega), h2, h3]
lemma au_pos {t} (h : t < nn) : (0 : ℝ) < au t := by exact_mod_cast (F.node t h).2.2.2.1
lemma ms_zero {t} (h : t < nn) {I : Finset (Fin n)} (hl : #I < ln t) : ms t I = fun _ => 0 := by
  ext v; /-> v : V n  ⊢ ms t I v = 0 -/ rw [ms, S_zero (by rwa [(Ls_len F h).1]), mul_zero]
lemma ms_hom {t} (h : t < nn) (I : Finset (Fin n)) : Hom (ee (dg t)) (ms t I) := fun s hs v => by
  --> ⊢ ms t I (s • v) = (s ^ 2) ^ ↑(ee (dg t)) * ms t I v
  rw [ms, ms, S_hom _ _ s hs, (Ls_len F h).2]; /-> ⊢ (↑(au t))⁻¹ * ((s ^ 2) ^ ↑(ee (dg t)) * S (Ls t) I v) = (s ^ 2) ^ ↑(ee (dg t)) * ((↑(au t))⁻¹ * S (Ls t) I v) -/ ring

lemma S_split {t} (h : t < nn) {I J : Finset (Fin n)} (hd : Disjoint I J) (v) :
    S (Ls t) (I ∪ J) v = ∑ j ∈ range (ns t), (sc t j : ℝ) * (S (Ls (sl t j)) I v * S (Ls (sr t j)) J v) := by
  induction t using Nat.strong_induction_on generalizing I J with | _ t ih =>
  --> ih : ∀ m < t, m < nn → ∀ {I J : Finset (Fin n)}, Disjoint I J → S (Ls m) (I ∪ J) v = ∑ j ∈ range (ns m), ↑(sc m j) * (S (Ls (sl m j)) I v * S (Ls (sr m j)) J v)
  by_cases h0 : t = 0
  --> h0 : t = 0
  · simp [h0, F.nil, S]
  --> h0 : ¬t = 0
  have ih := @ih _ ((F.cons t h).resolve_left h0).1 (tl_lt F h)
  --> ih : ∀ {I J : Finset (Fin n)}, Disjoint I J → S (Ls (tl t)) (I ∪ J) v = ∑ j ∈ range (ns (tl t)), ↑(sc (tl t) j) * (S (Ls (sl (tl t) j)) I v * S (Ls (sr (tl t) j)) J v)
  have mv (i) (hi : i ∈ range (ns (tl t))) := (F.moves t h i (mem_range.1 hi)).resolve_left h0
  --> mv : ∀ i ∈ range (ns (tl t)), ml t i < ns t ∧ mr t i < ns t ∧ sl t (ml t i) ≠ 0 ∧ Numerics.hd (sl t (ml t i)) = Numerics.hd t ∧ tl (sl t (ml t i)) = sl (tl t) i ∧ sr t (ml t i) = sr (tl t) i ∧ sr t (mr t i) ≠ 0 ∧ Numerics.hd (sr t (mr t i)) = Numerics.hd t ∧ tl (sr t (mr t i)) = sr (tl t) i ∧ sl t (mr t i) = sl (tl t) i
  have key (X : ℕ → ℝ) : ∑ j ∈ range (ns t), (sc t j : ℝ) * X j = ∑ i ∈ range (ns (tl t)), sc (tl t) i * (X (ml t i) + X (mr t i)) := by
    rw [sum_congr rfl fun j hj => by rw [(F.count t h j (mem_range.1 hj)).resolve_left h0]]
    --> ⊢ ∑ j ∈ range (ns t), ↑(∑ i ∈ range (ns (tl t)), ((if ml t i = j then sc (tl t) i else 0) + if mr t i = j then sc (tl t) i else 0)) * X j = …
    push_cast; simp only [sum_mul]; rw [sum_comm]
    --> ⊢ ∑ y ∈ range (ns (tl t)), ∑ x ∈ range (ns t), ((if ml t y = x then ↑(sc (tl t) y) else 0) + if mr t y = x then ↑(sc (tl t) y) else 0) * X x = …
    refine sum_congr rfl fun i hi => ?_
    --> i : ℕ;  hi : i ∈ range (ns (tl t))
    --> ⊢ ∑ x ∈ range (ns t), ((if ml t i = x then ↑(sc (tl t) i) else 0) + if mr t i = x then ↑(sc (tl t) i) else 0) * X x = …
    simp [add_mul, sum_add_distrib, (mv i hi).1, (mv i hi).2.1, mul_add]
  rw [key, Ls_cons F h h0, S_union _ _ hd]
  --> ⊢ ∑ i ∈ I, pw (ee (Numerics.hd t)) (v i ^ 2) * S (Ls (tl t)) (I.erase i ∪ J) v + ∑ i ∈ J, pw (ee (Numerics.hd t)) (v i ^ 2) * S (Ls (tl t)) (I ∪ J.erase i) v = ∑ i ∈ range (ns (tl t)), ↑(sc (tl t) i) * (S (Ls (sl t (ml t i))) I v * S (Ls (sr t (ml t i))) J v + S (Ls (sl t (mr t i))) I v * S (Ls (sr t (mr t i))) J v)
  simp only [ih (hd.mono_left (erase_subset _ _)), ih (hd.mono_right (erase_subset _ _)), mul_sum]
  --> ⊢ ∑ x ∈ I, ∑ i ∈ range (ns (tl t)), pw (ee (Numerics.hd t)) (v x ^ 2) * (↑(sc (tl t) i) * (S (Ls (sl (tl t) i)) (I.erase x) v * S (Ls (sr (tl t) i)) J v)) + ∑ x ∈ J, ∑ i ∈ range (ns (tl t)), pw (ee (Numerics.hd t)) (v x ^ 2) * (↑(sc (tl t) i) * (S (Ls (sl (tl t) i)) I v * S (Ls (sr (tl t) i)) (J.erase x) v)) = …
  rw [sum_comm, sum_comm (s := J), ← sum_add_distrib]
  --> ⊢ ∑ x ∈ range (ns (tl t)), (∑ x_1 ∈ I, pw (ee (Numerics.hd t)) (v x_1 ^ 2) * (↑(sc (tl t) x) * (S (Ls (sl (tl t) x)) (I.erase x_1) v * S (Ls (sr (tl t) x)) J v)) + ∑ x_1 ∈ J, pw (ee (Numerics.hd t)) (v x_1 ^ 2) * (↑(sc (tl t) x) * (S (Ls (sl (tl t) x)) I v * S (Ls (sr (tl t) x)) (J.erase x_1) v))) = …
  refine sum_congr rfl fun i hi => ?_
  --> i : ℕ;  hi : i ∈ range (ns (tl t))
  --> ⊢ ∑ x ∈ I, pw (ee (Numerics.hd t)) (v x ^ 2) * (↑(sc (tl t) i) * (S (Ls (sl (tl t) i)) (I.erase x) v * S (Ls (sr (tl t) i)) J v)) + ∑ x ∈ J, pw (ee (Numerics.hd t)) (v x ^ 2) * (↑(sc (tl t) i) * (S (Ls (sl (tl t) i)) I v * S (Ls (sr (tl t) i)) (J.erase x) v)) = …
  obtain ⟨a1, a2, a3, a4, a5, a6, a7, a8, a9, a10⟩ := mv i hi
  --> a1 : ml t i < ns t;  a2 : mr t i < ns t;  a3 : sl t (ml t i) ≠ 0
  --> a4 : Numerics.hd (sl t (ml t i)) = Numerics.hd t;  a5 : tl (sl t (ml t i)) = sl (tl t) i
  --> a6 : sr t (ml t i) = sr (tl t) i;  a7 : sr t (mr t i) ≠ 0
  --> a8 : Numerics.hd (sr t (mr t i)) = Numerics.hd t;  a9 : tl (sr t (mr t i)) = sr (tl t) i
  --> a10 : sl t (mr t i) = sl (tl t) i
  rw [Ls_cons F (F.split t h _ a1).1 a3, Ls_cons F (F.split t h _ a2).2.1 a7, a4, a5, a6, a8, a9, a10]
  --> ⊢ … = ↑(sc (tl t) i) * (S (Numerics.hd t :: Ls (sl (tl t) i)) I v * S (Ls (sr (tl t) i)) J v + S (Ls (sl (tl t) i)) I v * S (Numerics.hd t :: Ls (sr (tl t) i)) J v)
  simp only [S, mul_add, sum_mul, mul_sum]; /-> ⊢ … = ∑ i_1 ∈ I, ↑(sc (tl t) i) * (pw (ee (Numerics.hd t)) (v i_1 ^ 2) * S (Ls (sl (tl t) i)) (I.erase i_1) v * S (Ls (sr (tl t) i)) J v) + ∑ i_1 ∈ J, ↑(sc (tl t) i) * (S (Ls (sl (tl t) i)) I v * (pw (ee (Numerics.hd t)) (v i_1 ^ 2) * S (Ls (sr (tl t) i)) (J.erase i_1) v)) -/ congr 1 <;> exact sum_congr rfl fun _ _ => by ring

lemma ms_split {t} (h : t < nn) {I J : Finset (Fin n)} (hs : J ⊆ I) :
    ms t I = fun v => ∑ j ∈ range (ns t), ms (sl t j) J v * ms (sr t j) (I \ J) v := by
  ext v
  --> v : V n  ⊢ ms t I v = ∑ j ∈ range (ns t), ms (sl t j) J v * ms (sr t j) (I \ J) v
  conv_lhs => rw [ms, ← union_sdiff_of_subset hs, S_split F h disjoint_sdiff, mul_sum]
  --> ⊢ ∑ i ∈ range (ns t), (↑(au t))⁻¹ * (↑(sc t i) * (S (Ls (sl t i)) J v * S (Ls (sr t i)) (I \ J) v)) = …
  refine sum_congr rfl fun j hj => ?_
  --> j : ℕ;  hj : j ∈ range (ns t)
  --> ⊢ (↑(au t))⁻¹ * (↑(sc t j) * (S (Ls (sl t j)) J v * S (Ls (sr t j)) (I \ J) v)) = …
  have e := (F.split t h j (mem_range.1 hj)).2.2.1
  --> e : au t = sc t j * au (sl t j) * au (sr t j)
  have p := (au_pos F h).ne'
  --> p : ↑(au t) ≠ 0
  rw [e] at p ⊢; push_cast at p ⊢
  --> p : ↑(sc t j) * ↑(au (sl t j)) * ↑(au (sr t j)) ≠ 0
  --> ⊢ (↑(sc t j) * ↑(au (sl t j)) * ↑(au (sr t j)))⁻¹ * … = …
  have := left_ne_zero_of_mul (left_ne_zero_of_mul p)
  --> this : ↑(sc t j) ≠ 0
  unfold ms; /-> ⊢ … = (↑(au (sl t j)))⁻¹ * S (Ls (sl t j)) J v * ((↑(au (sr t j)))⁻¹ * S (Ls (sr t j)) (I \ J) v) -/ field_simp

lemma Y_left {t} (h : t < nn) {I J : Finset (Fin n)} (hs : J ⊆ I) {i j} (hi : i ∈ J) (hj : j ∈ J) :
    Y γ i j (ms t I) = fun v => ∑ s ∈ range (ns t), Y γ i j (ms (sl t s) J) v * ms (sr t s) (I \ J) v := by
  ext v; rw [ms_split F h hs]; simp only [mul_comm _ (ms _ (I \ J) _)]
  --> v : V n
  --> ⊢ Y γ i j (fun v => ∑ x ∈ range (ns t), ms (sr t x) (I \ J) v * ms (sl t x) J v) v = ∑ x ∈ range (ns t), ms (sr t x) (I \ J) v * Y γ i j (ms (sl t x) J) v
  exact Y_sum γ i j _ (fun s => ms (sr t s) (I \ J)) (fun s => ms (sl t s) J) (fun _ => ms_cont _ _)
    (fun _ => ms_rot _ (by simp [hi]) (by simp [hj])) v

lemma Y_right {t} (h : t < nn) {I J : Finset (Fin n)} (hs : J ⊆ I) {i j} (hi : i ∉ J) (hj : j ∉ J) :
    Y γ i j (ms t I) = fun v => ∑ s ∈ range (ns t), ms (sl t s) J v * Y γ i j (ms (sr t s) (I \ J)) v := by
  ext v; rw [ms_split F h hs]
  --> v : V n  ⊢ Y γ i j (fun v => ∑ j ∈ range (ns t), ms (sl t j) J v * ms (sr t j) (I \ J) v) v = …
  exact Y_sum γ i j _ (fun s => ms (sl t s) J) (fun s => ms (sr t s) (I \ J)) (fun _ => ms_cont _ _) (fun _ => ms_rot _ hi hj) v

lemma ex_eq {t} (h : t < nn) : hd t = (Ls t).headD 0 ∧ Ls (tl t) = (Ls t).tail := by
  by_cases h0 : t = 0
  --> h0 : t = 0
  · simp [h0, F.nil]
  --> h0 : ¬t = 0
  · simp [Ls_cons F h h0]
lemma ex_lt {t} (h : t < nn) (r) : ex t r < ne := by
  unfold ex; split_ifs
  --> h✝ : r = 0  ⊢ hd t < ne
  exacts [(F.node _ h).1, (F.node _ (tl_lt F h)).1, (F.node _ (tl_lt F (tl_lt F h))).1]

lemma ms_one {t} (h : t < nn) (hl : ln t ≤ 1) (i : Fin n) (v) : ms t {i} v = pw (ee (hd t)) (v i ^ 2) := by
  rw [ms, (F.node t h).2.2.2.2.2.1.resolve_left (by omega), (ex_eq F h).1]
  --> ⊢ (↑1)⁻¹ * S (Ls t) {i} v = pw (ee ((Ls t).headD 0)) (v i ^ 2)
  rw [← (Ls_len F h).1] at hl
  --> hl : (Ls t).length ≤ 1
  rcases hL : Ls t with _ | ⟨a, _ | ⟨b, l⟩⟩ <;> simp [S, hL] at hl ⊢

lemma ms_two {t} (h : t < nn) (hl : ln t ≤ 2) {i j : Fin n} (hij : i ≠ j) :
    ms t {i, j} = fun v => ∑ s ∈ range 2, wt 2 t * m2 i j (ex t s) (ex t (1 - s)) v := by
  ext v
  --> v : V n  ⊢ ms t {i, j} v = ∑ s ∈ range 2, wt 2 t * m2 i j (ex t s) (ex t (1 - s)) v
  have e1 : ({i, j} : Finset _).erase j = {i} := by grind
  --> e1 : {i, j}.erase j = {i}
  simp only [ms, wt, ex, m2, ex_eq F h, ex_eq F (tl_lt F h), ← (Ls_len F h).1] at hl ⊢
  --> hl : (Ls t).length ≤ 2
  --> ⊢ (↑(au t))⁻¹ * S (Ls t) {i, j} v = ∑ x ∈ range 2, 1 / (↑(2 - (Ls t).length).factorial * ↑(au t)) * (pw (ee (if x = 0 then (Ls t).headD 0 else if x = 1 then (Ls t).tail.headD 0 else hd (tl (tl t)))) (v i ^ 2) * pw (ee (if 1 - x = 0 then (Ls t).headD 0 else if 1 - x = 1 then (Ls t).tail.headD 0 else hd (tl (tl t)))) (v j ^ 2))
  rcases hL : Ls t with _ | ⟨a, _ | ⟨b, _ | ⟨c, l⟩⟩⟩ <;> simp [S, hL, sum_range_succ, hij, e1] at hl ⊢ <;> ring

lemma ms_three {t} (h : t < nn) (hl : ln t ≤ 3) {i j k : Fin n} (h1 : i ≠ j) (h2 : i ≠ k) (h3 : j ≠ k) :
    ms t {i, j, k} = fun v => ∑ s ∈ range 6, wt 3 t * pw (ee (pe t s 2)) (v k ^ 2) * m2 i j (pe t s 0) (pe t s 1) v := by
  ext v
  --> v : V n
  --> ⊢ ms t {i, j, k} v = ∑ s ∈ range 6, wt 3 t * pw (ee (pe t s 2)) (v k ^ 2) * m2 i j (pe t s 0) (pe t s 1) v
  simp only [ms, wt, pe, ex, m2, ex_eq F h, ex_eq F (tl_lt F h), ex_eq F (tl_lt F (tl_lt F h)), ← (Ls_len F h).1] at hl ⊢
  --> hl : (Ls t).length ≤ 3  ⊢ (long)
  rcases hL : Ls t with _ | ⟨a, _ | ⟨b, _ | ⟨c, _ | ⟨d, l⟩⟩⟩⟩ <;>
    simp [S, hL, sum_range_succ, h1, h2, h3, h1.symm, h2.symm, h3.symm, erase_insert_of_ne] at hl ⊢ <;> first | ring1 | omega

lemma Y_two {t} (h : t < nn) (hl : ln t ≤ 2) {i j : Fin n} (hij : i ≠ j) :
    Y γ i j (ms t {i, j}) = fun v => ∑ s ∈ range 2, wt 2 t * Y γ i j (m2 i j (ex t s) (ex t (1 - s))) v := by
  ext v; rw [ms_two F h hl hij]
  --> v : V n  ⊢ Y γ i j (fun v => ∑ s ∈ range 2, wt 2 t * m2 i j (ex t s) (ex t (1 - s)) v) v = …
  exact Y_sum γ i j _ (fun _ _ => wt 2 t) (fun s => m2 i j (ex t s) (ex t (1 - s))) (fun _ => by unfold m2; fun_prop) (fun _ _ _ => rfl) v

lemma Y_three {t} (h : t < nn) (hl : ln t ≤ 3) {i j k : Fin n} (h1 : i ≠ j) (h2 : i ≠ k) (h3 : j ≠ k) :
    Y γ i j (ms t {i, j, k}) = fun v => ∑ s ∈ range 6, wt 3 t * (pw (ee (pe t s 2)) (v k ^ 2) * Y γ i j (m2 i j (pe t s 0) (pe t s 1)) v) := by
  ext v; rw [ms_three F h hl h1 h2 h3]; simp only [← mul_assoc]
  --> v : V n
  --> ⊢ Y γ i j (fun v => ∑ s ∈ range 6, wt 3 t * pw (ee (pe t s 2)) (v k ^ 2) * m2 i j (pe t s 0) (pe t s 1) v) v = ∑ x ∈ range 6, wt 3 t * pw (ee (pe t x 2)) (v k ^ 2) * Y γ i j (m2 i j (pe t x 0) (pe t x 1)) v
  exact Y_sum γ i j _ (fun s v => wt 3 t * pw (ee (pe t s 2)) (v k ^ 2)) (fun s => m2 i j (pe t s 0) (pe t s 1))
    (fun _ => by unfold m2; fun_prop) (fun _ _ _ => by simp [rot, h2.symm, h3.symm]) v

omit F in
lemma m2_good (i j : Fin n) (a b) : Good (m2 i j a b) := by unfold m2; /-> ⊢ Good fun v => pw (ee a) (v i ^ 2) * pw (ee b) (v j ^ 2) -/ good
omit F in
lemma Y_m2_good {i j : Fin n} (h : i ≠ j) (a b) : Good (Y γ i j (m2 i j a b)) := by rw [Y_m2 h]; /-> ⊢ Good fun v => pw γ (v i ^ 2 + v j ^ 2) * (pw (ee a) (v i ^ 2) * pw (ee b) (v j ^ 2) - B2 (ee a) (ee b) * pw (ee a + ee b) (v i ^ 2 + v j ^ 2)) -/ good

lemma Y_zero {t} (h : t < nn) {I : Finset (Fin n)} (hl : #I < ln t) (i j) : Y γ i j (ms t I) = fun _ => 0 := by
  ext v; /-> v : V n  ⊢ Y γ i j (ms t I) v = 0 -/ simp [ms_zero F h hl, Y, Pr]

lemma fam_Y {I : Finset (Fin n)} {i j} (hij : i ≠ j) (hi : i ∈ I) (hj : j ∈ I) : Fam I fun t => Y γ i j (ms t I) := by
  refine ⟨fun t h => ?_, fun t => (ms_dep t I).Y hi hj⟩
  --> t : ℕ;  h : t < nn  ⊢ Good (Y γ i j (ms t I))
  rw [Y_left F h (J := {i, j}) (by grind) (by simp) (by simp)]
  --> ⊢ Good fun v => ∑ s ∈ range (ns t), Y γ i j (ms (sl t s) {i, j}) v * ms (sr t s) (I \ {i, j}) v
  refine Good.sum _ fun s hs => Good.mul ?_ (ms_good _ _)
  --> s : ℕ;  hs : s ∈ range (ns t)  ⊢ Good (Y γ i j (ms (sl t s) {i, j}))
  have hs := (F.split t h s (mem_range.1 hs)).1
  --> hs : sl t s < nn
  rcases le_or_gt (ln (sl t s)) 2 with hl | hl
  --> hl : ln (sl t s) ≤ 2
  · rw [Y_two F hs hl hij]; /-> ⊢ Good fun v => ∑ s_1 ∈ range 2, wt 2 (sl t s) * Y γ i j (m2 i j (ex (sl t s) s_1) (ex (sl t s) (1 - s_1))) v -/ exact Good.sum _ fun _ _ => (Good.const _).mul (Y_m2_good hij _ _)
  --> hl : 2 < ln (sl t s)
  · rw [Y_zero F hs (by rwa [card_pair hij])]; /-> ⊢ Good fun x => 0 -/ exact Good.const 0

lemma perms_ap {t u r m k} (ht : t < nn) (hu : u < nn) (hm : m ≤ 2 ^ 3) {f f' : ℕ → V n → ℝ} {y : ℕ → ℕ → ℝ}
    (hf : ∀ s, Good (f s)) (hf' : ∀ s, Good (f' s)) (h : ∀ s s', Ap k (Ex fun v => f s v * f' s' v) (y s s')) :
    Ap (k + 8) (Ex fun v => (∑ s ∈ range m, wt r t * f s v) * ∑ s ∈ range m, wt r u * f' s v)
      (wt r t * wt r u * ∑ s ∈ range m, ∑ s' ∈ range m, y s s') := by
  have w {t} (ht : t < nn) : Ap 0 (wt r t) (wt r t) := .const <| by
    --> ht✝ : t✝ < nn  ⊢ |wt r t| ≤ 2 ^ 0
    rw [wt, abs_of_nonneg (by positivity), ← Nat.cast_mul, one_div]; /-> ⊢ (↑((r - ln t).factorial * au t))⁻¹ ≤ 2 ^ 0 -/ exact Nat.cast_inv_le_one _
  refine (((w ht).mul (w hu)).mul (Ap.range 3 hm fun s _ => Ap.range 3 hm fun s' _ => h s s')).of ?_ rfl
  --> ⊢ … = wt r t * wt r u * ∑ i ∈ range m, ∑ i_1 ∈ range m, Ex fun v => f i v * f' i_1 v
  clear w h F
  simp only [sum_mul_sum]; rw [Ex_sum _ fun _ _ => by good, mul_sum]
  --> ⊢ (∑ i ∈ range m, Ex fun v => ∑ j ∈ range m, wt r t * f i v * (wt r u * f' j v)) = ∑ i ∈ range m, wt r t * wt r u * …
  refine sum_congr rfl fun s _ => ?_
  --> s : ℕ;  x✝ : s ∈ range m
  --> ⊢ (Ex fun v => ∑ j ∈ range m, wt r t * f s v * (wt r u * f' j v)) = wt r t * wt r u * ∑ i ∈ range m, Ex fun v => f s v * f' i v
  rw [Ex_sum _ fun _ _ => by good, mul_sum]
  --> ⊢ (∑ i ∈ range m, Ex fun v => wt r t * f s v * (wt r u * f' i v)) = ∑ i ∈ range m, wt r t * wt r u * Ex fun v => f s v * f' i v
  exact sum_congr rfl fun s _ => by rw [← Ex_mul]; congr 1; ext v; /-> x✝¹ : s✝ ∈ range m;  v : V n  ⊢ wt r t * f s✝ v * (wt r u * f' s v) = wt r t * wt r u * (f s✝ v * f' s v) -/ ring

lemma tn_tid {t} (ht : t < nn) (hl : ln t ≤ 3) : tn (tid t) = t := ((F.node t ht).2.2.2.2.2.2.resolve_left (by omega)).1

omit F in
lemma unfolded (f : ℕ → ℕ → ℝ) {n t u} (h : u ≤ t) (ht : t < n) :
    let T := fun t u => if u ≤ t then f t u else f (n - 1 - t) (n - u)
    (if 2 * max t u < n then T (max t u) (min t u) else T (n - 1 - max t u) (n - min t u)) = f t u := by
  simp only [max_eq_left h, min_eq_right h, if_pos h]; /-> ⊢ (if 2 * t < n then f t u else if n - u ≤ n - 1 - t then f (n - 1 - t) (n - u) else f (n - 1 - (n - 1 - t)) (n - (n - u))) = f t u -/ split_ifs <;> first | rfl | omega | (congr 1 <;> omega)
omit F in
lemma J3_comm (t u) : J3 t u = J3 u t := by rw [J3, J3, max_comm, min_comm]
omit F in
lemma A2_comm (t u) : A2 t u = A2 u t := by rw [A2, A2, max_comm, min_comm]
omit F in
lemma GS_comm (k t u) : GS k t u = GS k u t := by rw [GS, GS, max_comm, min_comm]

lemma J2_ap {i j : Fin n} (h : i ≠ j) {t u} (ht : t < nn) (hu : u < nn) (lt : ln t ≤ 2) (lu : ln u ≤ 2) :
    Ap 838 (Ex fun v => Y γ i j (ms t {i, j}) v * ms u {i, j} v) (J2 0 (tid t) (tid u)) ∧
    Ap 838 (Ex fun v => ms t {i, j} v * Y γ i j (ms u {i, j}) v) (J2 0 (tid t) (tid u)) ∧
    Ap 838 (Ex fun v => Y γ i j (ms t {i, j}) v * Y γ i j (ms u {i, j}) v) (J2 1 (tid t) (tid u)) := by
  rw [Y_two F ht lt h, Y_two F hu lu h, ms_two F ht lt h, ms_two F hu lu h]
  simp only [J2, tn_tid F ht (by omega), tn_tid F hu (by omega)]
  have k (s s') := k2_ap F h (ex_lt F ht s) (ex_lt F ht (1 - s)) (ex_lt F hu s') (ex_lt F hu (1 - s'))
  exact ⟨perms_ap F ht hu (by omega) (fun _ => Y_m2_good h _ _) (fun _ => m2_good _ _ _ _) fun s s' => (k s s').1,
    perms_ap F ht hu (by omega) (fun _ => m2_good _ _ _ _) (fun _ => Y_m2_good h _ _) fun s s' => (k s s').2.1,
    perms_ap F ht hu (by omega) (fun _ => Y_m2_good h _ _) (fun _ => Y_m2_good h _ _) fun s s' => (k s s').2.2⟩

lemma J3_ap {i j k : Fin n} (h1 : i ≠ j) (h2 : i ≠ k) (h3 : j ≠ k) {t u} (ht : t < nn) (hu : u < nn) (lt : ln t ≤ 3) (lu : ln u ≤ 3) :
    Ap 10708 (Ex fun v => Y γ i j (ms t {i, j, k}) v * Y γ i k (ms u {i, j, k}) v) (J3 (tid t) (tid u)) := by
  wlog hle : tid u ≤ tid t generalizing j k t u
  --> this : ∀ {j k : Fin n}, i ≠ j → i ≠ k → j ≠ k → ∀ {t u : ℕ}, t < nn → u < nn → ln t ≤ 3 → ln u ≤ 3 → tid u ≤ tid t → Ap 10708 (Ex fun v => Y γ i j (ms t {i, j, k}) v * Y γ i k (ms u {i, j, k}) v) (J3 (tid t) (tid u))
  --> hle : ¬tid u ≤ tid t
  · refine (this h2 h1 h3.symm hu ht lu lt (by omega)).of ?_ ?_
    --> ⊢ … = Ex fun v => Y γ i k (ms u {i, k, j}) v * Y γ i j (ms t {i, k, j}) v
    · rw [pair_comm k j]; /-> ⊢ … = Ex fun v => Y γ i k (ms u {i, j, k}) v * Y γ i j (ms t {i, j, k}) v -/ simp only [mul_comm]
    --> ⊢ J3 (tid t) (tid u) = J3 (tid u) (tid t)
    · exact J3_comm _ _
  --> hle : tid u ≤ tid t
  rw [Y_three F ht lt h1 h2 h3, pair_comm j k, Y_three F hu lu h2 h1 h3.symm, 
    show J3 _ _ = _ from unfolded j3 hle ((F.node t ht).2.2.2.2.2.2.resolve_left (by omega)).2, j3,
    tn_tid F ht lt, tn_tid F hu lu]
  --> ⊢ Ap 10708 (Ex fun v => (fun v => ∑ s ∈ range 6, wt 3 t * (pw (ee (pe t s 2)) (v k ^ 2) * Y γ i j (m2 i j (pe t s 0) (pe t s 1)) v)) v * (fun v => ∑ s ∈ range 6, wt 3 u * (pw (ee (pe u s 2)) (v j ^ 2) * Y γ i k (m2 i k (pe u s 0) (pe u s 1)) v)) v) (wt 3 t * wt 3 u * ∑ s ∈ range 6, ∑ r ∈ range 6, k3 (pe t s 0) (pe t s 1) (pe t s 2) (pe u r 0) (pe u r 1) (pe u r 2))
  exact perms_ap F ht hu (by omega) (fun _ => (((Good.coord _).pow 2).pw _).mul (Y_m2_good h1 _ _))
    (fun _ => (((Good.coord _).pow 2).pw _).mul (Y_m2_good h2 _ _)) fun s s' =>
    k3_ap F h1 h2 h3 (ex_lt F ht _) (ex_lt F ht _) (ex_lt F ht _) (ex_lt F hu _) (ex_lt F hu _) (ex_lt F hu _)

lemma sum_first {t r} (h : t < nn) (hr : r < 4) {X : ℕ → ℝ} (hX : ∀ j < ns t, r < ln (sl t j) → X j = 0) :
    ∑ j ∈ range (ns t), X j = ∑ j ∈ range (np t r), X j := by
  obtain ⟨-, h2, h3⟩ := F.first t h r hr
  --> h2 : np t r ≤ ns t;  h3 : ∀ j < ns t, j < np t r ∧ ln (sl t j) ≤ r ∨ np t r ≤ j ∧ r < ln (sl t j)
  refine (sum_subset (range_mono h2) fun j a b => ?_).symm
  --> j : ℕ;  a : j ∈ range (ns t);  b : j ∉ range (np t r)  ⊢ X j = 0
  rw [mem_range] at a b; /-> a : j < ns t;  b : ¬j < np t r -/ exact hX j a (by have := h3 j a; /-> this : j < np t r ∧ ln (sl t j) ≤ r ∨ np t r ≤ j ∧ r < ln (sl t j)  ⊢ r < ln (sl t j) -/ omega)

lemma in_first {t r j} (h : t < nn) (hr : r < 4) (hj : j < np t r) : j < ns t ∧ ln (sl t j) ≤ r := by
  obtain ⟨-, h2, h3⟩ := F.first t h r hr
  --> h2 : np t r ≤ ns t;  h3 : ∀ j < ns t, j < np t r ∧ ln (sl t j) ≤ r ∨ np t r ≤ j ∧ r < ln (sl t j)
  have := h3 j (by omega); /-> this : j < np t r ∧ ln (sl t j) ≤ r ∨ np t r ≤ j ∧ r < ln (sl t j) -/ omega

/-- An integral over all particles, from one over `r` of them and one over the rest. -/
lemma conv_ap {l m r k k'} (hl : l < nn) (hm : m < nn) (hr : r < 4) {I J : Finset (Fin n)} {f f' w w' : ℕ → V n → ℝ}
    (hf : Fam J f) (hf' : Fam J f') (hw : Fam (I \ J) w) (hw' : Fam (I \ J) w') {A B : ℕ → ℕ → ℝ}
    (z : ∀ t < nn, r < ln t → f t = (fun _ => 0) ∧ f' t = fun _ => 0)
    (z0 : ∀ t < nn, Ex (fun v => f 0 v * f' t v) = 0 ∧ Ex (fun v => f t v * f' 0 v) = 0)
    (hA : ∀ t u, t < nn → u < nn → ln t ≤ r → ln u ≤ r → Ap k (Ex fun v => f t v * f' u v) (A t u))
    (hB : ∀ t u, t < nn → u < nn → t < nr 0 → u < nr 0 → (nr 0 ≤ l ∨ t < nr 1) → (nr 0 ≤ m ∨ u < nr 1) → Ap k' (Ex fun v => w t v * w' u v) (B t u)) :
    Ap (k + k' + 21) (Ex fun v => (∑ s ∈ range (ns l), f (sl l s) v * w (sr l s) v) * ∑ s ∈ range (ns m), f' (sl m s) v * w' (sr m s) v)
      (∑ i ∈ range (np l r - 1), ∑ j ∈ range (np m r - 1), A (sl l (i + 1)) (sl m (j + 1)) * B (sr l (i + 1)) (sr m (j + 1))) := by
  have few {t} (h : t < nn) : np t r - 1 ≤ 2 ^ 10 := by have := (F.first t h r hr).2.1; have := (F.aut t h).2; /-> this✝ : np t r ≤ ns t;  this : ns t ≤ 2 ^ 10 -/ omega
  have drop {t} (h : t < nn) {X : ℕ → ℝ} (hX : ∀ j < ns t, r < ln (sl t j) → X j = 0) (h0 : X 0 = 0) :
      ∑ j ∈ range (ns t), X j = ∑ j ∈ range (np t r - 1), X (j + 1) := by
    rw [sum_first F h hr hX, ← Nat.sub_add_cancel (F.first t h r hr).1, sum_range_succ', h0]; /-> ⊢ ∑ k ∈ range (np t r - Nat.succ 0), X (k + 1) + 0 = ∑ j ∈ range (np t r - Nat.succ 0 + Nat.succ 0 - 1), X (j + 1) -/ simp
  refine (Ap.range 10 (few hl) fun i hi => Ap.range 10 (few hm) fun j hj =>
    let a := in_first F hl hr (j := i + 1) (by omega); let b := in_first F hm hr (j := j + 1) (by omega)
    let c := F.split l hl _ a.1; let d := F.split m hm _ b.1
    let c' := c.2.2.2.resolve_left i.succ_ne_zero; let d' := d.2.2.2.resolve_left j.succ_ne_zero
    (hA _ _ c.1 d.1 a.2 b.2).mul (hB _ _ c.2.1 d.2.1 c'.1 d'.1 c'.2 d'.2)).of ?_ rfl
  --> ⊢ … = ∑ i ∈ range (np l r - 1), ∑ i_1 ∈ range (np m r - 1), (Ex fun v => f (sl l (i + 1)) v * f' (sl m (i_1 + 1)) v) * Ex fun v => w (sr l (i + 1)) v * w' (sr m (i_1 + 1)) v
  have sL (s) (hs : s ∈ range (ns l)) := F.split l hl s (mem_range.1 hs)
  --> sL : ∀ s ∈ range (ns l), sl l s < nn ∧ sr l s < nn ∧ au l = sc l s * au (sl l s) * au (sr l s) ∧ (s = 0 ∨ sr l s < nr 0 ∧ (nr 0 ≤ l ∨ sr l s < nr 1))
  have sM (s) (hs : s ∈ range (ns m)) := F.split m hm s (mem_range.1 hs)
  --> sM : ∀ s ∈ range (ns m), sl m s < nn ∧ sr m s < nn ∧ au m = sc m s * au (sl m s) * au (sr m s) ∧ (s = 0 ∨ sr m s < nr 0 ∧ (nr 0 ≤ m ∨ sr m s < nr 1))
  have gd (s hs s' hs') := ((hf.1 _ (sL s hs).1).mul (hw.1 _ (sL s hs).2.1)).mul ((hf'.1 _ (sM s' hs').1).mul (hw'.1 _ (sM s' hs').2.1))
  --> gd : ∀ s ∈ range (ns l), ∀ s' ∈ range (ns m), Good fun v => f (sl l s) v * w (sr l s) v * (f' (sl m s') v * w' (sr m s') v)
  trans ∑ i ∈ range (ns l), ∑ j ∈ range (ns m), Ex (fun v => f (sl l i) v * f' (sl m j) v) * Ex fun v => w (sr l i) v * w' (sr m j) v
  --> ⊢ … = ∑ i ∈ range (ns l), ∑ j ∈ range (ns m), (Ex fun v => f (sl l i) v * f' (sl m j) v) * Ex fun v => w (sr l i) v * w' (sr m j) v
  · simp only [sum_mul_sum]; rw [Ex_sum _ fun s hs => Good.sum _ (gd s hs)]
    --> ⊢ (∑ i ∈ range (ns l), Ex fun v => ∑ i_1 ∈ range (ns m), f (sl l i) v * w (sr l i) v * (f' (sl m i_1) v * w' (sr m i_1) v)) = …
    refine sum_congr rfl fun s hs => ?_
    --> s : ℕ;  hs : s ∈ range (ns l)
    --> ⊢ (Ex fun v => ∑ i ∈ range (ns m), f (sl l s) v * w (sr l s) v * (f' (sl m i) v * w' (sr m i) v)) = ∑ j ∈ range (ns m), (Ex fun v => f (sl l s) v * f' (sl m j) v) * Ex fun v => w (sr l s) v * w' (sr m j) v
    rw [Ex_sum _ (gd s hs)]
    --> ⊢ (∑ i ∈ range (ns m), Ex fun v => …) = …
    refine sum_congr rfl fun s' hs' => ?_
    --> s' : ℕ;  hs' : s' ∈ range (ns m)
    --> ⊢ (Ex fun v => f (sl l s) v * w (sr l s) v * (f' (sl m s') v * w' (sr m s') v)) = (Ex fun v => f (sl l s) v * f' (sl m s') v) * Ex fun v => w (sr l s) v * w' (sr m s') v
    rw [← Ex_indep disjoint_sdiff ((hf.2 _).mul (hf'.2 _)) ((hw.2 _).mul (hw'.2 _)) ((hf.1 _ (sL s hs).1).mul (hf'.1 _ (sM s' hs').1)).1
      ((hw.1 _ (sL s hs).2.1).mul (hw'.1 _ (sM s' hs').2.1)).1]
    --> ⊢ … = Ex fun v => f (sl l s) v * f' (sl m s') v * (w (sr l s) v * w' (sr m s') v)
    congr 1; ext v; /-> v : V n  ⊢ f (sl l s) v * w (sr l s) v * (f' (sl m s') v * w' (sr m s') v) = f (sl l s) v * f' (sl m s') v * (w (sr l s) v * w' (sr m s') v) -/ ring
  --> ⊢ (∑ i ∈ range (ns l), ∑ j ∈ range (ns m), (Ex fun v => f (sl l i) v * f' (sl m j) v) * Ex fun v => w (sr l i) v * w' (sr m j) v) = …
  rw [drop hl (fun j hj h => by simp [(z _ (F.split l hl j hj).1 h).1])
    (sum_eq_zero fun j hj => by rw [(F.node l hl).2.2.2.2.1, (z0 _ (sM j hj).1).1, zero_mul])]
  --> ⊢ (∑ j ∈ range (np l r - 1), ∑ j_1 ∈ range (ns m), (Ex fun v => f (sl l (j + 1)) v * f' (sl m j_1) v) * Ex fun v => w (sr l (j + 1)) v * w' (sr m j_1) v) = …
  refine sum_congr rfl fun i hi => drop hm (fun j hj h => by simp [(z _ (F.split m hm j hj).1 h).2]) ?_
  --> i : ℕ;  hi : i ∈ range (np l r - 1)
  --> ⊢ ((Ex fun v => f (sl l (i + 1)) v * f' (sl m 0) v) * Ex fun v => w (sr l (i + 1)) v * w' (sr m 0) v) = 0
  rw [(F.node m hm).2.2.2.2.1, (z0 _ (F.split l hl _ (in_first F hl hr (by rw [mem_range] at hi; omega)).1).1).2, zero_mul]

lemma mean_ap {t} (h : t < nn) {I : Finset (Fin n)} (hI : #I ≤ 2 ^ 20) : Ap 1440 (Ex (ms t I)) (ways #I t * pm t) := by
  have p : Ap (123 * (Ls t).length) ((Ls t).map fun a => rf (1 / 2) (ee a)).prod (pm t) := by
    induction t using Nat.strong_induction_on with | _ t ih =>
    --> ih : ∀ m < t, m < nn → Ap (123 * (Ls m).length) (List.map (fun a => rf (1 / 2) ↑(ee a)) (Ls m)).prod (pm m)
    rw [Ls, pm]; split_ifs with h1
    --> h1 : tl t < t
    --> ⊢ Ap (123 * (hd t :: Ls (tl t)).length) (List.map (fun a => rf (1 / 2) ↑(ee a)) (hd t :: Ls (tl t))).prod (mom (hd t) * pm (tl t))
    · exact ((mom_ap F (e := hd t) (by have := (F.node t h).1; omega)).mul (ih _ h1 (by omega))).mono (by simp; /-> ⊢ 122 + 123 * (Ls (tl t)).length < 123 * ((Ls (tl t)).length + 1) -/ omega)
    --> h1 : ¬tl t < t  ⊢ Ap (123 * [].length) (List.map (fun a => rf (1 / 2) ↑(ee a)) []).prod 1
    · exact .const (by simp)
  have l10 := (F.node t h).2.1
  --> l10 : ln t ≤ 10
  rw [(Ls_len F h).1] at p
  --> p : Ap (123 * ln t) (List.map (fun a => rf (1 / 2) ↑(ee a)) (Ls t)).prod (pm t)
  refine ((Ap.const (k := 20 * ln t) (x := ways #I t) ?_).mul p).of ?_ rfl
  --> ⊢ |ways (#I) t| ≤ 2 ^ (20 * ln t)
  · rw [ways, abs_of_nonneg (by positivity)]
    --> ⊢ (∏ i ∈ range (ln t), ↑(#I - i)) / ↑(au t) ≤ 2 ^ (20 * ln t)
    refine (div_le_self (by positivity) (by exact_mod_cast (F.node t h).2.2.2.1)).trans ?_
    --> ⊢ ∏ i ∈ range (ln t), ↑(#I - i) ≤ 2 ^ (20 * ln t)
    rw [pow_mul, pow_eq_prod_const _ (ln t)]
    --> ⊢ ∏ i ∈ range (ln t), ↑(#I - i) ≤ ∏ _k ∈ range (ln t), 2 ^ 20
    exact prod_le_prod (fun _ _ => by positivity) fun i _ => by exact_mod_cast (Nat.sub_le _ _).trans hI
  --> ⊢ Ex (ms t I) = ways (#I) t * (List.map (fun a => rf (1 / 2) ↑(ee a)) (Ls t)).prod
  · unfold ms; rw [Ex_mul, S_mean, (Ls_len F h).1, ways]; /-> ⊢ (↑(au t))⁻¹ * ((∏ i ∈ range (ln t), ↑(#I - i)) * …) = (∏ i ∈ range (ln t), ↑(#I - i)) / ↑(au t) * (List.map (fun a => rf (1 / 2) ↑(ee a)) (Ls t)).prod -/ ring

lemma step_ap {l m k} (hl : l < nn) (hm : m < nn) (h0 : l ≠ 0) {I : Finset (Fin n)} (hI : #I ≤ 2 ^ 20) {y : ℕ → ℝ}
    (h : ∀ i ∈ I, ∀ j < np m 1, Ap k (Ex fun v => ms (tl l) (I.erase i) v * ms (sr m j) (I.erase i) v) (y j)) :
    Ap (k + 154) (Ex fun v => ms l I v * ms m I v) (#I * (au (tl l) / au l) * ∑ j ∈ range (np m 1), mom (hd l + hd (sl m j)) * y j) := by
  have few : np m 1 ≤ 2 ^ 10 := (F.first m hm 1 (by omega)).2.1.trans (F.aut m hm).2
  have sM {j} (hj : j < np m 1) := (F.split m hm j (in_first F hm (by omega) hj).1).1
  --> sM : ∀ {j : ℕ}, j < np m 1 → sl m j < nn
  have c : Ap 0 (au (tl l) / au l) (au (tl l) / au l) := .const <| by
    --> ⊢ |↑(au (tl l)) / ↑(au l)| ≤ 2 ^ 0
    rw [abs_of_nonneg (by positivity)]; /-> ⊢ ↑(au (tl l)) / ↑(au l) ≤ 2 ^ 0 -/ exact div_le_one_of_le₀ (by exact_mod_cast (F.aut l hl).1) (by positivity)
  refine (Ap.card rfl hI fun i hi => c.mul (Ap.range 10 few fun j hj => (mom_ap F (e := hd l + hd (sl m j))
    (by have := (F.node l hl).1; have := (F.node _ (sM hj)).1; omega)).mul (h i hi j hj))).of ?_ (mul_assoc _ _ _)
  --> ⊢ (Ex fun v => ms l I v * ms m I v) = ∑ i ∈ I, ↑(au (tl l)) / ↑(au l) * ∑ i_1 ∈ range (np m 1), rf (1 / 2) ↑(ee (hd l + hd (sl m i_1))) * Ex fun v => ms (tl l) (I.erase i) v * ms (sr m i_1) (I.erase i) v
  have e (v) : ms l I v * ms m I v = ∑ i ∈ I, (au (tl l) / au l : ℝ) * ∑ j ∈ range (np m 1),
      pw (ee (hd l + hd (sl m j))) (v i ^ 2) * (ms (tl l) (I.erase i) v * ms (sr m j) (I.erase i) v) := by
    rw [ms, Ls_cons F hl h0, S, mul_sum, sum_mul]
    --> ⊢ ∑ i ∈ I, (↑(au l))⁻¹ * (pw (ee (hd l)) (v i ^ 2) * S (Ls (tl l)) (I.erase i) v) * ms m I v = …
    refine sum_congr rfl fun i hi => ?_
    --> i : Fin n;  hi : i ∈ I
    --> ⊢ (↑(au l))⁻¹ * (pw (ee (hd l)) (v i ^ 2) * S (Ls (tl l)) (I.erase i) v) * ms m I v = ↑(au (tl l)) / ↑(au l) * ∑ j ∈ range (np m 1), pw (ee (hd l + hd (sl m j))) (v i ^ 2) * (ms (tl l) (I.erase i) v * ms (sr m j) (I.erase i) v)
    rw [ms_split F hm (singleton_subset_iff.2 hi)]; beta_reduce
    --> ⊢ … * ∑ j ∈ range (ns m), ms (sl m j) {i} v * ms (sr m j) (I \ {i}) v = …
    rw [sum_first F hm (r := 1) (by omega) fun j hj h => by rw [ms_zero F (F.split m hm j hj).1 (by simpa), zero_mul], mul_sum, mul_sum]
    --> ⊢ ∑ i_1 ∈ range (np m 1), … * (ms (sl m i_1) {i} v * ms (sr m i_1) (I \ {i}) v) = ∑ i_1 ∈ range (np m 1), ↑(au (tl l)) / ↑(au l) * (pw (ee (hd l + hd (sl m i_1))) (v i ^ 2) * (ms (tl l) (I.erase i) v * ms (sr m i_1) (I.erase i) v))
    refine sum_congr rfl fun j hj => ?_
    --> j : ℕ;  hj : j ∈ range (np m 1)
    --> ⊢ … * (ms (sl m j) {i} v * ms (sr m j) (I \ {i}) v) = ↑(au (tl l)) / ↑(au l) * (pw (ee (hd l + hd (sl m j))) (v i ^ 2) * (ms (tl l) (I.erase i) v * ms (sr m j) (I.erase i) v))
    rw [mem_range] at hj
    --> hj : j < np m 1
    have := (au_pos F (tl_lt F hl)).ne'
    --> this : ↑(au (tl l)) ≠ 0
    rw [ms_one F (sM hj) (in_first F hm (by omega) hj).2, sdiff_singleton_eq_erase, ee_add, pw_add _ _ (sq_nonneg _), ms.eq_1 (tl l)]
    --> ⊢ … * (pw (ee (hd (sl m j))) (v i ^ 2) * ms (sr m j) (I.erase i) v) = ↑(au (tl l)) / ↑(au l) * (pw (ee (hd l)) (v i ^ 2) * pw (ee (hd (sl m j))) (v i ^ 2) * ((↑(au (tl l)))⁻¹ * S (Ls (tl l)) (I.erase i) v * ms (sr m j) (I.erase i) v))
    field_simp
  simp only [e]; clear e c sM h F
  --> ⊢ (Ex fun v => ∑ i ∈ I, ↑(au (tl l)) / ↑(au l) * ∑ j ∈ range (np m 1), pw (ee (hd l + hd (sl m j))) (v i ^ 2) * (ms (tl l) (I.erase i) v * ms (sr m j) (I.erase i) v)) = …
  have := @ms_good n
  --> this : ∀ (t : ℕ) (I : Finset (Fin n)), Good (ms t I)
  rw [Ex_sum _ fun _ _ => by good]
  --> ⊢ (∑ i ∈ I, Ex fun v => …) = …
  refine sum_congr rfl fun i hi => ?_
  --> i : Fin n;  hi : i ∈ I
  --> ⊢ (Ex fun v => ↑(au (tl l)) / ↑(au l) * ∑ j ∈ range (np m 1), pw (ee (hd l + hd (sl m j))) (v i ^ 2) * (ms (tl l) (I.erase i) v * ms (sr m j) (I.erase i) v)) = ↑(au (tl l)) / ↑(au l) * ∑ i_1 ∈ range (np m 1), rf (1 / 2) ↑(ee (hd l + hd (sl m i_1))) * Ex fun v => ms (tl l) (I.erase i) v * ms (sr m i_1) (I.erase i) v
  rw [Ex_mul, Ex_sum _ fun _ _ => by good]; congr 1
  --> ⊢ (∑ i_1 ∈ range (np m 1), Ex fun v => pw (ee (hd l + hd (sl m i_1))) (v i ^ 2) * (ms (tl l) (I.erase i) v * ms (sr m i_1) (I.erase i) v)) = …
  exact sum_congr rfl fun j _ => Ex_pw_mul (notMem_erase i I) _ ((ms_dep _ _).mul (ms_dep _ _)) (by fun_prop)

omit F in
lemma found_spec {k l m i} (h : found k l m i = 1) : gi k l m < i ∧ gk (gi k l m) = k ∧ gl (gi k l m) = l ∧ gm (gi k l m) = m := by
  unfold found at h; split_ifs at h with h'; /-> h' : gi k l m < i ∧ gk (gi k l m) = k ∧ gl (gi k l m) = l ∧ gm (gi k l m) = m;  h : 1 = 1 -/ exact h'

lemma G_ap {k l m} (h : found k l m ng = 1) {I : Finset (Fin n)} (hI : #I = N - k) :
    Ap 3000 (Ex fun v => ms l I v * ms m I v) (G (gi k l m)) := by
  have hN := F.params.2.1
  --> hN : N ≤ 2 ^ 20
  have key (i) : i < ng → ∀ I : Finset (Fin n), #I = N - gk i → Ap (1440 + 154 * ln (gl i)) (Ex fun v => ms (gl i) I v * ms (gm i) I v) (G i) := by
    induction i using Nat.strong_induction_on with | _ i ih =>
    --> ih : ∀ m < i, m < ng → ∀ (I : Finset (Fin n)), #I = N - gk m → Ap (1440 + 154 * ln (gl m)) (Ex fun v => ms (gl m) I v * ms (gm m) I v) (G m)
    intro hi I hI
    --> hI✝ : #I✝ = N - k;  hi : i < ng;  hI : #I = N - gk i
    obtain ⟨hl, hm, hg⟩ := F.gram i hi
    --> hl : gl i < nn;  hm : gm i < nn
    --> hg : gl i = 0 ∨ ∀ j < np (gm i) 1, found (gk i + 1) (tl (gl i)) (sr (gm i) j) i = 1
    rw [G, ← hI]; split_ifs with h0
    --> h0 : gl i = 0
    --> ⊢ Ap (1440 + 154 * ln (gl i)) (Ex fun v => ms (gl i) I v * ms (gm i) I v) (ways (#I) (gm i) * pm (gm i))
    · refine (mean_ap F hm (I := I) (by omega)).of ?_ rfl
      --> ⊢ (Ex fun v => ms (gl i) I v * ms (gm i) I v) = Ex (ms (gm i) I)
      rw [h0] at hl ⊢
      --> hl : 0 < nn  ⊢ (Ex fun v => ms 0 I v * ms (gm i) I v) = Ex (ms (gm i) I)
      simp [ms.eq_1 0, S, (F.node 0 hl).2.2.2.2.2.1.resolve_left (by simp [F.nil])]
    --> h0 : ¬gl i = 0
    --> ⊢ Ap (1440 + 154 * ln (gl i)) … (↑(#I) * (↑(au (tl (gl i))) / ↑(au (gl i))) * ∑ j ∈ range (np (gm i) 1), if gi (gk i + 1) (tl (gl i)) (sr (gm i) j) < i then mom (hd (gl i) + hd (sl (gm i) j)) * G (gi (gk i + 1) (tl (gl i)) (sr (gm i) j)) else 0)
    have hg j hj := found_spec (hg.resolve_left h0 j hj)
    --> hg : ∀ j < np (gm i) 1, gi (gk i + 1) (tl (gl i)) (sr (gm i) j) < i ∧ gk (gi (gk i + 1) (tl (gl i)) (sr (gm i) j)) = gk i + 1 ∧ gl (gi (gk i + 1) (tl (gl i)) (sr (gm i) j)) = tl (gl i) ∧ gm (gi (gk i + 1) (tl (gl i)) (sr (gm i) j)) = sr (gm i) j
    have := ((F.cons _ hl).resolve_left h0).2.1
    --> this : ln (gl i) = ln (tl (gl i)) + 1
    rw [sum_congr rfl fun j hj => if_pos (hg j (mem_range.1 hj)).1]
    --> ⊢ Ap (1440 + 154 * ln (gl i)) … (… * ∑ j ∈ range (np (gm i) 1), …)
    refine (step_ap F hl hm h0 (k := 1440 + 154 * ln (tl (gl i))) (by omega) fun x hx j hj => ?_).mono (by omega)
    --> x : Fin n;  hx : x ∈ I;  j : ℕ;  hj : j < np (gm i) 1
    --> ⊢ Ap (1440 + 154 * ln (tl (gl i))) (Ex fun v => ms (tl (gl i)) (I.erase x) v * ms (sr (gm i) j) (I.erase x) v) (G …)
    obtain ⟨a, b, c, d⟩ := hg j hj
    --> a : gi (gk i + 1) (tl (gl i)) (sr (gm i) j) < i
    --> b : gk (gi (gk i + 1) (tl (gl i)) (sr (gm i) j)) = gk i + 1
    --> c : gl (gi (gk i + 1) (tl (gl i)) (sr (gm i) j)) = tl (gl i)
    --> d : gm (gi (gk i + 1) (tl (gl i)) (sr (gm i) j)) = sr (gm i) j
    have := ih _ a (by omega) (I.erase x) (by rw [card_erase_of_mem hx]; /-> ⊢ #I - 1 = N - gk (gi (gk i + 1) (tl (gl i)) (sr (gm i) j)) -/ omega)
    --> this : Ap (1440 + 154 * ln (gl (gi (gk i + 1) (tl (gl i)) (sr (gm i) j)))) (Ex fun v => ms (gl (gi (gk i + 1) (tl (gl i)) (sr (gm i) j))) (I.erase x) v * ms (gm (gi (gk i + 1) (tl (gl i)) (sr (gm i) j))) (I.erase x) v) (G (gi (gk i + 1) (tl (gl i)) (sr (gm i) j)))
    rwa [c, d] at this
  obtain ⟨a, b, c, d⟩ := found_spec h
  --> a : gi k l m < ng;  b : gk (gi k l m) = k;  c : gl (gi k l m) = l;  d : gm (gi k l m) = m
  have := (key _ a I (by omega)).mono (l := 3000) (by have := (F.node _ (F.gram _ a).1).2.1; /-> this : ln (gl (gi k l m)) ≤ 10  ⊢ 1440 + 154 * ln (gl (gi k l m)) ≤ 3000 -/ omega)
  --> this : Ap 3000 (Ex fun v => ms (gl (gi k l m)) I v * ms (gm (gi k l m)) I v) (G (gi k l m))
  rwa [c, d] at this

lemma GS_ap {k l m} (hk : k < 3) (hl : l < nr (k / 2)) (hm : m < nr (k / 2)) {I : Finset (Fin n)} (hI : #I = N - (k + 2)) :
    Ap 3000 (Ex fun v => ms l I v * ms m I v) (GS (k + 2) l m) := by
  wlog h : m ≤ l generalizing l m
  --> this : ∀ {l m : ℕ}, l < nr (k / 2) → m < nr (k / 2) → m ≤ l → Ap 3000 (Ex fun v => ms l I v * ms m I v) (GS (k + 2) l m)
  --> h : ¬m ≤ l
  · exact (this hm hl (by omega)).of (by simp only [mul_comm]) (GS_comm ..)
  --> h : m ≤ l
  rw [GS, max_eq_left h, min_eq_right h]; /-> ⊢ Ap 3000 (Ex fun v => ms l I v * ms m I v) (G (gi (k + 2) l m)) -/ exact G_ap F (F.look k hk l hl m (by omega)) hI

lemma Y_mean {t} (h : t < nn) {i j : Fin n} (hij : i ≠ j) (I J) :
    Ex (fun v => ms 0 J v * Y γ i j (ms t I) v) = 0 ∧ Ex (fun v => Y γ i j (ms t I) v * ms 0 J v) = 0 := by
  have : NeZero n := ⟨i.pos.ne'⟩
  simp only [mul_comm _ (ms 0 J _), and_self]
  --> ⊢ (Ex fun v => ms 0 J v * Y γ i j (ms t I) v) = 0
  rw [Ex, ((ms_hom F (t := 0) (by omega) J).mul ((ms_hom F h I).Y γ i j)).integral (by positivity), Y_symm γ hij (ms_cont _ _) (ms_cont _ _)]
  --> ⊢ (av fun v => ms t I v * Y γ i j (ms 0 J) v) * rf (↑n / 2) (↑(ee (dg 0)) + (↑γ + ↑(ee (dg t)))) = 0
  simp [Y_nil]

lemma c2_ap {l m k} (hl : l < nn) (hm : m < nn) {I : Finset (Fin n)} (hI : #I = N - k) (hk : k = 0 ∨ k = 2 ∧ l < nr 0 ∧ m < nr 0)
    {i j} (h : i ≠ j) (hi : i ∈ I) (hj : j ∈ I) :
    Ap 3859 (Ex fun v => ms l I v * Y γ i j (ms m I) v) (c2 0 (k + 2) l m) ∧
    Ap 3859 (Ex fun v => Y γ i j (ms l I) v * Y γ i j (ms m I) v) (c2 1 (k + 2) l m) ∧
    Ap 3859 (Ex fun v => Y γ i j (ms l I) v * ms m I v) (c2 0 (k + 2) l m) := by
  have hs : {i, j} ⊆ I := by grind
  have c := card_pair h
  --> c : #{i, j} = 2
  have fy := fam_Y F h (I := {i, j}) (by simp) (by simp)
  --> fy : Fam {i, j} fun t => Y γ i j (ms t {i, j})
  have hB (t u) (_ : t < nn) (_ : u < nn) (_ : t < nr 0) (_ : u < nr 0) (_ : nr 0 ≤ l ∨ t < nr 1) (_ : nr 0 ≤ m ∨ u < nr 1) :=
    GS_ap F (k := k) (l := t) (m := u) (by omega) (by rcases hk with rfl | ⟨rfl, _, _⟩ <;> simp <;> omega) (by rcases hk with rfl | ⟨rfl, _, _⟩ <;> simp <;> omega)
      (I := I \ {i, j}) (by rw [card_sdiff_of_subset hs]; /-> t u : ℕ;  x✝⁵ : t < nn;  x✝⁴ : u < nn;  x✝³ : t < nr 0;  x✝² : u < nr 0;  x✝¹ : nr 0 ≤ l ∨ t < nr 1;  x✝ : nr 0 ≤ m ∨ u < nr 1  ⊢ #I - #{i, j} = N - (k + 2) -/ omega)
  --> hB : ∀ (t u : ℕ), t < nn → u < nn → t < nr 0 → u < nr 0 → nr 0 ≤ l ∨ t < nr 1 → nr 0 ≤ m ∨ u < nr 1 → Ap 3000 (Ex fun v => ms t (I \ {i, j}) v * ms u (I \ {i, j}) v) (GS (k + 2) t u)
  rw [Y_left F hl hs (by simp) (by simp), Y_left F hm hs (by simp) (by simp), ms_split F hl hs]
  exact ⟨conv_ap F hl hm (r := 2) (by omega) (fam_ms _) fy (fam_ms _) (fam_ms _)
      (fun t ht _ => ⟨ms_zero F ht (by omega), Y_zero F ht (by omega) _ _⟩) (fun t ht => ⟨(Y_mean F ht h _ _).1, by simp [Y_nil]⟩)
      (fun t u ht hu a b => (J2_ap F h ht hu a b).2.1) hB,
    conv_ap F hl hm (r := 2) (by omega) fy fy (fam_ms _) (fam_ms _)
      (fun t ht _ => ⟨Y_zero F ht (by omega) _ _, Y_zero F ht (by omega) _ _⟩) (fun t ht => by simp [Y_nil])
      (fun t u ht hu a b => (J2_ap F h ht hu a b).2.2) hB,
    by rw [ms_split F hm hs]; exact (conv_ap F hl hm (r := 2) (by omega) fy (fam_ms _) (fam_ms _) (fam_ms _)
      (fun t ht _ => ⟨Y_zero F ht (by omega) _ _, ms_zero F ht (by omega)⟩) (fun t ht => ⟨by simp [Y_nil], (Y_mean F ht h _ _).2⟩)
      (fun t u ht hu a b => (J2_ap F h ht hu a b).1) hB)⟩

lemma c3_ap {l m} (hl : l < nn) (hm : m < nn) {i j k : Fin N} (h1 : i ≠ j) (h2 : i ≠ k) (h3 : j ≠ k) :
    Ap 13729 (Ex fun v => Y γ i j (ms l univ) v * Y γ i k (ms m univ) v) (c3 l m) := by
  have hs := subset_univ {i, j, k}
  --> hs : {i, j, k} ⊆ univ
  have c : #{i, j, k} = 3 := card_eq_three.2 ⟨i, j, k, h1, h2, h3, rfl⟩
  rw [Y_left F hl hs (by simp) (by simp), Y_left F hm hs (by simp) (by simp)]
  --> ⊢ Ap 13729 (Ex fun v => (fun v => ∑ s ∈ range (ns l), Y γ i j (ms (sl l s) {i, j, k}) v * ms (sr l s) (univ \ {i, j, k}) v) v * (fun v => ∑ s ∈ range (ns m), Y γ i k (ms (sl m s) {i, j, k}) v * ms (sr m s) (univ \ {i, j, k}) v) v) (c3 l m)
  exact conv_ap F hl hm (r := 3) (by omega) (fam_Y F h1 (by simp) (by simp)) (fam_Y F h2 (by simp) (by simp)) (fam_ms _) (fam_ms _)
    (fun t ht _ => ⟨Y_zero F ht (by omega) _ _, Y_zero F ht (by omega) _ _⟩) (fun t ht => by simp [Y_nil])
    (fun t u ht hu a b => J3_ap F h1 h2 h3 ht hu a b)
    fun t u _ _ a b _ _ => GS_ap F (k := 1) (by omega) a b (by rw [card_sdiff_of_subset hs, c]; /-> t u : ℕ;  x✝³ : t < nn;  x✝² : u < nn;  a : t < nr 0;  b : u < nr 0;  x✝¹ : nr 0 ≤ l ∨ t < nr 1;  x✝ : nr 0 ≤ m ∨ u < nr 1  ⊢ #univ - 3 = N - (1 + 2) -/ simp)

lemma c4_ap {l m} (hl : l < nn) (hm : m < nn) {i j k p : Fin N} (h : i ≠ j) (h' : k ≠ p) (hk : k ∈ univ \ {i, j}) (hp : p ∈ univ \ {i, j}) :
    Ap 4718 (Ex fun v => Y γ i j (ms l univ) v * Y γ k p (ms m univ) v) (c4 l m) := by
  have hs := subset_univ {i, j}
  --> hs : {i, j} ⊆ univ
  have c := card_pair h
  --> c : #{i, j} = 2
  have key (t u) (ht : t < nn) (hu : u < nn) (a : t < nr 0) (b : u < nr 0) :
      Ap 3859 (Ex fun v => ms t (univ \ {i, j}) v * Y γ k p (ms u (univ \ {i, j})) v) (A2 t u) := by
    have hI : #(univ \ {i, j}) = N - 2 := by rw [card_sdiff_of_subset hs, c]; /-> ⊢ #univ - 2 = N - 2 -/ simp
    rcases le_total u t with o | o
    --> o : u ≤ t
    · exact (c2_ap F ht hu hI (.inr ⟨rfl, a, b⟩) h' hk hp).1.of rfl (unfolded (c2 0 4) o a)
    --> o : t ≤ u
    · exact (c2_ap F hu ht hI (.inr ⟨rfl, b, a⟩) h' hk hp).2.2.of (by simp only [mul_comm]) ((A2_comm _ _).trans (unfolded (c2 0 4) o b))
  rw [Y_left F hl hs (by simp) (by simp), Y_right F hm hs (mem_sdiff.1 hk).2 (mem_sdiff.1 hp).2]
  --> ⊢ Ap 4718 (Ex fun v => (fun v => ∑ s ∈ range (ns l), Y γ i j (ms (sl l s) {i, j}) v * ms (sr l s) (univ \ {i, j}) v) v * (fun v => ∑ s ∈ range (ns m), ms (sl m s) {i, j} v * Y γ k p (ms (sr m s) (univ \ {i, j})) v) v) (c4 l m)
  exact conv_ap F hl hm (r := 2) (by omega) (fam_Y F h (by simp) (by simp)) (fam_ms _) (fam_ms _) (fam_Y F h' hk hp)
    (fun t ht _ => ⟨Y_zero F ht (by omega) _ _, ms_zero F ht (by omega)⟩) (fun t ht => ⟨by simp [Y_nil], (Y_mean F ht h _ _).2⟩)
    (fun t u ht hu a b => (J2_ap F h ht hu a b).1)
    fun t u ht hu a b _ _ => key t u ht hu a b

omit F in
lemma sum_off {I : Finset (Fin n)} (i) (X : Fin n → ℝ) : ∑ j ∈ I, off i j * X j = ∑ j ∈ I.erase i, X j := by
  rw [← filter_ne, sum_filter]; /-> ⊢ ∑ j ∈ I, off i j * X j = ∑ a ∈ I, if i ≠ a then X a else 0 -/ simp [off]

lemma el_ap {l m} (hl : l < nn) (hm : m < nn) :
    Ap 13900 (Ex fun v : V N => ms l univ v * H γ (ms m univ) v) (el 1 l m) ∧
    Ap 13900 (Ex fun v : V N => H γ (ms l univ) v * H γ (ms m univ) v) (el 2 l m) := by
  have hN := F.params.2.1
  --> hN : N ≤ 2 ^ 20
  have gY {t} (ht : t < nn) (i j : Fin N) : Good fun v => off i j * Y γ i j (ms t univ) v := by
    by_cases h : i = j
    --> h : i = j
    · simpa [off, h] using Good.const 0
    --> h : ¬i = j
    · exact (Good.const _).mul ((fam_Y F h (mem_univ _) (mem_univ _)).1 t ht)
  have exH {t} (ht : t < nn) {f : V N → ℝ} (hf : Good f) :
      Ex (fun v => f v * H γ (ms t univ) v) = ∑ i, ∑ j, off i j * Ex fun v => f v * Y γ i j (ms t univ) v := by
    simp only [H, mul_sum]; rw [Ex_sum _ fun i _ => Good.sum _ fun j _ => hf.mul (gY ht i j)]
    --> ⊢ (∑ i, Ex fun v => ∑ i_1, f v * (off i i_1 * Y γ i i_1 (ms t univ) v)) = …
    refine sum_congr rfl fun i _ => ?_
    --> i : Fin N;  x✝ : i ∈ univ
    --> ⊢ (Ex fun v => ∑ i_1, f v * (off i i_1 * Y γ i i_1 (ms t univ) v)) = ∑ j, off i j * Ex fun v => f v * Y γ i j (ms t univ) v
    rw [Ex_sum _ fun j _ => hf.mul (gY ht i j)]; /-> ⊢ (∑ i_1, Ex fun v => …) = … -/ simp only [← Ex_mul, mul_left_comm]
  have pairs {k y} {X : Fin N → Fin N → ℝ} (h : ∀ i j, i ≠ j → Ap k (X i j) y) : Ap (k + 20 + 20) (∑ i, ∑ j, off i j * X i j) (N * ((N - 1 : ℕ) * y)) := by
    simp only [sum_off]
    --> ⊢ Ap (k + 20 + 20) (∑ x, ∑ j ∈ univ.erase x, X x j) (↑N * (↑(N - 1) * y))
    exact .card (by simp) hN fun i _ => .card (by simp) (by omega) fun j hj => h i j (ne_of_mem_erase hj).symm
  constructor
  --> ⊢ Ap 13900 (Ex fun v => ms l univ v * H γ (ms m univ) v) (el 1 l m)
  · rw [exH hm (ms_good _ _)]
    --> ⊢ Ap 13900 (∑ i, ∑ j, off i j * Ex fun v => ms l univ v * Y γ i j (ms m univ) v) (el 1 l m)
    exact (pairs fun i j h => (c2_ap F (k := 0) hl hm (by simp) (.inl rfl) h (mem_univ _) (mem_univ _)).1).mono (by omega)
  --> ⊢ Ap 13900 (Ex fun v => H γ (ms l univ) v * H γ (ms m univ) v) (el 2 l m)
  simp only [mul_comm (H γ (ms l univ) _)]
  --> ⊢ Ap 13900 (Ex fun v => H γ (ms m univ) v * H γ (ms l univ) v) (el 2 l m)
  rw [exH hl (f := H γ (ms m univ)) (Good.sum _ fun i _ => Good.sum _ fun j _ => gY hm i j)]
  --> ⊢ Ap 13900 (∑ i, ∑ j, off i j * Ex fun v => H γ (ms m univ) v * Y γ i j (ms l univ) v) (el 2 l m)
  refine (pairs (k := 13800) (y := 2 * c2 1 2 l m + (N - 2 : ℕ) * (4 * c3 l m + (N - 3 : ℕ) * c4 l m)) fun i j h => ?_).mono (by omega)
  --> i j : Fin N;  h : i ≠ j
  --> ⊢ Ap 13800 (Ex …) (2 * c2 1 2 l m + ↑(N - 2) * (4 * c3 l m + ↑(N - 3) * c4 l m))
  simp only [mul_comm (H γ (ms m univ) _)]
  --> ⊢ Ap 13800 (Ex fun v => Y γ i j (ms l univ) v * H γ (ms m univ) v) …
  rw [exH hm ((fam_Y F h (mem_univ _) (mem_univ _)).1 l hl)]
  --> ⊢ Ap 13800 (∑ i_1, ∑ j_1, off i_1 j_1 * Ex fun v => Y γ i j (ms l univ) v * Y γ i_1 j_1 (ms m univ) v) …
  have c : #(univ \ {i, j}) = N - 2 := by rw [card_sdiff_of_subset (subset_univ _), card_pair h]; simp
  have a2 := (c2_ap F (k := 0) hl hm (by simp) (.inl rfl) h (mem_univ _) (mem_univ _)).2.1
  --> a2 : Ap 3859 (Ex fun v => Y γ i j (ms l univ) v * Y γ i j (ms m univ) v) (c2 1 (0 + 2) l m)
  refine ((a2.add a2).add (Ap.card c (by omega) fun k hk =>
    let a3 := (c3_ap F hl hm h (k := k) (by grind) (by grind)).add (c3_ap F hl hm h.symm (k := k) (by grind) (by grind))
    (a3.add a3).add (Ap.card (s := (univ \ {i, j}).erase k) (n := N - 3) (by rw [card_erase_of_mem hk]; omega) (by omega) fun p hp =>
      c4_ap F hl hm h (ne_of_mem_erase hp).symm hk (mem_of_mem_erase hp)))).of ?_ (by ring)
  have sp (X : Fin N → ℝ) : ∑ k, X k = X i + X j + ∑ k ∈ univ \ {i, j}, X k := by
    rw [← sum_sdiff (subset_univ {i, j}), sum_pair h, add_comm]
  simp only [sp, sum_off (I := univ \ {i, j}), Y_swap γ j i]
  rw [erase_eq_of_notMem (a := i) (by simp), erase_eq_of_notMem (a := j) (by simp), add_add_add_comm, add_assoc, ← sum_add_distrib, ← sum_add_distrib]
  congr 1
  --> ⊢ ((off i i * Ex fun v => Y γ i j (ms l univ) v * Y γ i i (ms m univ) v) + off i j * Ex fun v => Y γ i j (ms l univ) v * Y γ i j (ms m univ) v) + ((off j i * Ex fun v => Y γ i j (ms l univ) v * Y γ i j (ms m univ) v) + off j j * Ex fun v => Y γ i j (ms l univ) v * Y γ j j (ms m univ) v) = (Ex fun v => Y γ i j (ms l univ) v * Y γ i j (ms m univ) v) + Ex fun v => Y γ i j (ms l univ) v * Y γ i j (ms m univ) v
  · simp [off, h, h.symm]
  · refine sum_congr rfl fun k hk => ?_
    --> k : Fin N;  hk : k ∈ univ \ {i, j}  ⊢ (long)
    simp only [off, if_neg (show k ≠ i by grind), if_neg (show k ≠ j by grind), Y_swap γ k i, Y_swap γ k j]; ring

end Kac
end

/-! ## The first moments of the trial function -/
noncomputable section
namespace Kac
open Real Finset Numerics
attribute [local irreducible] Facts

def ψ (v : V N) : ℝ := ∑ a ∈ range nb, co a * ms (bs a) univ v
lemma ψ_cont : Continuous ψ := by unfold ψ; /-> ⊢ Continuous fun v => ∑ a ∈ range nb, co a * ms (bs a) univ v -/ fun_prop

lemma AA_comm (k t u) : AA k t u = AA k u t := by
  have e (j a b c d) : k2 j a b c d = k2 j c d a b := by
    rw [k2, k2, add_comm a c, add_comm b d, mul_comm (be a b), show a + b + c + d = c + d + a + b by omega]
  rw [AA, AA, J3_comm, J2, J2, sum_comm, mul_comm (wt _ _)]; /-> ⊢ (if k = 3 then J3 u t else wt 2 (tn u) * wt 2 (tn t) * ∑ y ∈ range 2, ∑ x ∈ range 2, k2 (k % 2 + 1) (ex (tn t) x) (ex (tn t) (1 - x)) (ex (tn u) y) (ex (tn u) (1 - y))) = if k = 3 then J3 u t else wt 2 (tn u) * wt 2 (tn t) * ∑ s ∈ range 2, ∑ r ∈ range 2, k2 (k % 2 + 1) (ex (tn u) s) (ex (tn u) (1 - s)) (ex (tn t) r) (ex (tn t) (1 - r)) -/ simp only [e _ (ex (tn t) _)]
lemma BB_comm (k t u) : BB k t u = BB k u t := by rw [BB, BB, A2_comm, GS_comm]

variable (F : Facts)
include F

/-- Summing by bundles gives the same as summing by terms. -/
lemma form_eq {k} (h : k < 4) :
    form k = ∑ a ∈ range nb, ∑ b ∈ range nb, co a * co b * (cv k (bs a) (bs b) * hk (min k 1 + 1) (dg (bs a) + dg (bs b))) := by
  have into := F.into (k / 3) (by omega); have onto := F.onto (k / 3) (by omega)
  --> into : ∀ a < nb, ∀ i < np (bs a) (k / 3 + 2) - 1, eb (k / 3) a i < bn (k / 3) ∧ ep (k / 3) a i < bz (k / 3) (eb (k / 3) a i) ∧ ea (k / 3) (bo (k / 3) (eb (k / 3) a i) + ep (k / 3) a i) = a ∧ ei (k / 3) (bo (k / 3) (eb (k / 3) a i) + ep (k / 3) a i) = i
  show ∑ x ∈ range (bn (k / 3)), bundle k (k / 3) x = _
  --> ⊢ ∑ x ∈ range (bn (k / 3)), bundle k (k / 3) x = …
  unfold cv; generalize k / 3 = s at *
  --> s : ℕ
  --> into : ∀ a < nb, ∀ i < np (bs a) (s + 2) - 1, eb s a i < bn s ∧ ep s a i < bz s (eb s a i) ∧ ea s (bo s (eb s a i) + ep s a i) = a ∧ ei s (bo s (eb s a i) + ep s a i) = i
  --> ⊢ ∑ x ∈ range (bn s), bundle k s x = ∑ a ∈ range nb, ∑ b ∈ range nb, co a * co b * ((∑ i ∈ range (np (bs a) (s + 2) - 1), ∑ j ∈ range (np (bs b) (s + 2) - 1), AA k (tid (sl (bs a) (i + 1))) (tid (sl (bs b) (j + 1))) * BB k (sr (bs a) (i + 1)) (sr (bs b) (j + 1))) * …)
  have re (f : ℝ → ℕ → ℕ → ℕ → ℝ) : ∑ a ∈ range nb, ∑ i ∈ range (np (bs a) (s + 2) - 1), f (co a) (dg (bs a)) (tid (sl (bs a) (i + 1))) (sr (bs a) (i + 1)) =
      ∑ x ∈ range (bn s), ∑ p ∈ range (bz s x), f (co (ea s (bo s x + p))) (bd s x) (eleft s (bo s x + p)) (eright s (bo s x + p)) := by
    rw [sum_sigma', sum_sigma']; symm
    --> ⊢ ∑ x ∈ (range (bn s)).sigma fun x => range (bz s x), f (co (ea s (bo s x.fst + x.snd))) (bd s x.fst) (eleft s (bo s x.fst + x.snd)) (eright s (bo s x.fst + x.snd)) = ∑ x ∈ (range nb).sigma fun a => range (np (bs a) (s + 2) - 1), f (co x.fst) (dg (bs x.fst)) (tid (sl (bs x.fst) (x.snd + 1))) (sr (bs x.fst) (x.snd + 1))
    refine sum_nbij' (fun e => ⟨ea s (bo s e.1 + e.2), ei s (bo s e.1 + e.2)⟩) (fun e => ⟨eb s e.1 e.2, ep s e.1 e.2⟩) ?_ ?_ ?_ ?_ ?_ <;>
      rintro ⟨x, p⟩ h <;> simp only [mem_sigma, mem_range] at h ⊢
    --> x p : ℕ;  h : x < bn s ∧ p < bz s x
    --> ⊢ ea s (bo s x + p) < nb ∧ ei s (bo s x + p) < np (bs (ea s (bo s x + p))) (s + 2) - 1
    · simp only [onto x h.1 p h.2, and_self]
    --> x p : ℕ;  h : x < nb ∧ p < np (bs x) (s + 2) - 1  ⊢ eb s x p < bn s ∧ ep s x p < bz s (eb s x p)
    · simp only [into x h.1 p h.2, and_self]
    --> x p : ℕ;  h : x < bn s ∧ p < bz s x
    --> ⊢ ⟨eb s (ea s (bo s x + p)) (ei s (bo s x + p)), ep s (ea s (bo s x + p)) (ei s (bo s x + p))⟩ = ⟨x, p⟩
    · simp only [onto x h.1 p h.2]
    --> x p : ℕ;  h : x < nb ∧ p < np (bs x) (s + 2) - 1
    --> ⊢ ⟨ea s (bo s (eb s x p) + ep s x p), ei s (bo s (eb s x p) + ep s x p)⟩ = ⟨x, p⟩
    · simp only [into x h.1 p h.2]
    --> x p : ℕ;  h : x < bn s ∧ p < bz s x
    --> ⊢ f (co (ea s (bo s x + p))) (bd s x) (eleft s (bo s x + p)) (eright s (bo s x + p)) = f (co (ea s (bo s x + p))) (dg (bs (ea s (bo s x + p)))) (tid (sl (bs (ea s (bo s x + p))) (ei s (bo s x + p) + 1))) (sr (bs (ea s (bo s x + p))) (ei s (bo s x + p) + 1))
    · simp only [onto x h.1 p h.2]
  let T (c : ℝ) (e q r : ℕ) (c' : ℝ) (e' q' r' : ℕ) := c * c' * (AA k q q' * BB k r r' * hk (min k 1 + 1) (e + e'))
  have e1 := re fun c e q r => ∑ a ∈ range nb, ∑ i ∈ range (np (bs a) (s + 2) - 1), T c e q r (co a) (dg (bs a)) (tid (sl (bs a) (i + 1))) (sr (bs a) (i + 1))
  conv_rhs at e1 => simp only [re (T _ _ _ _)]; enter [2, x]; rw [sum_comm]
  conv_lhs at e1 => enter [2, x]; rw [sum_comm]
  simp only [sum_mul, mul_sum]
  --> ⊢ ∑ x ∈ range (bn s), bundle k s x = ∑ x ∈ range nb, ∑ x_1 ∈ range nb, ∑ x_2 ∈ range (np (bs x) (s + 2) - 1), ∑ i ∈ range (np (bs x_1) (s + 2) - 1), co x * co x_1 * (AA k (tid (sl (bs x) (x_2 + 1))) (tid (sl (bs x_1) (i + 1))) * BB k (sr (bs x) (x_2 + 1)) (sr (bs x_1) (i + 1)) * hk (min k 1 + 1) (dg (bs x) + dg (bs x_1)))
  refine Eq.trans ?_ e1.symm
  --> ⊢ ∑ x ∈ range (bn s), bundle k s x = ∑ x ∈ range (bn s), ∑ y ∈ range (bn s), ∑ x_1 ∈ range (bz s x), ∑ p ∈ range (bz s y), T (co (ea s (bo s x + x_1))) (bd s x) (eleft s (bo s x + x_1)) (eright s (bo s x + x_1)) (co (ea s (bo s y + p))) (bd s y) (eleft s (bo s y + p)) (eright s (bo s y + p))
  rw [sum_triangle _ fun x y => by
    --> x y : ℕ
    --> ⊢ … = ∑ x_1 ∈ range (bz s y), ∑ p ∈ range (bz s x), T (co (ea s (bo s y + x_1))) (bd s y) (eleft s (bo s y + x_1)) (eright s (bo s y + x_1)) (co (ea s (bo s x + p))) (bd s x) (eleft s (bo s x + p)) (eright s (bo s x + p))
    rw [sum_comm]; /-> ⊢ ∑ y_1 ∈ range (bz s y), ∑ x_1 ∈ range (bz s x), T (co (ea s (bo s x + x_1))) (bd s x) (eleft s (bo s x + x_1)) (eright s (bo s x + x_1)) (co (ea s (bo s y + y_1))) (bd s y) (eleft s (bo s y + y_1)) (eright s (bo s y + y_1)) = … -/ exact sum_congr rfl fun _ _ => sum_congr rfl fun _ _ => by simp only [T]; rw [AA_comm, BB_comm, add_comm (bd s x), mul_comm (co _)]]
  --> ⊢ ∑ x ∈ range (bn s), bundle k s x = ∑ a ∈ range (bn s), ∑ b ∈ range (a + 1), ↑(if b = a then 1 else 2) * ∑ x ∈ range (bz s a), ∑ p ∈ range (bz s b), T (co (ea s (bo s a + x))) (bd s a) (eleft s (bo s a + x)) (eright s (bo s a + x)) (co (ea s (bo s b + p))) (bd s b) (eleft s (bo s b + p)) (eright s (bo s b + p))
  refine sum_congr rfl fun x hx => sum_congr rfl fun y hy => ?_
  --> x : ℕ;  hx : x ∈ range (bn s);  y : ℕ;  hy : y ∈ range (x + 1)  ⊢ (long)
  rw [mem_range] at hx hy
  --> hx : x < bn s;  hy : y < x + 1  ⊢ (long)
  have kx (p) (hp : p ∈ range (bz s x)) := (onto x hx p (mem_range.1 hp)).2.2.2.2.2.2.2
  --> kx : ∀ p ∈ range (bz s x), (if bt s x = 0 then eleft s (bo s x + p) else eright s (bo s x + p)) = bk s x
  --> ⊢ (long)
  have ky (p) (hp : p ∈ range (bz s y)) := (onto y (by omega) p (mem_range.1 hp)).2.2.2.2.2.2.2
  --> ky : ∀ p ∈ range (bz s y), (if bt s y = 0 then eleft s (bo s y + p) else eright s (bo s y + p)) = bk s y
  --> ⊢ (long)
  rw [sum_comm, hw]; generalize (if y = x then 1 else 2 : ℕ) = w
  --> w : ℕ  ⊢ (long)
  by_cases a : bt s x = 0 <;> by_cases b : bt s y = 0 <;> simp only [a, b, if_true, if_false] at kx ky ⊢ <;>
    simp only [mul_sum (range (bz s y))] <;> refine sum_congr rfl fun q hq => ?_ <;> simp only [mul_sum, sum_mul] <;>
    refine sum_congr rfl fun p hp => ?_ <;> simp only [T, kx p hp, ky q hq] <;> ring

theorem moments [NeZero N] : |av (fun v => ψ v ^ 2) - av ψ ^ 2 - variance| ≤ tiny ∧
    |av (fun v => ψ v * H γ ψ v) - moment 1| ≤ tiny ∧ |av (fun v => H γ ψ v ^ 2) - moment 2| ≤ tiny := by
  obtain ⟨hb, B⟩ := F.basis
  --> hb : nb ≤ 2 ^ 20
  --> B : ∀ a < nb, bs a ≠ 0 ∧ bs a < nn ∧ |co a| ≤ 2 ^ 400 ∧ ∀ b < a + 1, ∀ j < np (bs b) 1, found 1 (tl (bs a)) (sr (bs b) j) ng = 1
  have hN : #(univ : Finset (Fin N)) ≤ 2 ^ 20 := by simpa using F.params.2.1
  have dgl (a) (ha : a < nb) := (F.node _ (B a ha).2.1).2.2.1
  --> dgl : ∀ a < nb, dg (bs a) < dm
  have g0 := F.params.2.2.1
  --> g0 : 0 ≤ g
  have term {r : ℕ} (hr : r < 3) {f f' : ℕ → V N → ℝ} {d d' : ℝ} (hd : d + d' = r * g)
      (ho : ∀ t < nn, Hom (d + ee (dg t)) (f t)) (ho' : ∀ t < nn, Hom (d' + ee (dg t)) (f' t)) {a b y} (ha : a < nb) (hb : b < nb)
      (h : Ap 13900 (Ex fun v => f (bs a) v * f' (bs b) v) y) :
      Ap 14800 (co a * co b * av fun v => f (bs a) v * f' (bs b) v) (co a * co b * (y * hk r (dg (bs a) + dg (bs b)))) := by
    refine (((Ap.const (B a ha).2.2.1).mul (.const (B b hb).2.2.1)).mul
      (h.mul (hk_ap F hr (e := dg (bs a) + dg (bs b)) (by have := dgl a ha; have := dgl b hb; omega)))).of ?_ rfl
    --> ⊢ … = co a * co b * ((Ex fun v => f (bs a) v * f' (bs b) v) * (rf (↑N / 2) (↑(ee (dg (bs a) + dg (bs b))) + ↑r * g))⁻¹)
    have := (ho _ (B a ha).2.1).mul (ho' _ (B b hb).2.1)
    --> this : Hom (d + ↑(ee (dg (bs a))) + (d' + ↑(ee (dg (bs b))))) fun v => f (bs a) v * f' (bs b) v
    rw [show d + ee (dg (bs a)) + (d' + ee (dg (bs b))) = ee (dg (bs a) + dg (bs b)) + r * g by push_cast; linarith] at this
    --> this : Hom (↑(ee (dg (bs a) + dg (bs b))) + ↑r * g) fun v => f (bs a) v * f' (bs b) v
    rw [this.ex (by positivity)]; /-> ⊢ co a * co b * (… / rf (↑N / 2) …) = co a * co b * ((Ex fun v => f (bs a) v * f' (bs b) v) * (rf (↑N / 2) (↑(ee (dg (bs a) + dg (bs b))) + ↑r * g))⁻¹) -/ rfl
  have quad {f f' : ℕ → V N → ℝ} (hf : ∀ t, Continuous (f t)) (hf' : ∀ t, Continuous (f' t)) :
      av (fun v => (∑ a ∈ range nb, co a * f (bs a) v) * ∑ a ∈ range nb, co a * f' (bs a) v) =
      ∑ a ∈ range nb, ∑ b ∈ range nb, co a * co b * av fun v => f (bs a) v * f' (bs b) v := by
    have e (a b) (x y : ℝ) : co a * x * (co b * y) = co a * co b * (x * y) := by ring
    simp only [sum_mul_sum, e]
    --> ⊢ (av fun v => ∑ x ∈ range nb, ∑ x_1 ∈ range nb, co x * co x_1 * (f (bs x) v * f' (bs x_1) v)) = …
    simp (disch := intros; fun_prop) only [av_sum, av_mul]
  have Hψ (v) : H γ ψ v = ∑ a ∈ range nb, co a * H γ (ms (bs a) univ) v := by
    have this (i j) : Y γ i j ψ v = _ := Y_sum γ i j (range nb) (fun a _ => co a) (fun a => ms (bs a) univ) (fun _ => ms_cont _ _) (fun _ _ _ => rfl) v
    --> this : ∀ (i j : Fin N), Y γ i j ψ v = ∑ a ∈ range nb, co a * Y γ i j (ms (bs a) univ) v
    simp only [H, this, mul_sum, mul_left_comm (co _)]; /-> ⊢ ∑ x, ∑ x_1, ∑ i ∈ range nb, off x x_1 * (co i * Y γ x x_1 (ms (bs i) univ) v) = ∑ a ∈ range nb, ∑ x, ∑ x_1, off x x_1 * (co a * Y γ x x_1 (ms (bs a) univ) v) -/ exact sum_comm_cycle
  have h0 (t) (ht : t < nn) : Hom (0 + ee (dg t)) (ms t (univ : Finset (Fin N))) := by rw [zero_add]; /-> ⊢ Hom (↑(ee (dg t))) (ms t univ) -/ exact ms_hom F ht _
  have h1 (t) (ht : t < nn) : Hom (γ + ee (dg t)) (H γ (ms t (univ : Finset (Fin N)))) := fun s hs v => by
    --> t : ℕ;  ht : t < nn;  s : ℝ;  hs : 0 < s;  v : V N
    --> ⊢ H γ (ms t univ) (s • v) = (s ^ 2) ^ (↑γ + ↑(ee (dg t))) * H γ (ms t univ) v
    simp only [H, mul_sum, (ms_hom F ht univ).Y γ _ _ s hs, mul_left_comm]
  have c0 (t) := ms_cont t (univ : Finset (Fin N))
  --> c0 : ∀ (t : ℕ), Continuous (ms t univ)
  have c1 (t) := H_cont γ (c0 t)
  --> c1 : ∀ (t : ℕ), Continuous (H γ (ms t univ))
  have q0 : Ap 14900 (av fun v => ψ v * ψ v) (moment 0) := by
    refine (Ap.range 20 hb fun a ha => Ap.range (n := a + 1) 20 (by omega) fun b hb =>
      (Ap.nat (k := 1) (n := if b = a then 1 else 2) (by split_ifs <;> omega)).mul (term (r := 0) (by omega) (by simp) h0 h0 ha (b := b) (by omega)
      ((step_ap F (B a ha).2.1 (B b (by omega)).2.1 (B a ha).1 hN fun i _ j hj => G_ap F ((B a ha).2.2.2 b hb j hj) (by simp)).mono (by omega)))).of
      ((quad c0 c0).trans (sum_triangle _ (fun a b => by simp only [mul_comm]) _)) ?_
    --> ⊢ moment 0 = ∑ i ∈ range nb, ∑ i_1 ∈ range (i + 1), ↑(if i_1 = i then 1 else 2) * (co i * co i_1 * ((↑(#univ) * (↑(au (tl (bs i))) / ↑(au (bs i))) * ∑ j ∈ range (np (bs i_1) 1), mom (hd (bs i) + hd (sl (bs i_1) j)) * G (gi 1 (tl (bs i)) (sr (bs i_1) j))) * hk 0 (dg (bs i) + dg (bs i_1))))
    rw [moment, if_pos rfl]; refine sum_congr rfl fun a _ => ?_
    --> a : ℕ;  x✝ : a ∈ range nb
    --> ⊢ co a * row a = ∑ i ∈ range (a + 1), ↑(if i = a then 1 else 2) * (co a * co i * ((↑(#univ) * (↑(au (tl (bs a))) / ↑(au (bs a))) * ∑ j ∈ range (np (bs i) 1), mom (hd (bs a) + hd (sl (bs i) j)) * G (gi 1 (tl (bs a)) (sr (bs i) j))) * hk 0 (dg (bs a) + dg (bs i))))
    rw [row, mul_sum]; /-> ⊢ ∑ i ∈ range (a + 1), co a * (co i * (overlap (bs a) (bs i) * hw 0 (if i = a then 1 else 2) (dg (bs a) + dg (bs i)))) = … -/ exact sum_congr rfl fun b _ => by rw [hw, overlap, card_fin]; /-> b : ℕ;  x✝ : b ∈ range (a + 1)  ⊢ (long) -/ ring
  have q1 := (Ap.range 20 hb fun a ha => Ap.range 20 hb fun b hb =>
    term (r := 1) (by omega) (by simp [γ_coe F]) h0 h1 ha hb (el_ap F (B a ha).2.1 (B b hb).2.1).1).of (y' := moment 1) (l := 14900) (quad c0 c1) (by
      --> ⊢ moment 1 = ∑ i ∈ range nb, ∑ i_1 ∈ range nb, co i * co i_1 * (el 1 (bs i) (bs i_1) * hk 1 (dg (bs i) + dg (bs i_1)))
      simp (disch := omega) only [moment, el, one_ne_zero, if_true, if_false, form_eq F, mul_sum]
      --> ⊢ ∑ x ∈ range nb, ∑ i ∈ range nb, ↑N * (↑(N - 1) * (co x * co i * (cv 0 (bs x) (bs i) * hk (min 0 1 + 1) (dg (bs x) + dg (bs i))))) = ∑ x ∈ range nb, ∑ x_1 ∈ range nb, co x * co x_1 * (↑N * (↑(N - 1) * cv 0 (bs x) (bs x_1)) * hk 1 (dg (bs x) + dg (bs x_1)))
      exact sum_congr rfl fun _ _ => sum_congr rfl fun _ _ => by rw [show min 0 1 + 1 = 1 from rfl]; /-> x✝³ : ℕ;  x✝² : x✝³ ∈ range nb;  x✝¹ : ℕ;  x✝ : x✝¹ ∈ range nb  ⊢ ↑N * (↑(N - 1) * (co x✝³ * co x✝¹ * (cv 0 (bs x✝³) (bs x✝¹) * hk 1 (dg (bs x✝³) + dg (bs x✝¹))))) = co x✝³ * co x✝¹ * (↑N * (↑(N - 1) * cv 0 (bs x✝³) (bs x✝¹)) * hk 1 (dg (bs x✝³) + dg (bs x✝¹))) -/ ring)
  --> q1 : Ap 14900 (av fun v => (∑ a ∈ range nb, co a * ms (bs a) univ v) * ∑ a ∈ range nb, co a * H γ (ms (bs a) univ) v) (moment 1)
  have q2 := (Ap.range 20 hb fun a ha => Ap.range 20 hb fun b hb =>
    term (r := 2) (by omega) (by simp [γ_coe F, two_mul]) h1 h1 ha hb (el_ap F (B a ha).2.1 (B b hb).2.1).2).of (y' := moment 2) (l := 14900) (quad c1 c1) (by
      --> ⊢ moment 2 = ∑ i ∈ range nb, ∑ i_1 ∈ range nb, co i * co i_1 * (el 2 (bs i) (bs i_1) * hk 2 (dg (bs i) + dg (bs i_1)))
      simp (disch := omega) only [moment, el, if_neg, form_eq F, mul_sum, ← sum_add_distrib, min_eq_right]
      exact sum_congr rfl fun _ _ => sum_congr rfl fun _ _ => by ring)
  --> q2 : Ap 14900 (av fun v => (∑ a ∈ range nb, co a * H γ (ms (bs a) univ) v) * ∑ a ∈ range nb, co a * H γ (ms (bs a) univ) v) (moment 2)
  have q : Ap 2000 (av ψ) average := by
    refine (Ap.range 20 hb fun a ha => (Ap.const (B a ha).2.2.1).mul ((mean_ap F (B a ha).2.1 hN).mul
      (hk_ap F (j := 0) (e := dg (bs a)) (by omega) (by have := dgl a ha; omega)))).of ?_ (by simp [Numerics.average])
    --> ⊢ av ψ = ∑ i ∈ range nb, co i * (Ex (ms (bs i) univ) * (rf (↑N / 2) (↑(ee (dg (bs i))) + ↑0 * g))⁻¹)
    unfold ψ; rw [av_sum _ fun _ => by fun_prop]
    --> ⊢ (∑ i ∈ range nb, av fun v => co i * ms (bs i) univ v) = …
    exact sum_congr rfl fun a ha => by rw [av_mul, (ms_hom F (B a (mem_range.1 ha)).2.1 _).ex (by positivity)]; /-> a : ℕ;  ha : a ∈ range nb  ⊢ co a * (Ex (ms (bs a) univ) / rf (↑N / 2) ↑(ee (dg (bs a)))) = co a * (Ex (ms (bs a) univ) * (rf (↑N / 2) (↑(ee (dg (bs a))) + ↑0 * g))⁻¹) -/ simp [div_eq_mul_inv]
  simp only [sq, Hψ]
  --> ⊢ |(av fun v => ψ v * ψ v) - av ψ * av ψ - variance| ≤ tiny ∧ |(av fun v => ψ v * ∑ a ∈ range nb, co a * H γ (ms (bs a) univ) v) - moment 1| ≤ tiny ∧ |(av fun v => (∑ a ∈ range nb, co a * H γ (ms (bs a) univ) v) * ∑ a ∈ range nb, co a * H γ (ms (bs a) univ) v) - moment 2| ≤ tiny
  exact ⟨(q0.sub (q.mul q)).tiny, q1.tiny, q2.tiny⟩

end Kac
end

/-! ## Functions of one velocity: Gegenbauer polynomials diagonalise the correlation of two particles -/
noncomputable section
namespace Kac
open MeasureTheory Finset Polynomial

lemma Ex_pow {n} (i : Fin n) (k : ℕ) : Ex (fun v => (v i ^ 2) ^ k) = ∏ i ∈ range k, (1 / 2 + (i : ℝ)) := by
  rw [← rf_nat (by norm_num)]; /-> ⊢ (Ex fun v => (v i ^ 2) ^ k) = rf (1 / 2) ↑k -/ simpa [pw] using Ex_pw i k
lemma Hom.pow {n} (i : Fin n) (k : ℕ) : Hom k fun v => (v i ^ 2) ^ k := by simpa [pw] using Hom.one k i

lemma av_even (n k : ℕ) : av (fun v : V (n + 1) => v 0 ^ (2 * k)) = ∏ i ∈ range k, (2 * i + 1 : ℝ) / (n + 1 + 2 * i) := by
  simp only [pow_mul]
  --> ⊢ (av fun v => (v 0 ^ 2) ^ k) = ∏ i ∈ range k, (2 * ↑i + 1) / (↑n + 1 + 2 * ↑i)
  rw [(Hom.pow 0 k).ex (by positivity), Ex_pow, rf_nat (by positivity), ← prod_div_distrib]
  --> ⊢ ∏ x ∈ range k, (1 / 2 + ↑x) / (↑(n + 1) / 2 + ↑x) = ∏ i ∈ range k, (2 * ↑i + 1) / (↑n + 1 + 2 * ↑i)
  exact prod_congr rfl fun i _ => by push_cast; field_simp; /-> i : ℕ;  x✝ : i ∈ range k  ⊢ 1 + 2 * ↑i = 2 * ↑i + 1 -/ ring
lemma av_odd (n k : ℕ) : av (fun v : V (n + 1) => v 0 ^ (2 * k + 1)) = 0 := by
  have := av_neg fun v : V (n + 1) => v 0 ^ (2 * k + 1)
  --> this : (av fun v => (-v) 0 ^ (2 * k + 1)) = av fun v => v 0 ^ (2 * k + 1)
  simp only [Pi.neg_apply, Odd.neg_pow ⟨k, rfl⟩, av, integral_neg] at this
  --> this : -∫ (a : V (n + 1)), dir a 0 ^ (2 * k + 1) ∂gs (n + 1) = ∫ (v : V (n + 1)), dir v 0 ^ (2 * k + 1) ∂gs (n + 1)
  unfold av; /-> ⊢ ∫ (v : V (n + 1)), (fun v => v 0 ^ (2 * k + 1)) (dir v) ∂gs (n + 1) = 0 -/ linarith

def Bj (n : ℕ) (j : Fin (n + 2)) (α β : ℝ → ℝ) : ℝ := av fun v : V (n + 2) => α (v 0) * β (v j)
def beta (n l : ℕ) : ℝ := if l = 0 then 0 else l * (l + n - 1) / ((2 * l + n) * (2 * l + n - 2))
def Cp (n : ℕ) : ℕ → ℝ[X]
  | 0 => 1
  | 1 => X
  | l + 2 => X * Cp n (l + 1) - C (beta n (l + 1)) * Cp n l
def kap (n l : ℕ) : ℝ := ∏ i ∈ range l, -((2 * i + 1 : ℝ) / (n + 1 + 2 * i))
def kap' (n l : ℕ) : ℝ := if l % 2 = 0 then kap n (l / 2) else 0
def Jg (n l : ℕ) (t : ℝ) : ℝ := (∏ i ∈ range l, √(beta n (i + 1)))⁻¹ * (Cp n l).eval t
@[fun_prop] lemma Jg_cont (n l) : Continuous (Jg n l) := by unfold Jg; /-> ⊢ Continuous fun t => (∏ i ∈ range l, √(beta n (i + 1)))⁻¹ * eval t (Cp n l) -/ fun_prop
@[simp] lemma Jg_zero (n t) : Jg n 0 t = 1 := by simp [Jg, Cp]

variable {n : ℕ}

lemma Cp_succ (l t) : (Cp n (l + 1)).eval t = t * (Cp n l).eval t - beta n l * (Cp n (l - 1)).eval t := by
  cases l <;> simp [Cp, beta]
lemma Cp_deg (l) : (Cp n l).coeff l = 1 ∧ ∀ k, l < k → (Cp n l).coeff k = 0 := by
  induction l using Nat.twoStepInduction with
  --> ⊢ (Cp n 0).coeff 0 = 1 ∧ ∀ (k : ℕ), 0 < k → (Cp n 0).coeff k = 0
  | zero => simp [Cp, coeff_one]; /-> ⊢ ∀ (k : ℕ), 0 < k → ¬k = 0 -/ omega
  --> ⊢ (Cp n 1).coeff 1 = 1 ∧ ∀ (k : ℕ), 1 < k → (Cp n 1).coeff k = 0
  | one => simp [Cp, coeff_X]; /-> ⊢ ∀ (k : ℕ), 1 < k → ¬1 = k -/ omega
  | more l h0 h1 =>
    --> h0 : (Cp n l).coeff l = 1 ∧ ∀ (k : ℕ), l < k → (Cp n l).coeff k = 0
    --> h1 : (Cp n (l + 1)).coeff (l + 1) = 1 ∧ ∀ (k : ℕ), l + 1 < k → (Cp n (l + 1)).coeff k = 0
    --> ⊢ (Cp n (l + 2)).coeff (l + 2) = 1 ∧ ∀ (k : ℕ), l + 2 < k → (Cp n (l + 2)).coeff k = 0
    refine ⟨by simp [Cp, h1.1, h0.2 (l + 2)], fun k hk => ?_⟩
    --> k : ℕ;  hk : l + 2 < k
    obtain ⟨k, rfl⟩ : ∃ j, k = j + 1 := ⟨k - 1, by omega⟩
    --> ⊢ (Cp n (l + 2)).coeff (k + 1) = 0
    simp [Cp, h1.2 k (by omega), h0.2 (k + 1) (by omega)]

lemma Bj_comm (j α β) : Bj n j α β = Bj n j β α := by
  unfold Bj; rw [← av_perm (Equiv.swap 0 j)]; /-> ⊢ (av fun v => α ((fun i => v ((Equiv.swap 0 j) i)) 0) * β ((fun i => v ((Equiv.swap 0 j) i)) j)) = av fun v => β (v 0) * α (v j) -/ simp [mul_comm]
lemma Bj_sum (j) {α} (hα : Continuous α) {ι} (s : Finset ι) (c : ι → ℝ) {β : ι → ℝ → ℝ} (hβ : ∀ i, Continuous (β i)) :
    Bj n j α (fun t => ∑ i ∈ s, c i * β i t) = ∑ i ∈ s, c i * Bj n j α (β i) := by
  unfold Bj; av_join; /-> ⊢ (av fun v => α (v 0) * ∑ i ∈ s, c i * β i (v j)) = av fun v => ∑ i ∈ s, c i * (α (v 0) * β i (v j)) -/ simp only [mul_sum, mul_left_comm]
lemma Bj_top {j α l} (hα : Continuous α) (h : ∀ k < l, Bj n j α (· ^ k) = 0) {p : ℝ[X]} (hp : p.natDegree ≤ l) :
    Bj n j α (p.eval ·) = p.coeff l * Bj n j α (· ^ l) := by
  simp only [eval_eq_sum_range' (Nat.lt_succ_of_le hp)]
  --> ⊢ (Bj n j α fun x => ∑ i ∈ range l.succ, p.coeff i * x ^ i) = p.coeff l * Bj n j α fun x => x ^ l
  rw [Bj_sum j hα _ _ continuous_pow, sum_range_succ, sum_eq_zero fun k hk => by rw [h k (mem_range.1 hk), mul_zero], zero_add]

def Tm (n l k : ℕ) : ℝ := Bj n 0 ((Cp n l).eval ·) (· ^ k)
lemma Tm_succ (l k) : Tm n (l + 1) k = Tm n l (k + 1) - beta n l * Tm n (l - 1) k := by
  unfold Tm Bj; av_join; simp only [Cp_succ]; congr 1; ext v; /-> v : V (n + 2)  ⊢ (v 0 * eval (v 0) (Cp n l) - beta n l * eval (v 0) (Cp n (l - 1))) * v 0 ^ k = eval (v 0) (Cp n l) * v 0 ^ (k + 1) - beta n l * (eval (v 0) (Cp n (l - 1)) * v 0 ^ k) -/ ring

variable [NeZero n]

lemma beta_succ (l : ℕ) : beta n (l + 1) = (l + 1) * (l + n) / ((2 * l + n + 2) * (2 * l + n)) := by
  rw [beta, if_neg l.succ_ne_zero]; push_cast; /-> ⊢ (↑l + 1) * (↑l + 1 + ↑n - 1) / ((2 * (↑l + 1) + ↑n) * (2 * (↑l + 1) + ↑n - 2)) = … -/ ring_nf
lemma beta_pos (l) : 0 < beta n (l + 1) := by have := NeZero.pos n; rw [beta_succ]; /-> this : 0 < n  ⊢ 0 < (↑l + 1) * (↑l + ↑n) / ((2 * ↑l + ↑n + 2) * (2 * ↑l + ↑n)) -/ positivity

lemma Tm_zero {l k} (h : k < l) : Tm n l k = 0 := by
  have hn := NeZero.pos n
  --> hn : 0 < n
  have t0 (k) : Tm n 0 k = av fun v : V (n + 2) => v 0 ^ k := by simp [Tm, Bj, Cp]
  have key (l : ℕ) : (∀ k : ℕ, Tm n (l + 1) (k + 1) = (n + l) / (n + 2 * l) * (k + 1) / (n + 2 + k + l) * Tm n l k) ∧
      ∀ k : ℕ, Tm n (l + 1) k = (n + l) / (n + 2 * l) * (k + 1 - l) / (k + 1) * Tm n l (k + 1) := by
    induction l with
    | zero =>
      --> h : k < l
      --> ⊢ (∀ (k : ℕ), Tm n (0 + 1) (k + 1) = (↑n + ↑0) / (↑n + 2 * ↑0) * (↑k + 1) / (↑n + 2 + ↑k + ↑0) * Tm n 0 k) ∧ ∀ (k : ℕ), Tm n (0 + 1) k = (↑n + ↑0) / (↑n + 2 * ↑0) * (↑k + 1 - ↑0) / (↑k + 1) * Tm n 0 (k + 1)
      constructor <;> intro k <;> rw [Tm_succ, beta, if_pos rfl]
      --> h : k✝ < l  ⊢ Tm n 0 (k + 1 + 1) - 0 * Tm n (0 - 1) (k + 1) = …
      · obtain ⟨j, rfl | rfl⟩ := Nat.even_or_odd' k <;> simp only [t0]
        --> h : k < l;  j : ℕ
        --> ⊢ ((av fun v => v 0 ^ (2 * j + 1 + 1)) - 0 * av fun v => v 0 ^ (2 * j + 1)) = (↑n + ↑0) / (↑n + 2 * ↑0) * (↑(2 * j) + 1) / (↑n + 2 + ↑(2 * j) + ↑0) * av fun v => v 0 ^ (2 * j)
        · rw [show 2 * j + 1 + 1 = 2 * (j + 1) from rfl, av_even, av_even, prod_range_succ]; push_cast; field_simp; /-> ⊢ ((∏ x ∈ range j, (2 * ↑x + 1) / (↑n + 1 + 1 + 2 * ↑x)) * (2 * ↑j + 1) - (↑n + 1 + 1 + 2 * ↑j) * 0 * av fun v => v 0 ^ (2 * j + 1)) * (↑n + 2 * 0) * (↑n + 2 + 2 * ↑j + 0) = (∏ x ∈ range j, (2 * ↑x + 1) / (↑n + 1 + 1 + 2 * ↑x)) * (2 * ↑j + 1) * (↑n + 1 + 1 + 2 * ↑j) * (↑n + 0) -/ ring
        --> h : k < l;  j : ℕ
        --> ⊢ ((av fun v => v 0 ^ (2 * j + 1 + 1 + 1)) - 0 * av fun v => v 0 ^ (2 * j + 1 + 1)) = (↑n + ↑0) / (↑n + 2 * ↑0) * (↑(2 * j + 1) + 1) / (↑n + 2 + ↑(2 * j + 1) + ↑0) * av fun v => v 0 ^ (2 * j + 1)
        · rw [show 2 * j + 1 + 1 + 1 = 2 * (j + 1) + 1 from rfl, av_odd, av_odd]; /-> ⊢ (0 - 0 * av fun v => v 0 ^ (2 * j + 1 + 1)) = (↑n + ↑0) / (↑n + 2 * ↑0) * (↑(2 * j + 1) + 1) / (↑n + 2 + ↑(2 * j + 1) + ↑0) * 0 -/ simp
      --> h : k✝ < l
      --> ⊢ Tm n 0 (k + 1) - 0 * Tm n (0 - 1) k = (↑n + ↑0) / (↑n + 2 * ↑0) * (↑k + 1 - ↑0) / (↑k + 1) * Tm n 0 (k + 1)
      · push_cast; field_simp; /-> ⊢ (Tm n 0 (k + 1) - 0 * Tm n 0 k) * (↑n + 0 * 2) * (↑k + 1) = Tm n 0 (k + 1) * (↑n + 0) * (↑k + 1 - 0) -/ ring
    | succ l ih =>
      --> ih : (∀ (k : ℕ), Tm n (l + 1) (k + 1) = (↑n + ↑l) / (↑n + 2 * ↑l) * (↑k + 1) / (↑n + 2 + ↑k + ↑l) * Tm n l k) ∧ ∀ (k : ℕ), Tm n (l + 1) k = (↑n + ↑l) / (↑n + 2 * ↑l) * (↑k + 1 - ↑l) / (↑k + 1) * Tm n l (k + 1)
      --> ⊢ (∀ (k : ℕ), Tm n (l + 1 + 1) (k + 1) = (↑n + ↑(l + 1)) / (↑n + 2 * ↑(l + 1)) * (↑k + 1) / (↑n + 2 + ↑k + ↑(l + 1)) * Tm n (l + 1) k) ∧ ∀ (k : ℕ), Tm n (l + 1 + 1) k = (↑n + ↑(l + 1)) / (↑n + 2 * ↑(l + 1)) * (↑k + 1 - ↑(l + 1)) / (↑k + 1) * Tm n (l + 1) (k + 1)
      constructor <;> intro k <;> rw [Tm_succ (l + 1), beta_succ, Nat.add_sub_cancel]
      --> h : k✝ < l✝
      --> ⊢ Tm n (l + 1) (k + 1 + 1) - (↑l + 1) * (↑l + ↑n) / ((2 * ↑l + ↑n + 2) * (2 * ↑l + ↑n)) * Tm n l (k + 1) = …
      · rw [ih.1, ih.2]; push_cast; field_simp; /-> ⊢ Tm n l (k + 1) * ((↑n + ↑l) * (↑k + 1 + 1) * (↑l * 2 + ↑n) * (↑l * 2 + ↑n + 2) - (↑n + ↑l * 2) * (↑n + 2 + (↑k + 1) + ↑l) * (↑l + 1) * (↑l + ↑n)) * (↑n + 2 * (↑l + 1)) * (↑n + 2 + ↑k + (↑l + 1)) = (↑n + ↑l) * (↑n + 2 + (↑k + 1) + ↑l) * Tm n l (k + 1) * (↑l * 2 + ↑n) * (↑l * 2 + ↑n + 2) * (↑n + (↑l + 1)) * (↑k + 1 - ↑l) -/ ring
      --> h : k✝ < l✝
      --> ⊢ Tm n (l + 1) (k + 1) - (↑l + 1) * (↑l + ↑n) / ((2 * ↑l + ↑n + 2) * (2 * ↑l + ↑n)) * Tm n l k = …
      · rw [ih.1]; push_cast; field_simp; /-> ⊢ Tm n l k * ((↑n + ↑l) * (↑k + 1) * (↑l * 2 + ↑n) * (↑l * 2 + ↑n + 2) - (↑n + ↑l * 2) * (↑n + 2 + ↑k + ↑l) * (↑l + 1) * (↑l + ↑n)) * (↑n + 2 * (↑l + 1)) = (↑n + ↑l) * Tm n l k * (↑l * 2 + ↑n) * (↑l * 2 + ↑n + 2) * (↑n + (↑l + 1)) * (↑k + 1 - (↑l + 1)) -/ ring
  induction l generalizing k with
  --> h : k < 0  ⊢ Tm n 0 k = 0
  | zero => omega
  | succ l ih =>
    --> ih : ∀ {k : ℕ}, k < l → Tm n l k = 0;  h : k < l + 1  ⊢ Tm n (l + 1) k = 0
    rcases k with _ | k
    --> h : 0 < l + 1  ⊢ Tm n (l + 1) 0 = 0
    · rw [(key l).2]
      --> ⊢ (↑n + ↑l) / (↑n + 2 * ↑l) * (↑0 + 1 - ↑l) / (↑0 + 1) * Tm n l (0 + 1) = 0
      rcases l with _ | _ | l
      --> ih : ∀ {k : ℕ}, k < 0 → Tm n 0 k = 0;  h : 0 < 0 + 1
      --> ⊢ (↑n + ↑0) / (↑n + 2 * ↑0) * (↑0 + 1 - ↑0) / (↑0 + 1) * Tm n 0 (0 + 1) = 0
      · rw [t0, av_odd _ 0, mul_zero]
      --> ih : ∀ {k : ℕ}, k < 0 + 1 → Tm n (0 + 1) k = 0;  h : 0 < 0 + 1 + 1
      --> ⊢ (↑n + ↑(0 + 1)) / (↑n + 2 * ↑(0 + 1)) * (↑0 + 1 - ↑(0 + 1)) / (↑0 + 1) * Tm n (0 + 1) (0 + 1) = 0
      · simp
      --> ih : ∀ {k : ℕ}, k < l + 1 + 1 → Tm n (l + 1 + 1) k = 0;  h : 0 < l + 1 + 1 + 1
      --> ⊢ (↑n + ↑(l + 1 + 1)) / (↑n + 2 * ↑(l + 1 + 1)) * (↑0 + 1 - ↑(l + 1 + 1)) / (↑0 + 1) * Tm n (l + 1 + 1) (0 + 1) = 0
      · rw [ih (by omega), mul_zero]
    --> h : k + 1 < l + 1  ⊢ Tm n (l + 1) (k + 1) = 0
    · rw [(key l).1, ih (by omega), mul_zero]

lemma Tm_diag (l) : Tm n l l = (∏ i ∈ range l, √(beta n (i + 1))) ^ 2 := by
  induction l with
  --> ⊢ Tm n 0 0 = (∏ i ∈ range 0, √(beta n (i + 1))) ^ 2
  | zero => simp [Tm, Bj, Cp]
  | succ l ih =>
    --> ih : Tm n l l = (∏ i ∈ range l, √(beta n (i + 1))) ^ 2
    --> ⊢ Tm n (l + 1) (l + 1) = (∏ i ∈ range (l + 1), √(beta n (i + 1))) ^ 2
    have := Tm_succ (n := n) (l + 1) l
    --> this : Tm n (l + 1 + 1) l = Tm n (l + 1) (l + 1) - beta n (l + 1) * Tm n (l + 1 - 1) l
    rw [Tm_zero (by omega), Nat.add_sub_cancel] at this
    --> this : 0 = Tm n (l + 1) (l + 1) - beta n (l + 1) * Tm n l l
    rw [prod_range_succ, mul_pow, ← ih, Real.sq_sqrt (beta_pos l).le]; /-> ⊢ Tm n (l + 1) (l + 1) = Tm n l l * beta n (l + 1) -/ linarith

lemma K_pow {l k} (h : k ≤ l) : Bj n 1 ((Cp n l).eval ·) (· ^ k) = kap' n k * Tm n l k := by
  have e : Bj n 1 ((Cp n l).eval ·) (· ^ k) = av (fun z : V (n + 1) => z 0 ^ k) * Bj n 0 ((Cp n l).eval ·) fun t => √(1 - t ^ 2) ^ k := by
    unfold Bj; rw [av_cnd (by fun_prop), ← av_mul]; congr 1; ext v
    --> v : V (n + 1 + 1)
    --> ⊢ cnd (fun v => (fun x => eval x (Cp n l)) (v 0) * (fun x => x ^ k) (v 1)) (v 0) = (av fun z => z 0 ^ k) * ((fun x => eval x (Cp n l)) (v 0) * (fun t => √(1 - t ^ 2) ^ k) (v 0))
    simp only [cnd, Fin.cons_zero, Fin.cons_one, Pi.smul_apply, smul_eq_mul, mul_pow, av_mul]; /-> ⊢ eval (v 0) (Cp n l) * (√(1 - v 0 ^ 2) ^ k * av fun v => v 0 ^ k) = (av fun z => z 0 ^ k) * (eval (v 0) (Cp n l) * √(1 - v 0 ^ 2) ^ k) -/ ring
  obtain ⟨j, rfl | rfl⟩ := Nat.even_or_odd' k
  swap; /-> j : ℕ;  h : 2 * j + 1 ≤ l;  e : (Bj n 1 (fun x => eval x (Cp n l)) fun x => x ^ (2 * j + 1)) = (av fun z => z 0 ^ (2 * j + 1)) * Bj n 0 (fun x => eval x (Cp n l)) fun t => √(1 - t ^ 2) ^ (2 * j + 1)  ⊢ (Bj n 1 (fun x => eval x (Cp n l)) fun x => x ^ (2 * j + 1)) = kap' n (2 * j + 1) * Tm n l (2 * j + 1) -/ · simp [e, av_odd, kap']
  --> j : ℕ;  h : 2 * j ≤ l
  --> e : (Bj n 1 (fun x => eval x (Cp n l)) fun x => x ^ (2 * j)) = (av fun z => z 0 ^ (2 * j)) * Bj n 0 (fun x => eval x (Cp n l)) fun t => √(1 - t ^ 2) ^ (2 * j)
  --> ⊢ (Bj n 1 (fun x => eval x (Cp n l)) fun x => x ^ (2 * j)) = kap' n (2 * j) * Tm n l (2 * j)
  have hm : ((X ^ 2 - C 1 : ℝ[X]) ^ j).Monic := (monic_X_pow_sub_C _ two_ne_zero).pow j
  have hd : ((X ^ 2 - C 1 : ℝ[X]) ^ j).natDegree = 2 * j := by rw [natDegree_pow, natDegree_X_pow_sub_C, mul_comm]
  have := Bj_top (n := n) (j := 0) (l := 2 * j) (Cp n l).continuous (fun k hk => Tm_zero (by omega)) hd.le
  --> this : (Bj n 0 (fun x => eval x (Cp n l)) fun x => eval x ((X ^ 2 - C 1) ^ j)) = ((X ^ 2 - C 1) ^ j).coeff (2 * j) * Bj n 0 (fun x => eval x (Cp n l)) fun x => x ^ (2 * j)
  rw [← hd, hm.coeff_natDegree, one_mul, hd] at this
  --> this : (Bj n 0 (fun x => eval x (Cp n l)) fun x => eval x ((X ^ 2 - C 1) ^ j)) = Bj n 0 (fun x => eval x (Cp n l)) fun x => x ^ (2 * j)
  rw [e, av_even, Tm, ← this, kap', if_pos (by omega), Nat.mul_div_cancel_left _ two_pos, kap, prod_neg, card_range]
  --> ⊢ ((∏ i ∈ range j, (2 * ↑i + 1) / (↑n + 1 + 2 * ↑i)) * Bj n 0 (fun x => eval x (Cp n l)) fun t => √(1 - t ^ 2) ^ (2 * j)) = ((-1) ^ j * ∏ x ∈ range j, (2 * ↑x + 1) / (↑n + 1 + 2 * ↑x)) * Bj n 0 (fun x => eval x (Cp n l)) fun x => eval x ((X ^ 2 - C 1) ^ j)
  unfold Bj; av_join; refine av_congr fun v hv => ?_
  --> v : V (n + 2);  hv : en v = 1
  --> ⊢ … * (eval (v 0) (Cp n l) * √(1 - v 0 ^ 2) ^ (2 * j)) = … * (eval (v 0) (Cp n l) * eval (v 0) ((X ^ 2 - C 1) ^ j))
  rw [pow_mul, Real.sq_sqrt (by linarith [sq_le_en v 0]), ← neg_sub, neg_pow (_ - _)]
  --> ⊢ … * (eval (v 0) (Cp n l) * ((-1) ^ j * (v 0 ^ 2 - 1) ^ j)) = …
  simp only [eval_pow, eval_sub, eval_X, eval_C]; /-> ⊢ … = … * (eval (v 0) (Cp n l) * (v 0 ^ 2 - 1) ^ j) -/ ring

lemma Jg_orth (l m) : Bj n 0 (Jg n l) (Jg n m) = (if l = m then 1 else 0) ∧ Bj n 1 (Jg n l) (Jg n m) = if l = m then kap' n l else 0 := by
  have key (j) (e : ℕ → ℝ) (he : ∀ l k, k ≤ l → Bj n j ((Cp n l).eval ·) (· ^ k) = e k * Tm n l k) (l m) :
      Bj n j (Jg n l) (Jg n m) = if l = m then e l else 0 := by
    wlog h : m ≤ l generalizing l m
    --> this : ∀ (l m : ℕ), m ≤ l → Bj n j (Jg n l) (Jg n m) = if l = m then e l else 0;  h : ¬m ≤ l
    · rw [Bj_comm, this m l (by omega), if_neg (by omega), if_neg (by omega)]
    --> h : m ≤ l
    have := Bj_top (n := n) (j := j) (l := m) (Cp n l).continuous (fun k hk => by rw [he l k (by omega), Tm_zero (by omega), mul_zero])
      (natDegree_le_iff_coeff_eq_zero.2 (Cp_deg (n := n) m).2)
    --> this : (Bj n j (fun x => eval x (Cp n l)) fun x => eval x (Cp n m)) = (Cp n m).coeff m * Bj n j (fun x => eval x (Cp n l)) fun x => x ^ m
    rw [he l m h, (Cp_deg m).1, Bj] at this
    --> this : (av fun v => eval (v 0) (Cp n l) * eval (v j) (Cp n m)) = 1 * (e m * Tm n l m)
    have e (a b x y : ℝ) : a⁻¹ * x * (b⁻¹ * y) = (a * b)⁻¹ * (x * y) := by ring
    --> ⊢ Bj n j (Jg n l) (Jg n m) = if l = m then e✝ l else 0
    simp only [Bj, Jg, e, av_mul, this]
    --> ⊢ ((∏ i ∈ range l, √(beta n (i + 1))) * ∏ i ∈ range m, √(beta n (i + 1)))⁻¹ * (1 * (e✝ m * Tm n l m)) = if l = m then e✝ l else 0
    split_ifs with h'
    --> h' : l = m
    --> ⊢ ((∏ i ∈ range l, √(beta n (i + 1))) * ∏ i ∈ range m, √(beta n (i + 1)))⁻¹ * (1 * (e✝ m * Tm n l m)) = e✝ l
    · have : 0 < ∏ i ∈ range m, √(beta n (i + 1)) := prod_pos fun i _ => Real.sqrt_pos.2 (beta_pos i)
      rw [h', Tm_diag]; /-> ⊢ ((∏ i ∈ range m, √(beta n (i + 1))) * ∏ i ∈ range m, √(beta n (i + 1)))⁻¹ * (1 * (e✝ m * (∏ i ∈ range m, √(beta n (i + 1))) ^ 2)) = e✝ m -/ field_simp
    --> h' : ¬l = m
    --> ⊢ ((∏ i ∈ range l, √(beta n (i + 1))) * ∏ i ∈ range m, √(beta n (i + 1)))⁻¹ * (1 * (e✝ m * Tm n l m)) = 0
    · simp [Tm_zero (show m < l by omega)]
  exact ⟨key 0 (fun _ => 1) (fun _ _ _ => (one_mul _).symm) l m, key 1 _ (fun _ _ => K_pow) l m⟩

lemma Jg_rec (l t) : t * Jg n l t = √(beta n (l + 1)) * Jg n (l + 1) t + √(beta n l) * Jg n (l - 1) t := by
  have p (i) := Real.sqrt_pos.2 (beta_pos (n := n) i)
  --> p : ∀ (i : ℕ), 0 < √(beta n (i + 1))
  unfold Jg; rw [Cp_succ]
  --> ⊢ t * ((∏ i ∈ range l, √(beta n (i + 1)))⁻¹ * eval t (Cp n l)) = √(beta n (l + 1)) * ((∏ i ∈ range (l + 1), √(beta n (i + 1)))⁻¹ * (t * eval t (Cp n l) - beta n l * eval t (Cp n (l - 1)))) + √(beta n l) * ((∏ i ∈ range (l - 1), √(beta n (i + 1)))⁻¹ * eval t (Cp n (l - 1)))
  rcases l with _ | l
  --> ⊢ t * ((∏ i ∈ range 0, √(beta n (i + 1)))⁻¹ * eval t (Cp n 0)) = √(beta n (0 + 1)) * ((∏ i ∈ range (0 + 1), √(beta n (i + 1)))⁻¹ * (t * eval t (Cp n 0) - beta n 0 * eval t (Cp n (0 - 1)))) + √(beta n 0) * ((∏ i ∈ range (0 - 1), √(beta n (i + 1)))⁻¹ * eval t (Cp n (0 - 1)))
  · have := (p 0).ne'; rw [show beta n 0 = 0 from if_pos rfl]; simp at this ⊢; /-> this : ¬√(beta n 1) = 0  ⊢ t * eval t (Cp n 0) = √(beta n 1) * ((√(beta n 1))⁻¹ * (t * eval t (Cp n 0))) -/ field_simp
  --> ⊢ t * (… * eval t (Cp n (l + 1))) = √(beta n (l + 1 + 1)) * ((∏ i ∈ range (l + 1 + 1), √(beta n (i + 1)))⁻¹ * (t * eval t (Cp n (l + 1)) - beta n (l + 1) * eval t (Cp n (l + 1 - 1)))) + √(beta n (l + 1)) * ((∏ i ∈ range (l + 1 - 1), √(beta n (i + 1)))⁻¹ * eval t (Cp n (l + 1 - 1)))
  · have := p l; have := p (l + 1)
    --> this✝ : 0 < √(beta n (l + 1));  this : 0 < √(beta n (l + 1 + 1))
    simp only [prod_range_succ, Nat.add_sub_cancel]; field_simp; rw [Real.sq_sqrt (beta_pos l).le]; /-> ⊢ t * eval t (Cp n (l + 1)) / ∏ i ∈ range l, √(beta n (i + 1)) = (t * eval t (Cp n (l + 1)) - beta n (l + 1) * eval t (Cp n l) + beta n (l + 1) * eval t (Cp n l)) / ∏ i ∈ range l, √(beta n (i + 1)) -/ ring

lemma poly_span (p : ℝ[X]) : (fun t => p.eval t) ∈ Submodule.span ℝ (Set.range (Jg n)) := by
  have m (l) : Jg n l ∈ Submodule.span ℝ (Set.range (Jg n)) := Submodule.subset_span ⟨l, rfl⟩
  have x {f} (h : f ∈ Submodule.span ℝ (Set.range (Jg n))) : id * f ∈ Submodule.span ℝ (Set.range (Jg n)) := by
    induction h using Submodule.span_induction with
    | mem f h =>
      --> h : f ∈ Set.range (Jg n)
      obtain ⟨l, rfl⟩ := h
      --> l : ℕ  ⊢ id * Jg n l ∈ Submodule.span ℝ (Set.range (Jg n))
      convert add_mem (Submodule.smul_mem _ √(beta n (l + 1)) (m (l + 1))) (Submodule.smul_mem _ √(beta n l) (m (l - 1))) using 1
      --> ⊢ id * Jg n l = √(beta n (l + 1)) • Jg n (l + 1) + √(beta n l) • Jg n (l - 1)
      exact funext (Jg_rec l)
    --> ⊢ id * 0 ∈ Submodule.span ℝ (Set.range (Jg n))
    | zero => simp
    --> g : ℝ → ℝ;  hy✝ : g ∈ Submodule.span ℝ (Set.range (Jg n))
    --> hf : id * f ∈ Submodule.span ℝ (Set.range (Jg n));  hg : id * g ∈ Submodule.span ℝ (Set.range (Jg n))
    --> ⊢ id * (f + g) ∈ Submodule.span ℝ (Set.range (Jg n))
    | add f g _ _ hf hg => rw [mul_add]; /-> ⊢ id * f + id * g ∈ Submodule.span ℝ (Set.range (Jg n)) -/ exact add_mem hf hg
    --> a : ℝ;  hf : id * f ∈ Submodule.span ℝ (Set.range (Jg n))
    --> ⊢ id * a • f ∈ Submodule.span ℝ (Set.range (Jg n))
    | smul a f _ hf => rw [mul_smul_comm]; /-> ⊢ a • (id * f) ∈ Submodule.span ℝ (Set.range (Jg n)) -/ exact Submodule.smul_mem _ a hf
  induction p using Polynomial.induction_on with
  --> a : ℝ  ⊢ (fun t => eval t (C a)) ∈ Submodule.span ℝ (Set.range (Jg n))
  | C a => convert Submodule.smul_mem _ a (m 0) using 1; ext t; /-> t : ℝ  ⊢ eval t (C a) = (a • Jg n 0) t -/ simp
  --> q : ℝ[X];  hp : (fun t => eval t p) ∈ Submodule.span ℝ (Set.range (Jg n))
  --> hq : (fun t => eval t q) ∈ Submodule.span ℝ (Set.range (Jg n))
  --> ⊢ (fun t => eval t (p + q)) ∈ Submodule.span ℝ (Set.range (Jg n))
  | add p q hp hq => simp only [eval_add]; /-> ⊢ (fun t => eval t p + eval t q) ∈ Submodule.span ℝ (Set.range (Jg n)) -/ exact add_mem hp hq
  --> k : ℕ;  a : ℝ;  h : (fun t => eval t (C a * X ^ k)) ∈ Submodule.span ℝ (Set.range (Jg n))
  --> ⊢ (fun t => eval t (C a * X ^ (k + 1))) ∈ Submodule.span ℝ (Set.range (Jg n))
  | monomial k a h => convert x h using 1; ext t; simp; /-> t : ℝ  ⊢ a * t ^ (k + 1) = t * (a * t ^ k) -/ ring

lemma kap_le {l d} (h : d ≤ l) : |kap n l| ≤ |kap n d| := by
  induction l, h using Nat.le_induction with
  --> ⊢ |kap n d| ≤ |kap n d|
  | base => rfl
  | succ l _ ih =>
    --> ih : |kap n l| ≤ |kap n d|  ⊢ |kap n (l + 1)| ≤ |kap n d|
    rw [kap, prod_range_succ, abs_mul, abs_neg]
    --> ⊢ |∏ x ∈ range l, -((2 * ↑x + 1) / (↑n + 1 + 2 * ↑x))| * |(2 * ↑l + 1) / (↑n + 1 + 2 * ↑l)| ≤ |kap n d|
    refine (mul_le_of_le_one_right (abs_nonneg _) ?_).trans ih
    --> ⊢ |(2 * ↑l + 1) / (↑n + 1 + 2 * ↑l)| ≤ 1
    rw [abs_of_nonneg (by positivity), div_le_one (by positivity)]; /-> ⊢ 2 * ↑l + 1 ≤ ↑n + 1 + 2 * ↑l -/ linarith [n.cast_nonneg (α := ℝ)]

/-- The Gegenbauer modes on which a form is nonnegative may be dropped. -/
theorem drop_tail (R : Finset ℕ) (Z u : ℕ → ℕ → ℝ) (T : Finset ℕ)
    (h : ∀ l ∉ T, ∀ x : ℕ → ℝ, 0 ≤ ∑ i ∈ R, ∑ j ∈ R, x i * (Z i j + kap' n l * u i j) * x j)
    {f : ℕ → ℝ → ℝ} (hf : ∀ i, Continuous (f i)) :
    ∑ l ∈ T, ∑ i ∈ R, ∑ j ∈ R, Bj n 0 (f i) (Jg n l) * (Z i j + kap' n l * u i j) * Bj n 0 (f j) (Jg n l) ≤
      ∑ i ∈ R, ∑ j ∈ R, (Z i j * Bj n 0 (f i) (f j) + u i j * Bj n 1 (f i) (f j)) := by
  choose p hp using fun i (m : ℕ) => exists_polynomial_near_of_continuousOn (-1) 1 (f i) (hf i).continuousOn (1 / (m + 1)) (by positivity)
  --> p : ℕ → ℕ → ℝ[X];  hp : ∀ (i m : ℕ), ∀ x ∈ Set.Icc (-1) 1, |eval x (p i m) - f i x| < 1 / (↑m + 1)
  let Near (a : ℕ → ℝ → ℝ) (α : ℝ → ℝ) := Continuous α ∧ ∀ m, Continuous (a m) ∧ ∀ t ∈ Set.Icc (-1) 1, |a m t - α t| ≤ 1 / (m + 1)
  have lim (j) {a α b β} (ha : Near a α) (hb : Near b β) : Filter.Tendsto (fun m => Bj n j (a m) (b m)) .atTop (nhds (Bj n j α β)) := by
    have one {a α} (ha : Near a α) : ∃ C, ∀ t ∈ Set.Icc (-1) 1, (∀ m, |a m t| ≤ C) ∧ Filter.Tendsto (a · t) .atTop (nhds (α t)) := by
      obtain ⟨C, hC⟩ := (isCompact_Icc (a := -1) (b := 1)).exists_bound_of_continuousOn ha.1.continuousOn
      --> C : ℝ;  hC : ∀ x ∈ Set.Icc (-1) 1, ‖α x‖ ≤ C
      refine ⟨C + 1, fun t ht => ⟨fun m => ?_, tendsto_iff_norm_sub_tendsto_zero.2 <|
        squeeze_zero (fun _ => norm_nonneg _) (fun m => (ha.2 m).2 t ht) tendsto_one_div_add_atTop_nhds_zero_nat⟩⟩
      --> t : ℝ;  ht : t ∈ Set.Icc (-1) 1;  m : ℕ  ⊢ |a m t| ≤ C + 1
      have : 1 / (m + 1 : ℝ) ≤ 1 := div_le_self zero_le_one (by simp)
      linarith [show |α t| ≤ C from hC t ht, (ha.2 m).2 t ht, abs_sub_abs_le_abs_sub (a m t) (α t)]
    obtain ⟨C, hC⟩ := one ha; obtain ⟨D, hD⟩ := one hb
    --> C : ℝ
    --> hC : ∀ t ∈ Set.Icc (-1) 1, (∀ (m : ℕ), |a m t| ≤ C) ∧ Filter.Tendsto (fun x => a x t) Filter.atTop (nhds (α t))
    --> D : ℝ
    --> hD : ∀ t ∈ Set.Icc (-1) 1, (∀ (m : ℕ), |b m t| ≤ D) ∧ Filter.Tendsto (fun x => b x t) Filter.atTop (nhds (β t))
    have mem {v : V (n + 2)} (hv : en v = 1) (i) : v i ∈ Set.Icc (-1) 1 := abs_le.1 ((sq_le_one_iff_abs_le_one _).1 (hv ▸ sq_le_en v i))
    refine tendsto_integral_of_dominated_convergence (fun _ => C * D)
      (fun m => (av_integrable (f := fun v : V (n + 2) => a m (v 0) * b m (v j)) (by have := (ha.2 m).1; have := (hb.2 m).1; fun_prop)).1) (integrable_const _)
      (fun m => ae_sph.mono fun v hv => norm_mul_le_of_le ((hC _ (mem hv 0)).1 m) ((hD _ (mem hv j)).1 m))
      (ae_sph.mono fun v hv => (hC _ (mem hv 0)).2.mul (hD _ (mem hv j)).2)
  have nf (i) : Near (fun m t => (p i m).eval t) (f i) := ⟨hf i, fun m => ⟨(p i m).continuous, fun t ht => (hp i m t ht).le⟩⟩
  have nj (l) : Near (fun _ => Jg n l) (Jg n l) := ⟨Jg_cont n l, fun m => ⟨Jg_cont n l, fun t _ => by simp; /-> l m : ℕ;  t : ℝ;  x✝ : t ∈ Set.Icc (-1) 1  ⊢ 0 ≤ ↑m + 1 -/ positivity⟩⟩
  --> nj : ∀ (l : ℕ), Near (fun x => Jg n l) (Jg n l)
  refine le_of_tendsto_of_tendsto'
    (tendsto_finset_sum _ fun l _ => tendsto_finset_sum _ fun i _ => tendsto_finset_sum _ fun j _ => ((lim 0 (nf i) (nj l)).mul_const _).mul (lim 0 (nf j) (nj l)))
    (tendsto_finset_sum _ fun i _ => tendsto_finset_sum _ fun j _ => ((lim 0 (nf i) (nf j)).const_mul _).add ((lim 1 (nf i) (nf j)).const_mul _)) fun m => ?_
  --> m : ℕ
  --> ⊢ ∑ c ∈ T, ∑ c_1 ∈ R, ∑ c_2 ∈ R, Bj n 0 (fun t => eval t (p c_1 m)) (Jg n c) * (Z c_1 c_2 + kap' n c * u c_1 c_2) * Bj n 0 (fun t => eval t (p c_2 m)) (Jg n c) ≤ ∑ c ∈ R, ∑ c_1 ∈ R, ((Z c c_1 * Bj n 0 (fun t => eval t (p c m)) fun t => eval t (p c_1 m)) + u c c_1 * Bj n 1 (fun t => eval t (p c m)) fun t => eval t (p c_1 m))
  choose c hc using fun i => Finsupp.mem_span_range_iff_exists_finsupp.1 (poly_span (n := n) (p i m))
  --> c : ℕ → ℕ →₀ ℝ;  hc : ∀ (i : ℕ), ((c i).sum fun i a => a • Jg n i) = fun t => eval t (p i m)
  obtain ⟨S, hT, hS⟩ : ∃ S, T ⊆ S ∧ ∀ i ∈ R, (fun t => (p i m).eval t) = fun t => ∑ l ∈ S, c i l * Jg n l t :=
    ⟨T ∪ R.biUnion fun i => (c i).support, subset_union_left, fun i hi => by
      --> i : ℕ;  hi : i ∈ R
      --> ⊢ (fun t => eval t (p i m)) = fun t => ∑ l ∈ T ∪ R.biUnion fun i => (c i).support, (c i) l * Jg n l t
      rw [← hc, Finsupp.sum_of_support_subset _ ((subset_biUnion_of_mem (fun i => (c i).support) hi).trans (subset_union_right (s₁ := T))) _ (by simp)]
      --> ⊢ ∑ x ∈ …, (c i) x • Jg n x = fun t => ∑ l ∈ T ∪ R.biUnion fun i => (c i).support, (c i) l * Jg n l t
      ext t; /-> t : ℝ  ⊢ (∑ x ∈ …, (c i) x • Jg n x) t = … -/ simp⟩
  have co (i) (hi : i ∈ R) (l) (hl : l ∈ S) : Bj n 0 ((p i m).eval ·) (Jg n l) = c i l ∧ Bj n 1 ((p i m).eval ·) (Jg n l) = c i l * kap' n l := by
    simp [hS i hi, Bj_comm _ _ (Jg n l), Bj_sum _ (Jg_cont n l) _ _ (Jg_cont n), Jg_orth, hl]
  calc _ = ∑ l ∈ T, ∑ i ∈ R, ∑ j ∈ R, c i l * (Z i j + kap' n l * u i j) * c j l :=
        sum_congr rfl fun l hl => sum_congr rfl fun i hi => sum_congr rfl fun j hj => by rw [(co i hi l (hT hl)).1, (co j hj l (hT hl)).1]
    _ ≤ _ := sum_le_sum_of_subset_of_nonneg hT fun l _ hl => h l hl _
    _ = _ := by
      rw [sum_comm]; refine sum_congr rfl fun i hi => ?_
      --> i : ℕ;  hi : i ∈ R
      --> ⊢ ∑ x ∈ S, ∑ j ∈ R, (c i) x * (Z i j + kap' n x * u i j) * (c j) x = ∑ c ∈ R, ((Z i c * Bj n 0 (fun t => eval t (p i m)) fun t => eval t (p c m)) + u i c * Bj n 1 (fun t => eval t (p i m)) fun t => eval t (p c m))
      rw [sum_comm]; refine sum_congr rfl fun j hj => ?_
      --> j : ℕ;  hj : j ∈ R
      --> ⊢ ∑ x ∈ S, … = (Z i j * Bj n 0 (fun t => eval t (p i m)) fun t => eval t (p j m)) + u i j * Bj n 1 (fun t => eval t (p i m)) fun t => eval t (p j m)
      simp only [hS j hj, Bj_sum _ (p i m).continuous _ _ (Jg_cont n), mul_sum, ← sum_add_distrib]
      --> ⊢ … = ∑ x ∈ S, (Z i j * ((c j) x * Bj n 0 (fun t => eval t (p i m)) (Jg n x)) + u i j * ((c j) x * Bj n 1 (fun t => eval t (p i m)) (Jg n x)))
      exact sum_congr rfl fun l hl => by rw [(co i hi l hl).1, (co i hi l hl).2]; /-> l : ℕ;  hl : l ∈ S  ⊢ (c i) l * (Z i j + kap' n l * u i j) * (c j) l = Z i j * ((c j) l * (c i) l) + u i j * ((c j) l * ((c i) l * kap' n l)) -/ ring

end Kac
end

/-! ## High modes correlate two energies only near `x + y = 1`, so the kernel `1 - x - y` has a much smaller tail -/
noncomputable section
namespace Kac
open Finset
variable {n : ℕ} [NeZero n]

lemma kap_sq (l : ℕ) : kap n l ^ 2 * (2 * l + 1) ≤ 1 := by
  have n1 : (1 : ℝ) ≤ n := Nat.one_le_cast.2 (NeZero.pos n)
  induction l with
  --> ⊢ kap n 0 ^ 2 * (2 * ↑0 + 1) ≤ 1
  | zero => simp [kap]
  | succ l ih =>
    --> ih : kap n l ^ 2 * (2 * ↑l + 1) ≤ 1  ⊢ kap n (l + 1) ^ 2 * (2 * ↑(l + 1) + 1) ≤ 1
    rw [kap, prod_range_succ, ← kap, mul_pow, mul_assoc]
    --> ⊢ kap n l ^ 2 * ((-((2 * ↑l + 1) / (↑n + 1 + 2 * ↑l))) ^ 2 * (2 * ↑(l + 1) + 1)) ≤ 1
    refine le_trans (mul_le_mul_of_nonneg_left ?_ (sq_nonneg _)) ih
    --> ⊢ (-((2 * ↑l + 1) / (↑n + 1 + 2 * ↑l))) ^ 2 * (2 * ↑(l + 1) + 1) ≤ 2 * ↑l + 1
    rw [neg_sq, div_pow, div_mul_eq_mul_div, div_le_iff₀ (by positivity), sq (2 * (l : ℝ) + 1), mul_assoc]
    --> ⊢ (2 * ↑l + 1) * ((2 * ↑l + 1) * (2 * ↑(l + 1) + 1)) ≤ (2 * ↑l + 1) * (↑n + 1 + 2 * ↑l) ^ 2
    refine mul_le_mul_of_nonneg_left ?_ (by positivity)
    --> ⊢ (2 * ↑l + 1) * (2 * ↑(l + 1) + 1) ≤ (↑n + 1 + 2 * ↑l) ^ 2
    push_cast; /-> ⊢ (2 * ↑l + 1) * (2 * (↑l + 1) + 1) ≤ (↑n + 1 + 2 * ↑l) ^ 2 -/ nlinarith [l.cast_nonneg (α := ℝ)]

lemma beta_near {d l : ℕ} (h : 2 * d ≤ l + 1) : beta n (l + 1) ≤ 1 / 2 ∧ |1 - 4 * beta n (l + 1)| ≤ n / (n + 1 + 2 * d) := by
  have n1 : (1 : ℝ) ≤ n := Nat.one_le_cast.2 (NeZero.pos n)
  have l0 := l.cast_nonneg (α := ℝ)
  --> l0 : 0 ≤ ↑l
  rify at h; rw [beta_succ]; constructor
  --> h : 2 * ↑d ≤ ↑l + 1  ⊢ (↑l + 1) * (↑l + ↑n) / ((2 * ↑l + ↑n + 2) * (2 * ↑l + ↑n)) ≤ 1 / 2
  · rw [div_le_iff₀ (by positivity)]; /-> ⊢ (↑l + 1) * (↑l + ↑n) ≤ 1 / 2 * ((2 * ↑l + ↑n + 2) * (2 * ↑l + ↑n)) -/ nlinarith
  --> h : 2 * ↑d ≤ ↑l + 1
  --> ⊢ |1 - 4 * ((↑l + 1) * (↑l + ↑n) / ((2 * ↑l + ↑n + 2) * (2 * ↑l + ↑n)))| ≤ ↑n / (↑n + 1 + 2 * ↑d)
  rw [show 1 - 4 * ((l + 1 : ℝ) * (l + n) / ((2 * l + n + 2) * (2 * l + n))) = n / (2 * l + n + 2) * ((n - 2) / (2 * l + n)) by field_simp; /-> ⊢ (↑l * 2 + ↑n) * (↑l * 2 + ↑n + 2) - 4 * (↑l + 1) * (↑l + ↑n) = ↑n * (↑n - 2) -/ ring,
    abs_mul, abs_of_nonneg (by positivity), abs_div]
  --> ⊢ ↑n / (2 * ↑l + ↑n + 2) * (|↑n - 2| / |2 * ↑l + ↑n|) ≤ ↑n / (↑n + 1 + 2 * ↑d)
  exact (mul_le_of_le_one_right (by positivity) (div_le_one_of_le₀ (abs_le_abs (by linarith) (by linarith)) (abs_nonneg _))).trans
    (div_le_div_of_nonneg_left (by positivity) (by positivity) (by linarith))

theorem edge_bound {f xf : ℝ → ℝ} (hf : Continuous f) (hx : ∀ t, xf t = t ^ 2 * f t) (σ : ℝ) {d} (hd : 0 < d) {m : ℝ} (hm : |σ| ≤ m) :
    σ * (∑ l ∈ range d, kap n l * (Bj n 0 f (Jg n (2 * l)) * (Bj n 0 f (Jg n (2 * l)) - 2 * Bj n 0 xf (Jg n (2 * l))))
      - 2 * kap n d * (√(beta n (2 * d)) * √(beta n (2 * d - 1))) * (Bj n 0 f (Jg n (2 * d - 2)) * Bj n 0 f (Jg n (2 * d)))) ≤
    σ * (Bj n 1 f f - 2 * Bj n 1 f xf) + 2 * (m * |kap n d| * (n / (n + 1 + 2 * d))) * (Bj n 0 f f - ∑ l ∈ range d, Bj n 0 f (Jg n (2 * l)) ^ 2) := by
  have m0 := (abs_nonneg _).trans hm
  --> m0 : 0 ≤ m
  have cx : Continuous xf := by rw [funext hx]; /-> ⊢ Continuous fun x => x ^ 2 * f x -/ fun_prop
  obtain ⟨c, hc⟩ : ∃ c : ℕ → ℝ, ∀ l, Bj n 0 f (Jg n l) = c l := ⟨_, fun _ => rfl⟩
  obtain ⟨S, hS⟩ : ∃ S : ℕ → ℝ, ∀ M, S M = ∑ l ∈ range M, kap n l * (c (2 * l) * (c (2 * l) - 2 * Bj n 0 xf (Jg n (2 * l)))) := ⟨_, fun _ => rfl⟩
  obtain ⟨A, hA⟩ : ∃ A : ℕ → ℝ, ∀ l, √(beta n (2 * l)) * √(beta n (2 * l - 1)) = A l := ⟨_, fun _ => rfl⟩
  simp only [hc, ← hS, hA]
  --> ⊢ σ * (S d - 2 * kap n d * A d * (c (2 * d - 2) * c (2 * d))) ≤ σ * (Bj n 1 f f - 2 * Bj n 1 f xf) + … * (Bj n 0 f f - ∑ x ∈ range d, c (2 * x) ^ 2)
  obtain ⟨δ, hδ⟩ : ∃ δ : ℝ, m * |kap n d| * (n / (n + 1 + 2 * d)) = δ := ⟨_, rfl⟩
  have δ0 : 0 ≤ δ := by rw [← hδ]; /-> ⊢ 0 ≤ m * |kap n d| * (↑n / (↑n + 1 + 2 * ↑d)) -/ positivity
  have cross (l) (x y : ℝ) : |2 * A (l + 1) * (x * y)| ≤ (x ^ 2 + y ^ 2) / 2 := by
    have b (l) := Real.sqrt_le_sqrt (beta_near (n := n) (d := 0) (l := l) (by omega)).1
    --> b : ∀ (l : ℕ), √(beta n (l + 1)) ≤ √(1 / 2)
    have a0 : 0 ≤ A (l + 1) := by rw [← hA]; /-> ⊢ 0 ≤ √(beta n (2 * (l + 1))) * √(beta n (2 * (l + 1) - 1)) -/ positivity
    have a1 : A (l + 1) ≤ 1 / 2 := hA _ ▸ (mul_le_mul (b (2 * l + 1)) (b (2 * l)) (by positivity) (by positivity)).trans_eq (Real.mul_self_sqrt (by norm_num))
    rw [abs_le]; /-> ⊢ -((x ^ 2 + y ^ 2) / 2) ≤ 2 * A (l + 1) * (x * y) ∧ 2 * A (l + 1) * (x * y) ≤ (x ^ 2 + y ^ 2) / 2 -/ constructor <;> nlinarith only [a1, mul_nonneg a0 (sq_nonneg (x + y)), mul_nonneg a0 (sq_nonneg (x - y)), sq_nonneg x, sq_nonneg y]
  have mul {a b x y : ℝ} (h1 : |a| ≤ b) (h2 : |x| ≤ y) : |a * x| ≤ b * y := by
    rw [abs_mul]; /-> ⊢ |a| * |x| ≤ b * y -/ exact mul_le_mul h1 h2 (abs_nonneg _) ((abs_nonneg _).trans h1)
  have chain (M) (hM : d ≤ M) : σ * (S d - 2 * kap n d * A d * (c (2 * d - 2) * c (2 * d))) + 2 * δ * ∑ l ∈ range d, c (2 * l) ^ 2 ≤
      σ * (S M - 2 * kap n M * A M * (c (2 * M - 2) * c (2 * M))) + δ * (2 * ∑ l ∈ range M, c (2 * l) ^ 2 + c (2 * M) ^ 2 / 2) := by
    induction M, hM using Nat.le_induction with
    --> ⊢ … ≤ σ * (S d - 2 * kap n d * A d * (c (2 * d - 2) * c (2 * d))) + δ * (2 * ∑ l ∈ range d, c (2 * l) ^ 2 + c (2 * d) ^ 2 / 2)
    | base => linarith only [mul_nonneg δ0 (sq_nonneg (c (2 * d)))]
    | succ M hM ih =>
      --> ih : σ * (S d - 2 * kap n d * A d * (c (2 * d - 2) * c (2 * d))) + 2 * δ * ∑ l ∈ range d, c (2 * l) ^ 2 ≤ σ * (S M - 2 * kap n M * A M * (c (2 * M - 2) * c (2 * M))) + δ * (2 * ∑ l ∈ range M, c (2 * l) ^ 2 + c (2 * M) ^ 2 / 2)
      --> ⊢ … ≤ σ * (S (M + 1) - 2 * kap n (M + 1) * A (M + 1) * (c (2 * (M + 1) - 2) * c (2 * (M + 1)))) + δ * (2 * ∑ l ∈ range (M + 1), c (2 * l) ^ 2 + c (2 * (M + 1)) ^ 2 / 2)
      obtain ⟨k, hk⟩ : ∃ k, 2 * M = k + 2 := ⟨2 * M - 2, by omega⟩
      have e : Bj n 0 xf (Jg n (2 * M)) = A (M + 1) * c (2 * (M + 1)) + (beta n (k + 3) + beta n (k + 2)) * c (2 * M) + A M * c (2 * M - 2) := by
        simp only [← hc, ← hA, mul_add_one, hk, Bj, hx]; av_join; congr 1; ext v
        --> v : V (n + 2)
        --> ⊢ v 0 ^ 2 * f (v 0) * Jg n (k + 2) (v 0) = √(beta n (k + 2 + 2)) * √(beta n (k + 2 + 2 - 1)) * (f (v 0) * Jg n (k + 2 + 2) (v 0)) + (beta n (k + 3) + beta n (k + 2)) * (f (v 0) * Jg n (k + 2) (v 0)) + √(beta n (k + 2)) * √(beta n (k + 2 - 1)) * (f (v 0) * Jg n (k + 2 - 2) (v 0))
        have r (l) := Jg_rec (n := n) (l + 1) (v 0)
        --> r : ∀ (l : ℕ), v 0 * Jg n (l + 1) (v 0) = √(beta n (l + 1 + 1)) * Jg n (l + 1 + 1) (v 0) + √(beta n (l + 1)) * Jg n (l + 1 - 1) (v 0)
        have s (l) := Real.mul_self_sqrt (beta_pos (n := n) l).le
        --> s : ∀ (l : ℕ), √(beta n (l + 1)) * √(beta n (l + 1)) = beta n (l + 1)
        simp only [Nat.add_sub_cancel, show k + 2 + 2 - 1 = k + 3 from rfl, show k + 2 - 1 = k + 1 from rfl] at r ⊢
        --> r : ∀ (l : ℕ), v 0 * Jg n (l + 1) (v 0) = … + √(beta n (l + 1)) * Jg n l (v 0)
        --> ⊢ … = √(beta n (k + 2 + 2)) * √(beta n (k + 3)) * (f (v 0) * Jg n (k + 2 + 2) (v 0)) + … + √(beta n (k + 2)) * √(beta n (k + 1)) * (f (v 0) * Jg n k (v 0))
        linear_combination f (v 0) * (v 0 * r (k + 1) + √(beta n (k + 3)) * r (k + 2) + √(beta n (k + 2)) * r k + Jg n (k + 2) (v 0) * (s (k + 2) + s (k + 1)))
      have k0 : |σ * kap n M| ≤ m * |kap n d| := mul hm (kap_le hM)
      have b1 : |1 - 2 * (beta n (k + 3) + beta n (k + 2))| ≤ n / (n + 1 + 2 * d) := by
        have h1 := (beta_near (n := n) (d := d) (l := k + 2) (by omega)).2
        --> h1 : |1 - 4 * beta n (k + 2 + 1)| ≤ ↑n / (↑n + 1 + 2 * ↑d)
        have h2 := (beta_near (n := n) (d := d) (l := k + 1) (by omega)).2
        --> h2 : |1 - 4 * beta n (k + 1 + 1)| ≤ ↑n / (↑n + 1 + 2 * ↑d)
        rw [abs_le] at h1 h2 ⊢; /-> h1 : -(↑n / (↑n + 1 + 2 * ↑d)) ≤ 1 - 4 * beta n (k + 2 + 1) ∧ 1 - 4 * beta n (k + 2 + 1) ≤ ↑n / (↑n + 1 + 2 * ↑d);  h2 : -(↑n / (↑n + 1 + 2 * ↑d)) ≤ 1 - 4 * beta n (k + 1 + 1) ∧ 1 - 4 * beta n (k + 1 + 1) ≤ ↑n / (↑n + 1 + 2 * ↑d)  ⊢ -(↑n / (↑n + 1 + 2 * ↑d)) ≤ … ∧ 1 - 2 * (beta n (k + 3) + beta n (k + 2)) ≤ ↑n / (↑n + 1 + 2 * ↑d) -/ constructor <;> linarith only [h1.1, h1.2, h2.1, h2.2]
      have b2 : |(n : ℝ) / (n + 1 + 2 * M)| ≤ n / (n + 1 + 2 * d) := by rw [abs_of_nonneg (by positivity)]; /-> ⊢ ↑n / (↑n + 1 + 2 * ↑M) ≤ ↑n / (↑n + 1 + 2 * ↑d) -/ gcongr
      have k1 : kap n (M + 1) = kap n M * (n / (n + 1 + 2 * M) - 1) := by rw [kap, prod_range_succ, ← kap]; congr 1; field_simp; /-> ⊢ -(2 * ↑M + 1) = ↑n - (↑n + 1 + 2 * ↑M) -/ ring
      have t1 := (abs_le.1 (mul (mul k0 b1) (abs_sq (c (2 * M))).le)).1
      --> t1 : -(m * |kap n d| * (↑n / (↑n + 1 + 2 * ↑d)) * c (2 * M) ^ 2) ≤ σ * kap n M * (1 - 2 * (beta n (k + 3) + beta n (k + 2))) * c (2 * M) ^ 2
      have t2 := (abs_le.1 (mul (mul k0 b2) (cross M (c (2 * M)) (c (2 * (M + 1)))))).2
      --> t2 : σ * kap n M * (↑n / (↑n + 1 + 2 * ↑M)) * (2 * A (M + 1) * (c (2 * M) * c (2 * (M + 1)))) ≤ m * |kap n d| * (↑n / (↑n + 1 + 2 * ↑d)) * ((c (2 * M) ^ 2 + c (2 * (M + 1)) ^ 2) / 2)
      rw [hδ] at t1 t2
      --> t1 : -(δ * c (2 * M) ^ 2) ≤ σ * kap n M * (1 - 2 * (beta n (k + 3) + beta n (k + 2))) * c (2 * M) ^ 2
      --> t2 : σ * kap n M * (↑n / (↑n + 1 + 2 * ↑M)) * (2 * A (M + 1) * (c (2 * M) * c (2 * (M + 1)))) ≤ δ * ((c (2 * M) ^ 2 + c (2 * (M + 1)) ^ 2) / 2)
      rw [hS (M + 1), sum_range_succ, ← hS, sum_range_succ, e, k1, show 2 * (M + 1) - 2 = 2 * M from rfl]
      --> ⊢ … ≤ σ * (S M + kap n M * (c (2 * M) * (c (2 * M) - 2 * (A (M + 1) * c (2 * (M + 1)) + (beta n (k + 3) + beta n (k + 2)) * c (2 * M) + A M * c (2 * M - 2)))) - 2 * (kap n M * (↑n / (↑n + 1 + 2 * ↑M) - 1)) * A (M + 1) * (c (2 * M) * c (2 * (M + 1)))) + δ * (2 * (∑ x ∈ range M, c (2 * x) ^ 2 + c (2 * M) ^ 2) + c (2 * (M + 1)) ^ 2 / 2)
      linarith only [ih, t1, t2]
  have inj (M) : Set.InjOn (2 * ·) (range M) := fun _ _ _ _ h => by simpa using h
  have bessel (M) : ∑ l ∈ range M, c (2 * l) ^ 2 ≤ Bj n 0 f f := by
    simpa [sum_image (inj M), hc, sq] using drop_tail (n := n) {0} (fun _ _ => 1) (fun _ _ => 0) ((range M).image (2 * ·))
      (fun l _ x => by simp [mul_self_nonneg]) (f := fun _ => f) fun _ => hf
  have x0 : 0 ≤ Bj n 0 xf xf := av_nonneg fun _ _ => mul_self_nonneg _
  have f0 : 0 ≤ Bj n 0 f f := bessel 0
  rw [hδ]; refine le_of_forall_pos_le_add fun ε hε => ?_
  --> ε : ℝ;  hε : 0 < ε  ⊢ … ≤ σ * (Bj n 1 f f - 2 * Bj n 1 f xf) + 2 * δ * … + ε
  obtain ⟨η, η0, hη⟩ := exists_pos_mul_lt hε (3 * Bj n 0 f f + 2 * Bj n 0 xf xf)
  --> η : ℝ;  η0 : 0 < η;  hη : (3 * Bj n 0 f f + 2 * Bj n 0 xf xf) * η < ε
  obtain ⟨M, hM, small⟩ : ∃ M, d ≤ M + 1 ∧ |σ * kap n (M + 1)| ≤ η := by
    obtain ⟨M, h⟩ := exists_nat_ge (σ ^ 2 / η ^ 2)
    --> M : ℕ;  h : σ ^ 2 / η ^ 2 ≤ ↑M
    refine ⟨M + d, by omega, abs_le_of_sq_le_sq ?_ η0.le⟩
    --> ⊢ (σ * kap n (M + d + 1)) ^ 2 ≤ η ^ 2
    have h : σ ^ 2 / η ^ 2 ≤ 2 * (M + d + 1 : ℕ) + 1 := h.trans (by norm_cast; /-> ⊢ M ≤ 2 * (M + d + 1) + 1 -/ omega)
    rw [div_le_iff₀ (by positivity)] at h
    --> h : σ ^ 2 ≤ (2 * ↑(M + d + 1) + 1) * η ^ 2
    nlinarith only [mul_le_mul_of_nonneg_left (kap_sq (n := n) (M + d + 1)) (sq_nonneg η), mul_le_mul_of_nonneg_left h (sq_nonneg (kap n (M + d + 1)))]
  have tail := drop_tail (n := n) (range 2) (fun i j => if i = j then 2 * η else 0) (fun i j => if i = 0 then σ * (1 - 3 * j) else 0) ((range (M + 1)).image (2 * ·))
    (fun l hl x => by
      --> l : ℕ;  hl : l ∉ image (fun x => 2 * x) (range (M + 1));  x : ℕ → ℝ
      have : |σ * kap' n l| ≤ η := by
        unfold kap'; split_ifs
        --> h✝ : l % 2 = 0  ⊢ |σ * kap n (l / 2)| ≤ η
        · refine (mul le_rfl (kap_le (d := M + 1) ?_)).trans (abs_mul σ _ ▸ small)
          --> ⊢ M + 1 ≤ l / 2
          by_contra h; /-> h : ¬M + 1 ≤ l / 2  ⊢ False -/ exact hl (mem_image.2 ⟨l / 2, mem_range.2 (by omega), by omega⟩)
        --> h✝ : ¬l % 2 = 0  ⊢ |σ * 0| ≤ η
        · simpa using η0.le
      have := (abs_le.1 (mul this (x := x 0 * (x 0 - 2 * x 1)) (y := 2 * (x 0 ^ 2 + x 1 ^ 2))
        (abs_le.2 ⟨by nlinarith only [sq_nonneg (x 0 - x 1), sq_nonneg (x 0), sq_nonneg (x 1)], by nlinarith only [sq_nonneg (x 0 + x 1), sq_nonneg (x 1)]⟩))).1
      --> this : -(η * (2 * (x 0 ^ 2 + x 1 ^ 2))) ≤ σ * kap' n l * (x 0 * (x 0 - 2 * x 1))
      simp [sum_range_succ]; /-> ⊢ 0 ≤ x 0 * (2 * η + kap' n l * σ) * x 0 + x 0 * (kap' n l * (σ * (1 - 3))) * x 1 + x 1 * (2 * η) * x 1 -/ linarith only [this])
    (f := fun i => if i = 0 then f else xf) fun i => by split_ifs <;> assumption
  have tail : σ * S (M + 1) ≤ _ := le_trans (by
    --> ⊢ σ * S (M + 1) ≤ ∑ l ∈ image (fun x => 2 * x) (range (M + 1)), ∑ i ∈ range 2, ∑ j ∈ range 2, Bj n 0 (if i = 0 then f else xf) (Jg n l) * ((if i = j then 2 * η else 0) + kap' n l * if i = 0 then σ * (1 - 3 * ↑j) else 0) * Bj n 0 (if j = 0 then f else xf) (Jg n l)
    rw [sum_image (inj _), hS, mul_sum]; refine sum_le_sum fun l _ => ?_
    --> l : ℕ;  x✝ : l ∈ range (M + 1)
    --> ⊢ σ * (kap n l * (c (2 * l) * (c (2 * l) - 2 * Bj n 0 xf (Jg n (2 * l))))) ≤ ∑ i ∈ range 2, ∑ j ∈ range 2, Bj n 0 (if i = 0 then f else xf) (Jg n (2 * l)) * ((if i = j then 2 * η else 0) + kap' n (2 * l) * …) * Bj n 0 (if j = 0 then f else xf) (Jg n (2 * l))
    simp [sum_range_succ, kap', hc]
    --> ⊢ … ≤ c (2 * l) * (2 * η + kap n l * σ) * c (2 * l) + c (2 * l) * (kap n l * (σ * (1 - 3))) * Bj n 0 xf (Jg n (2 * l)) + Bj n 0 xf (Jg n (2 * l)) * (2 * η) * Bj n 0 xf (Jg n (2 * l))
    linarith only [mul_nonneg η0.le (sq_nonneg (c (2 * l))), mul_nonneg η0.le (sq_nonneg (Bj n 0 xf (Jg n (2 * l))))]) tail
  --> tail : σ * S (M + 1) ≤ ∑ i ∈ range 2, ∑ j ∈ range 2, ((if i = j then 2 * η else 0) * Bj n 0 (if i = 0 then f else xf) (if j = 0 then f else xf) + (if i = 0 then σ * (1 - 3 * ↑j) else 0) * Bj n 1 (if i = 0 then f else xf) (if j = 0 then f else xf))
  simp [sum_range_succ] at tail
  --> tail : σ * S (M + 1) ≤ 2 * η * Bj n 0 f f + σ * Bj n 1 f f + σ * (1 - 3) * Bj n 1 f xf + 2 * η * Bj n 0 xf xf
  have b := bessel (M + 2); rw [sum_range_succ] at b
  --> b : ∑ x ∈ range (M + 1), c (2 * x) ^ 2 + c (2 * (M + 1)) ^ 2 ≤ Bj n 0 f f
  have s0 : 0 ≤ ∑ l ∈ range (M + 1), c (2 * l) ^ 2 := by positivity
  have b' := b; rw [sum_range_succ] at b'
  --> b' : ∑ x ∈ range M, c (2 * x) ^ 2 + c (2 * M) ^ 2 + c (2 * (M + 1)) ^ 2 ≤ Bj n 0 f f
  have s1 : 0 ≤ ∑ l ∈ range M, c (2 * l) ^ 2 := by positivity
  have ch := chain _ hM; rw [show 2 * (M + 1) - 2 = 2 * M from rfl] at ch
  --> ch : σ * (S d - 2 * kap n d * A d * (c (2 * d - 2) * c (2 * d))) + 2 * δ * ∑ l ∈ range d, c (2 * l) ^ 2 ≤ σ * (S (M + 1) - 2 * kap n (M + 1) * A (M + 1) * (c (2 * M) * c (2 * (M + 1)))) + δ * (2 * ∑ l ∈ range (M + 1), c (2 * l) ^ 2 + c (2 * (M + 1)) ^ 2 / 2)
  linarith only [ch, tail, hη, (abs_le.1 (mul small (cross M (c (2 * M)) (c (2 * (M + 1)))))).1, mul_le_mul_of_nonneg_left b δ0,
    mul_le_mul_of_nonneg_left b' η0.le, mul_nonneg η0.le s1, mul_nonneg η0.le f0, mul_nonneg δ0 (sq_nonneg (c (2 * (M + 1))))]

end Kac
end

/-! ## The induction on the number of particles -/
noncomputable section
namespace Kac
open Finset
open scoped NNReal
variable {n : ℕ}

/-- A power sum of the energies. -/
def ps (e : ℕ) (v : V n) : ℝ := ∑ i, (v i ^ 2) ^ e
@[fun_prop] lemma ps_cont (e) : Continuous (ps e : V n → ℝ) := by unfold ps; /-> ⊢ Continuous fun v => ∑ i, (v i ^ 2) ^ e -/ fun_prop
lemma ps_smul (e) (t : ℝ) (v : V n) : ps e (t • v) = (t ^ 2) ^ e * ps e v := by simp [ps, mul_pow, mul_sum]
lemma ps_perm (e) (σ : Equiv.Perm (Fin n)) (v : V n) : ps e (fun i => v (σ i)) = ps e v := Equiv.sum_comp σ fun i => (v i ^ 2) ^ e
lemma ps_succ (e) (v : V (n + 1)) : ps e v = (v 0 ^ 2) ^ e + ps e (Fin.tail v) := Fin.sum_univ_succ _

def rise (a : ℝ) (k : ℕ) : ℝ := ∏ i ∈ range k, (a + i)
def gp (n j : ℕ) : ℝ := if j = 0 then 1 else if j = 1 then n * (3 / 4) else n * ((96 + 9 * n) / 16)
def sm (n e j : ℕ) : ℝ := n * (∑ i ∈ range (j + 1), j.choose i * rise (1 / 2) (e + 2 * (j - i)) * gp (n - 1) i) / rise (n / 2) (e + 2 * j)

lemma av_ps [NeZero n] (e) {j} (hj : j ≤ 2) : av (fun v : V n => ps e v * ps 2 v ^ j) = sm n e j := by
  have step (I : Finset (Fin n)) (e j) (h : ∀ i ≤ j, ∀ I : Finset (Fin n), Ex (fun v => (∑ k ∈ I, (v k ^ 2) ^ 2) ^ i) = gp #I i) :
      Ex (fun v => (∑ k ∈ I, (v k ^ 2) ^ e) * (∑ k ∈ I, (v k ^ 2) ^ 2) ^ j) =
      #I * ∑ i ∈ range (j + 1), j.choose i * rise (1 / 2) (e + 2 * (j - i)) * gp (#I - 1) i := by
    simp only [sum_mul]; rw [Ex_sum _ fun _ _ => by good, ← nsmul_eq_mul, ← sum_const]
    --> ⊢ (∑ i ∈ I, Ex fun v => (v i ^ 2) ^ e * (∑ k ∈ I, (v k ^ 2) ^ 2) ^ j) = ∑ _x ∈ I, …
    refine sum_congr rfl fun k hk => ?_
    --> k : Fin n;  hk : k ∈ I  ⊢ (Ex fun v => (v k ^ 2) ^ e * (∑ k ∈ I, (v k ^ 2) ^ 2) ^ j) = …
    simp only [← sum_erase_add _ _ hk, add_pow, mul_sum]; rw [Ex_sum _ fun _ _ => by good]
    --> ⊢ (∑ i ∈ range (j + 1), Ex fun v => (v k ^ 2) ^ e * ((∑ k ∈ I.erase k, (v k ^ 2) ^ 2) ^ i * ((v k ^ 2) ^ 2) ^ (j - i) * ↑(j.choose i))) = …
    refine sum_congr rfl fun i hi => ?_
    --> i : ℕ;  hi : i ∈ range (j + 1)
    --> ⊢ (Ex fun v => (v k ^ 2) ^ e * ((∑ k ∈ I.erase k, (v k ^ 2) ^ 2) ^ i * ((v k ^ 2) ^ 2) ^ (j - i) * ↑(j.choose i))) = ↑(j.choose i) * rise (1 / 2) (e + 2 * (j - i)) * gp (#I - 1) i
    rw [← card_erase_of_mem hk, ← h i (mem_range_succ_iff.1 hi), rise, ← Ex_pow k, mul_assoc,
      ← Ex_indep (disjoint_singleton_left.2 (notMem_erase k I)) (fun v w h => by simp [h k])
      (fun v w h => by rw [sum_congr rfl fun i hi => by rw [h i hi]]) (by fun_prop) (by fun_prop), ← Ex_mul]
    --> ⊢ … = Ex fun v => ↑(j.choose i) * ((v k ^ 2) ^ (e + 2 * (j - i)) * (∑ k ∈ I.erase k, (v k ^ 2) ^ 2) ^ i)
    congr 1; ext v; /-> v : V n  ⊢ (v k ^ 2) ^ e * ((∑ k ∈ I.erase k, (v k ^ 2) ^ 2) ^ i * ((v k ^ 2) ^ 2) ^ (j - i) * ↑(j.choose i)) = ↑(j.choose i) * ((v k ^ 2) ^ (e + 2 * (j - i)) * (∑ k ∈ I.erase k, (v k ^ 2) ^ 2) ^ i) -/ ring
  have h0 (I : Finset (Fin n)) : Ex (fun v => (∑ k ∈ I, (v k ^ 2) ^ 2) ^ 0) = gp #I 0 := by simp [gp]
  have h1 (I : Finset (Fin n)) : Ex (fun v => (∑ k ∈ I, (v k ^ 2) ^ 2) ^ 1) = gp #I 1 := by
    simp only [pow_succ' _ 0]; rw [step I 2 0 fun i hi => by interval_cases i; exact h0]; /-> ⊢ ↑(#I) * ∑ i ∈ range (0 + 1), ↑(Nat.choose 0 i) * rise (1 / 2) (2 + 2 * (0 - i)) * gp (#I - 1) i = gp (#I) 1 -/ norm_num [gp, rise, prod_range_succ]
  have h2 (I : Finset (Fin n)) : Ex (fun v => (∑ k ∈ I, (v k ^ 2) ^ 2) ^ 2) = gp #I 2 := by
    simp only [pow_succ' (Finset.sum _ _) 1]; rw [step I 2 1 fun i hi => by interval_cases i; /-> i : ℕ;  hi : 0 ≤ 1  ⊢ ∀ (I : Finset (Fin n)), (Ex fun v => (∑ k ∈ I, (v k ^ 2) ^ 2) ^ 0) = gp (#I) 0 -/ exacts [h0, h1]]
    --> ⊢ ↑(#I) * ∑ i ∈ range (1 + 1), ↑(Nat.choose 1 i) * rise (1 / 2) (2 + 2 * (1 - i)) * gp (#I - 1) i = gp (#I) 2
    rcases #I with _ | c <;> norm_num [gp, rise, prod_range_succ, sum_range_succ, -mul_eq_mul_left_iff]; /-> c : ℕ  ⊢ (↑c + 1) * (105 / 16 + 3 / 4 * (↑c * (3 / 4))) = (↑c + 1) * ((96 + 9 * (↑c + 1)) / 16) -/ ring
  have ho : Hom (e + 2 * j : ℕ) fun v : V n => ps e v * ps 2 v ^ j := fun t _ v => by simp only [ps_smul, Real.rpow_natCast]; /-> t : ℝ;  x✝ : 0 < t;  v : V n  ⊢ (t ^ 2) ^ e * ps e v * ((t ^ 2) ^ 2 * ps 2 v) ^ j = (t ^ 2) ^ (e + 2 * j) * (ps e v * ps 2 v ^ j) -/ ring
  rw [ho.ex (by positivity), rf_nat (half_pos' n)]; unfold ps
  --> ⊢ (Ex fun v => (∑ i, (v i ^ 2) ^ e) * (∑ i, (v i ^ 2) ^ 2) ^ j) / ∏ i ∈ range (e + 2 * j), (↑n / 2 + ↑i) = sm n e j
  rw [step _ e j fun i hi => by have := hi.trans hj; interval_cases i; exacts [h0, h1, h2], card_fin]; /-> ⊢ (↑n * ∑ i ∈ range (j + 1), ↑(j.choose i) * rise (1 / 2) (e + 2 * (j - i)) * gp (n - 1) i) / … = sm n e j -/ rfl

def us (n : ℕ) : ℝ := (n + 2) * √((n + 4) * (n + 6) / (24 * (n - 1)))
/-- The symmetric harmonic of degree four, with norm one. -/
def Un (v : V n) : ℝ := us n * (ps 2 v - 3 / (n + 2))
@[fun_prop] lemma Un_cont : Continuous (Un : V n → ℝ) := by unfold Un; /-> ⊢ Continuous fun v => us n * (ps 2 v - 3 / (↑n + 2)) -/ fun_prop

lemma Un_av (n : ℕ) : av (Un : V (n + 2) → ℝ) = 0 ∧ av (fun v : V (n + 2) => Un v ^ 2) = 1 := by
  have h1 := av_ps (n := n + 2) 2 (j := 0) (by omega)
  --> h1 : (av fun v => ps 2 v * ps 2 v ^ 0) = sm (n + 2) 2 0
  have h2 := av_ps (n := n + 2) 2 (j := 1) (by omega)
  --> h2 : (av fun v => ps 2 v * ps 2 v ^ 1) = sm (n + 2) 2 1
  norm_num [sm, gp, rise, prod_range_succ, sum_range_succ] at h1 h2
  --> h1 : (av fun v => ps 2 v) = (↑n + 2) * (3 / 4) / ((↑n + 2) / 2 * ((↑n + 2) / 2 + 1))
  --> h2 : (av fun v => ps 2 v * ps 2 v) = (↑n + 2) * (105 / 16 + 3 / 4 * ((↑n + 1) * (3 / 4))) / ((↑n + 2) / 2 * ((↑n + 2) / 2 + 1) * ((↑n + 2) / 2 + 2) * ((↑n + 2) / 2 + 3))
  have e (a b c : ℝ) : (a * (b - c)) ^ 2 = a ^ 2 * (b * b - 2 * c * b + c ^ 2) := by ring
  unfold Un; simp (disch := fun_prop) only [e, av_mul, av_add, av_sub, av_const, h1, h2]
  --> ⊢ us (n + 2) * ((↑n + 2) * (3 / 4) / ((↑n + 2) / 2 * ((↑n + 2) / 2 + 1)) - 3 / (↑(n + 2) + 2)) = 0 ∧ us (n + 2) ^ 2 * ((↑n + 2) * (105 / 16 + 3 / 4 * ((↑n + 1) * (3 / 4))) / ((↑n + 2) / 2 * ((↑n + 2) / 2 + 1) * ((↑n + 2) / 2 + 2) * ((↑n + 2) / 2 + 3)) - 2 * (3 / (↑(n + 2) + 2)) * ((↑n + 2) * (3 / 4) / ((↑n + 2) / 2 * ((↑n + 2) / 2 + 1))) + (3 / (↑(n + 2) + 2)) ^ 2) = 1
  rw [us, mul_pow, Real.sq_sqrt] <;> push_cast <;> rw [show (n + 2 - 1 : ℝ) = n + 1 by ring]
  --> ⊢ (↑n + 2 + 2) * √((↑n + 2 + 4) * (↑n + 2 + 6) / (24 * (↑n + 1))) * (… - 3 / (↑n + 2 + 2)) = 0 ∧ (↑n + 2 + 2) ^ 2 * ((↑n + 2 + 4) * (↑n + 2 + 6) / (24 * (↑n + 1))) * (… - 2 * (3 / (↑n + 2 + 2)) * … + (3 / (↑n + 2 + 2)) ^ 2) = 1
  · constructor <;> field_simp <;> ring
  --> ⊢ 0 ≤ (↑n + 2 + 4) * (↑n + 2 + 6) / (24 * (↑n + 1))
  · positivity

/-- The factors `1`, the harmonic of all particles but `k`, and the harmonic of all particles. -/
def fac (c : ℕ) (k : Fin (n + 2)) (v : V (n + 2)) : ℝ :=
  if c = 0 then 1 else if c = 1 then us (n + 1) * (ps 2 v - (v k ^ 2) ^ 2 - 3 / (n + 3) * (1 - v k ^ 2) ^ 2) else Un v
@[fun_prop] lemma fac_cont (c) (k : Fin (n + 2)) : Continuous (fac c k) := by unfold fac; /-> ⊢ Continuous fun v => if c = 0 then 1 else if c = 1 then us (n + 1) * (ps 2 v - (v k ^ 2) ^ 2 - 3 / (↑n + 3) * (1 - v k ^ 2) ^ 2) else Un v -/ split_ifs <;> fun_prop
lemma fac_perm (c k) (σ : Equiv.Perm (Fin (n + 2))) (v : V (n + 2)) : fac c k (fun i => v (σ i)) = fac c (σ k) v := by
  simp only [fac, Un, ps_perm]

def Gk (α : ℕ → ℝ → ℝ) (k : Fin (n + 2)) (v : V (n + 2)) : ℝ := ∑ c ∈ range 2, α c (v k) * fac c k v

lemma av_slices {F : V (n + 2) → ℝ} (hF : Continuous F) (k : Fin (n + 2))
    (h : ∀ t : ℝ, t ^ 2 ≤ 1 → 0 ≤ av fun z : V (n + 1) => F (k.insertNth t (√(1 - t ^ 2) • z))) : 0 ≤ av F := by
  have e (v : V (n + 2)) : (fun i => v (k.cycleRange i)) = k.insertNth (v 0) (Fin.tail v) := by
    ext i; /-> i : Fin (n + 2)  ⊢ v (k.cycleRange i) = k.insertNth (v 0) (Fin.tail v) i -/ induction i using Fin.succAboveCases k <;> simp [Fin.tail]
  rw [← av_perm k.cycleRange, av_cnd (by fun_prop)]
  --> ⊢ 0 ≤ av fun v => cnd (fun v => F fun i => v (k.cycleRange i)) (v 0)
  refine av_nonneg fun v hv => ?_
  --> v : V (n + 1 + 1);  hv : en v = 1  ⊢ 0 ≤ cnd (fun v => F fun i => v (k.cycleRange i)) (v 0)
  simpa only [cnd, e, Fin.cons_zero, Fin.tail_cons] using h _ (hv ▸ sq_le_en v 0)

lemma H_slice (γ) (f : V (n + 2) → ℝ) (k : Fin (n + 2)) (t r : ℝ) (z : V (n + 1)) :
    ∑ i, ∑ j, off i k * off j k * (off i j * Y γ i j f (k.insertNth t (r • z))) = pw γ (r ^ 2) * H γ (fun z => f (k.insertNth t (r • z))) z := by
  have e (i j : Fin (n + 1)) (θ) (z : V (n + 1)) : rot (k.succAbove i) (k.succAbove j) θ (k.insertNth t z) = k.insertNth t (rot i j θ z) := by
    ext l; /-> l : Fin (n + 1 + 1)  ⊢ rot (k.succAbove i) (k.succAbove j) θ (k.insertNth t z) l = k.insertNth t (rot i j θ z) l -/ induction l using Fin.succAboveCases k <;> simp [rot]
  simp only [Fin.sum_univ_succAbove _ k, off, if_true, Fin.succAbove_ne, if_false, zero_mul, mul_zero, sum_const_zero, zero_add, one_mul, H, mul_sum, Fin.succAbove_right_inj]
  --> ⊢ ∑ x, ∑ x_1, (if x = x_1 then 0 else 1) * Y γ (k.succAbove x) (k.succAbove x_1) f (k.insertNth t (r • z)) = ∑ x, ∑ i, pw γ (r ^ 2) * ((if x = i then 0 else 1) * Y γ x i … z)
  refine sum_congr rfl fun i _ => sum_congr rfl fun j _ => ?_
  --> i : Fin (n + 1);  x✝¹ : i ∈ univ;  j : Fin (n + 1);  x✝ : j ∈ univ
  --> ⊢ (if i = j then 0 else 1) * Y γ (k.succAbove i) (k.succAbove j) f (k.insertNth t (r • z)) = pw γ (r ^ 2) * ((if i = j then 0 else 1) * Y γ i j … z)
  simp only [Y, Pr, e, rot_smul, Fin.insertNth_apply_succAbove, Pi.smul_apply, smul_eq_mul, mul_pow, ← mul_add]
  --> ⊢ (if i = j then 0 else 1) * (pw γ (r ^ 2 * (z i ^ 2 + z j ^ 2)) * (f (k.insertNth t (r • z)) - cavg fun θ => f (k.insertNth t (r • rot i j θ z)))) = pw γ (r ^ 2) * ((if i = j then 0 else 1) * (pw γ (z i ^ 2 + z j ^ 2) * (f (k.insertNth t (r • z)) - cavg fun θ => f (k.insertNth t (r • rot i j θ z)))))
  rw [pw_mul _ (by positivity) (by positivity)]; /-> ⊢ (if i = j then 0 else 1) * (pw γ (r ^ 2) * pw γ (z i ^ 2 + z j ^ 2) * …) = … -/ ring

/-- What the step needs to know about its weights, as functions of one particle's energy. -/
def Weights (γ : ℝ≥0) (c ν : ℝ) (h : ℝ → ℝ) (ι : ℕ → ℝ → ℝ) : Prop :=
  ∃ w s : ℝ → ℝ, Continuous w ∧ Continuous s ∧ ∀ x, 0 ≤ x → x ≤ 1 → 0 ≤ w x ∧ 0 ≤ s x ∧ ι 0 x * w x ≤ 1 ∧ ι 1 x * s x ≤ 1 ∧
    w x ≤ pw γ (1 - x) ∧ w x ≤ (1 - c) * pw γ (1 - x) + s x * (1 - x) ^ 4 ∧
    ∀ f t : ℝ, 0 ≤ (w x - 1 + ν * x) * f ^ 2 - x * (2 * f * t) + x * h x * t ^ 2

/-- The Birman–Schwinger form of the step: a condition on functions of one velocity. -/
def BS (n : ℕ) (cost : ℝ) (h : ℝ → ℝ) (ι : ℕ → ℝ → ℝ) : Prop :=
  ∀ α : Fin (n + 2) → ℕ → ℝ → ℝ, (∀ k c, Continuous (α k c)) → ∃ q : ℕ → ℝ,
    av (fun v : V (n + 2) => (∑ k, v k ^ 2 * h (v k ^ 2)) * (∑ k, Gk (α k) k v - (q 0 + q 1 * Un v)) ^ 2) + cost * q 1 ^ 2 ≤
      ∑ k, av fun v : V (n + 2) => ∑ c ∈ range 2, ι c (v k ^ 2) * α k c (v k) ^ 2

theorem step [NeZero n] {γ h ι} {b c c' ν : ℝ} (hh : Continuous h) (hι : ∀ c, Continuous (ι c)) (hb : 0 ≤ b) (hμ : ν < n + 2) (hc : 0 < c')
    (ih : Hyp γ (Un : V (n + 1) → ℝ) b c) (hw : Weights γ c ν h ι) (bs : BS n (1 / ((n + 2 - ν) * c')) h ι) :
    Hyp γ (Un : V (n + 2) → ℝ) (b * ((n + 2 - ν) / n)) c' := fun f hf h0 => by
  --> ⊢ b * ((↑n + 2 - ν) / ↑n) * ((av fun v => f v ^ 2) - c' * (av fun v => f v * Un v) ^ 2) ≤ av fun v => f v * H γ f v
  obtain ⟨w, s, cw, cs, hw⟩ := hw
  --> w s : ℝ → ℝ;  cw : Continuous w;  cs : Continuous s
  --> hw : ∀ (x : ℝ), 0 ≤ x → x ≤ 1 → 0 ≤ w x ∧ 0 ≤ s x ∧ ι 0 x * w x ≤ 1 ∧ ι 1 x * s x ≤ 1 ∧ w x ≤ pw γ (1 - x) ∧ w x ≤ (1 - c) * pw γ (1 - x) + s x * (1 - x) ^ 4 ∧ ∀ (f t : ℝ), 0 ≤ (w x - 1 + ν * x) * f ^ 2 - x * (2 * f * t) + x * h x * t ^ 2
  obtain ⟨u0, u1⟩ : av (Un : V (n + 1) → ℝ) = 0 ∧ av (fun v : V (n + 1) => Un v ^ 2) = 1 := by
    obtain ⟨m, rfl⟩ := Nat.exists_eq_succ_of_ne_zero (NeZero.ne n); /-> m : ℕ;  hμ : ν < ↑m.succ + 2;  bs : BS m.succ (1 / ((↑m.succ + 2 - ν) * c')) h ι;  f : V (m.succ + 2) → ℝ -/ exact Un_av m
  have one (k : Fin (n + 2)) : ∃ α : ℕ → ℝ → ℝ, (∀ c, Continuous (α c)) ∧
      b * (av (fun v => w (v k ^ 2) * f v ^ 2 - 2 * f v * Gk α k v) + av fun v : V (n + 2) => ∑ c ∈ range 2, ι c (v k ^ 2) * α c (v k) ^ 2) ≤
      av fun v => f v * ∑ i, ∑ j, off i k * off j k * (off i j * Y γ i j f v) := by
    obtain ⟨φ, cφ, eφ⟩ : ∃ φ : ℝ → ℝ, Continuous φ ∧ ∀ t, φ t = av fun z : V (n + 1) => f (k.insertNth t (√(1 - t ^ 2) • z)) :=
      ⟨fun t => av fun z : V (n + 1) => f (k.insertNth t (√(1 - t ^ 2) • z)), by fun_prop, fun _ => rfl⟩
    obtain ⟨r, cr, er⟩ : ∃ r : ℝ → ℝ, Continuous r ∧ ∀ t, r t = av fun z : V (n + 1) => f (k.insertNth t (√(1 - t ^ 2) • z)) * Un z :=
      ⟨fun t => av fun z : V (n + 1) => f (k.insertNth t (√(1 - t ^ 2) • z)) * Un z, by fun_prop, fun _ => rfl⟩
    obtain ⟨α, cα, a0, a1⟩ : ∃ α : ℕ → ℝ → ℝ, (∀ c, Continuous (α c)) ∧ (∀ t, α 0 t = w (t ^ 2) * φ t) ∧ ∀ t, α 1 t = s (t ^ 2) * ((1 - t ^ 2) ^ 2 * r t) :=
      ⟨fun c t => if c = 0 then w (t ^ 2) * φ t else s (t ^ 2) * ((1 - t ^ 2) ^ 2 * r t), fun c => by beta_reduce; split_ifs <;> fun_prop, by simp, by simp⟩
    refine ⟨α, cα, ?_⟩
    --> ⊢ b * ((av fun v => w (v k ^ 2) * f v ^ 2 - 2 * f v * Gk α k v) + av fun v => ∑ c ∈ range 2, ι c (v k ^ 2) * α c (v k) ^ 2) ≤ av fun v => f v * ∑ i, ∑ j, off i k * off j k * (off i j * Y γ i j f v)
    rw [← sub_nonneg]; unfold Gk; av_join
    --> ⊢ 0 ≤ av fun v => … - b * (w (v k ^ 2) * f v ^ 2 - 2 * f v * ∑ c ∈ range 2, α c (v k) * fac c k v + ∑ c ∈ range 2, ι c (v k ^ 2) * α c (v k) ^ 2)
    refine av_slices (by fun_prop) k fun t ht => ?_
    --> t : ℝ;  ht : t ^ 2 ≤ 1  ⊢ (long)
    obtain ⟨w0, s0, w1, s1, w2, w3, -⟩ := hw _ (sq_nonneg t) ht
    --> w0 : 0 ≤ w (t ^ 2);  s0 : 0 ≤ s (t ^ 2);  w1 : ι 0 (t ^ 2) * w (t ^ 2) ≤ 1
    --> s1 : ι 1 (t ^ 2) * s (t ^ 2) ≤ 1;  w2 : w (t ^ 2) ≤ pw γ (1 - t ^ 2)
    --> w3 : w (t ^ 2) ≤ (1 - c) * pw γ (1 - t ^ 2) + s (t ^ 2) * (1 - t ^ 2) ^ 4  ⊢ (long)
    obtain ⟨g, cg, eg⟩ : ∃ g : V (n + 1) → ℝ, Continuous g ∧ ∀ z, f (k.insertNth t (√(1 - t ^ 2) • z)) = g z :=
      ⟨fun z => f (k.insertNth t (√(1 - t ^ 2) • z)), by fun_prop, fun _ => rfl⟩
    have eφ := eφ t; have er := er t
    --> eφ : φ t = av fun z => f (k.insertNth t (√(1 - t ^ 2) • z))
    --> er : r t = av fun z => f (k.insertNth t (√(1 - t ^ 2) • z)) * Un z  ⊢ (long)
    have hy := sub_nonneg.2 ht
    --> hy : 0 ≤ 1 - t ^ 2  ⊢ (long)
    have ep (z : V (n + 1)) : ps 2 (k.insertNth t z : V (n + 2)) = (t ^ 2) ^ 2 + ps 2 z := by simp [ps, Fin.sum_univ_succAbove _ k]
    simp only [H_slice, eg, Real.sq_sqrt hy, Fin.insertNth_apply_same] at eφ er ⊢
    --> eφ : φ t = av fun z => g z;  er : r t = av fun z => g z * Un z
    --> ⊢ 0 ≤ av fun z => g z * (pw γ (1 - t ^ 2) * H γ (fun z => g z) z) - b * (w (t ^ 2) * g z ^ 2 - 2 * g z * ∑ x ∈ range 2, α x t * fac x k (k.insertNth t (√(1 - t ^ 2) • z)) + ∑ x ∈ range 2, ι x (t ^ 2) * α x t ^ 2)
    obtain ⟨c1, c2, c3⟩ := centre γ cg
    --> c1 : (av fun v => g v - av g) = 0
    --> c2 : (av fun v => (g v - av g) ^ 2) = (av fun v => g v ^ 2) - av g ^ 2
    --> c3 : (av fun v => (g v - av g) * H γ (fun v => g v - av g) v) = av fun v => g v * H γ g v
    have c4 : av (fun z => (g z - av g) * Un z) = r t := by
      simp (disch := fun_prop) only [sub_mul, av_sub, av_mul, u0, er, mul_zero, sub_zero]
    have i1 := ih _ (by fun_prop) c1
    --> i1 : b * ((av fun v => (g v - av g) ^ 2) - c * (av fun v => (g v - av g) * Un v) ^ 2) ≤ av fun v => (g v - av g) * H γ (fun v => g v - av g) v
    have i2 := av_cs (f := fun z => g z - av g) (by fun_prop) Un_cont
    --> i2 : (av fun v => (g v - av g) * Un v) ^ 2 ≤ (av fun v => (g v - av g) ^ 2) * av fun v => Un v ^ 2
    rw [c2, c3, c4, ← eφ] at i1; rw [c2, c4, u1, mul_one, ← eφ] at i2
    --> i1 : b * ((av fun v => g v ^ 2) - φ t ^ 2 - c * r t ^ 2) ≤ av fun v => g v * H γ g v
    --> i2 : r t ^ 2 ≤ (av fun v => g v ^ 2) - φ t ^ 2
    rw [av_congr (g := fun z => pw γ (1 - t ^ 2) * (g z * H γ g z) - b * (w (t ^ 2) * g z ^ 2 - 2 * α 0 t * g z
      - 2 * α 1 t * (1 - t ^ 2) ^ 2 * (g z * Un z) + (ι 0 (t ^ 2) * α 0 t ^ 2 + ι 1 (t ^ 2) * α 1 t ^ 2))) fun z _ => by
        --> z : V (n + 1);  x✝ : en z = 1
        --> ⊢ … = pw γ (1 - t ^ 2) * (g z * H γ g z) - b * (w (t ^ 2) * g z ^ 2 - 2 * α 0 t * g z - 2 * α 1 t * (1 - t ^ 2) ^ 2 * (g z * Un z) + (ι 0 (t ^ 2) * α 0 t ^ 2 + ι 1 (t ^ 2) * α 1 t ^ 2))
        simp only [sum_range_succ, sum_range_zero, fac, Un, ep, ps_smul, Real.sq_sqrt hy, one_ne_zero, if_true, if_false, Fin.insertNth_apply_same]; push_cast; /-> ⊢ … - b * (w (t ^ 2) * g z ^ 2 - 2 * g z * (0 + α 0 t * 1 + α 1 t * (us (n + 1) * ((t ^ 2) ^ 2 + (1 - t ^ 2) ^ 2 * ps 2 z - (t ^ 2) ^ 2 - 3 / (↑n + 3) * (1 - t ^ 2) ^ 2))) + (0 + ι 0 (t ^ 2) * α 0 t ^ 2 + ι 1 (t ^ 2) * α 1 t ^ 2)) = pw γ (1 - t ^ 2) * (g z * H γ g z) - b * (… - 2 * α 1 t * (1 - t ^ 2) ^ 2 * (g z * (us (n + 1) * (ps 2 z - 3 / (↑n + 1 + 2)))) + …) -/ ring]
    --> ⊢ 0 ≤ av fun z => pw γ (1 - t ^ 2) * (g z * H γ g z) - b * (w (t ^ 2) * g z ^ 2 - 2 * α 0 t * g z - 2 * α 1 t * (1 - t ^ 2) ^ 2 * (g z * Un z) + (ι 0 (t ^ 2) * α 0 t ^ 2 + ι 1 (t ^ 2) * α 1 t ^ 2))
    simp (disch := fun_prop) only [av_sub, av_add, av_mul, av_const, ← eφ, ← er, a0, a1]
    --> ⊢ 0 ≤ (pw γ (1 - t ^ 2) * av fun v => g v * H γ g v) - b * ((w (t ^ 2) * av fun v => g v ^ 2) - 2 * (w (t ^ 2) * φ t) * φ t - 2 * (s (t ^ 2) * ((1 - t ^ 2) ^ 2 * r t)) * (1 - t ^ 2) ^ 2 * r t + (ι 0 (t ^ 2) * (w (t ^ 2) * φ t) ^ 2 + ι 1 (t ^ 2) * (s (t ^ 2) * ((1 - t ^ 2) ^ 2 * r t)) ^ 2))
    have i3 := mul_le_mul_of_nonneg_left i1 (pw_nonneg γ hy)
    --> i3 : pw γ (1 - t ^ 2) * (b * ((av fun v => g v ^ 2) - φ t ^ 2 - c * r t ^ 2)) ≤ pw γ (1 - t ^ 2) * av fun v => g v * H γ g v
    have m {x y : ℝ} (hx : 0 ≤ x) (hy : 0 ≤ y) := mul_nonneg hb (mul_nonneg hx hy)
    --> m : ∀ {x y : ℝ}, 0 ≤ x → 0 ≤ y → 0 ≤ b * (x * y)
    linarith [m (sub_nonneg.2 w2) (sub_nonneg.2 i2), m (sub_nonneg.2 w3) (sq_nonneg (r t)), m (sub_nonneg.2 w1) (mul_nonneg w0 (sq_nonneg (φ t))),
      m (sub_nonneg.2 s1) (mul_nonneg s0 (sq_nonneg ((1 - t ^ 2) ^ 2 * r t)))]
  choose α cα hα using one
  --> α : Fin (n + 2) → ℕ → ℝ → ℝ;  cα : ∀ (k : Fin (n + 2)) (c : ℕ), Continuous (α k c)
  --> hα : ∀ (k : Fin (n + 2)), b * ((av fun v => w (v k ^ 2) * f v ^ 2 - 2 * f v * Gk (α k) k v) + av fun v => ∑ c ∈ range 2, ι c (v k ^ 2) * α k c (v k) ^ 2) ≤ av fun v => f v * ∑ i, ∑ j, off i k * off j k * (off i j * Y γ i j f v)
  obtain ⟨q, hq⟩ := bs α cα
  --> q : ℕ → ℝ
  --> hq : (av fun v => (∑ k, v k ^ 2 * h (v k ^ 2)) * (∑ k, Gk (α k) k v - (q 0 + q 1 * Un v)) ^ 2) + 1 / ((↑n + 2 - ν) * c') * q 1 ^ 2 ≤ ∑ k, av fun v => ∑ c ∈ range 2, ι c (v k ^ 2) * α k c (v k) ^ 2
  have cG (k) : Continuous (Gk (α k) k) := by unfold Gk; /-> ⊢ Continuous fun v => ∑ c ∈ range 2, α k c (v k) * fac c k v -/ fun_prop
  have s1 := sum_le_sum fun k (_ : k ∈ univ) => hα k
  --> s1 : ∑ i, b * ((av fun v => w (v i ^ 2) * f v ^ 2 - 2 * f v * Gk (α i) i v) + av fun v => ∑ c ∈ range 2, ι c (v i ^ 2) * α i c (v i) ^ 2) ≤ ∑ i, av fun v => f v * ∑ i_1, ∑ j, off i_1 i * off j i * (off i_1 j * Y γ i_1 j f v)
  have e1 : ∑ k, av (fun v => f v * ∑ i, ∑ j, off i k * off j k * (off i j * Y γ i j f v)) = n * av fun v => f v * H γ f v := by
    av_join; congr 1; ext v
    --> v : V (n + 2)
    --> ⊢ ∑ i, f v * ∑ i_1, ∑ j, off i_1 i * off j i * (off i_1 j * Y γ i_1 j f v) = ↑n * (f v * H γ f v)
    rw [← mul_sum, mul_left_comm, H, ← sum_comm_cycle]; congr 1; simp only [mul_sum, ← sum_mul]
    --> ⊢ ∑ x, ∑ x_1, (∑ i, off x i * off x_1 i) * (off x x_1 * Y γ x x_1 f v) = ∑ x, ∑ i, ↑n * (off x i * Y γ x i f v)
    refine sum_congr rfl fun i _ => sum_congr rfl fun j _ => ?_
    --> i : Fin (n + 2);  x✝¹ : i ∈ univ;  j : Fin (n + 2);  x✝ : j ∈ univ
    --> ⊢ (∑ i_1, off i i_1 * off j i_1) * (off i j * Y γ i j f v) = ↑n * (off i j * Y γ i j f v)
    by_cases hij : i = j
    --> hij : i = j
    · simp [off, hij]
    --> hij : ¬i = j
    have this (k) : off i k * off j k = 1 - (if i = k then 1 else 0) - if j = k then 1 else 0 := by unfold off; /-> ⊢ ((if i = k then 0 else 1) * if j = k then 0 else 1) = (1 - if i = k then 1 else 0) - if j = k then 1 else 0 -/ grind
    simp [this]; left; /-> ⊢ ↑n + 2 - 1 - 1 = ↑n -/ ring
  rw [e1, ← mul_sum, sum_add_distrib] at s1
  --> s1 : b * ((∑ x, av fun v => w (v x ^ 2) * f v ^ 2 - 2 * f v * Gk (α x) x v) + ∑ x, av fun v => ∑ c ∈ range 2, ι c (v x ^ 2) * α x c (v x) ^ 2) ≤ ↑n * av fun v => f v * H γ f v
  have s2 : 0 ≤ ∑ k, av (fun v => w (v k ^ 2) * f v ^ 2 - 2 * f v * Gk (α k) k v) - (n + 2 - ν) * av (fun v => f v ^ 2) + 2 * q 0 * av f
      + 2 * q 1 * av (fun v => f v * Un v) + av fun v : V (n + 2) => (∑ k, v k ^ 2 * h (v k ^ 2)) * (∑ k, Gk (α k) k v - (q 0 + q 1 * Un v)) ^ 2 := by
    av_join; refine av_nonneg fun v hv => ?_
    --> v : V (n + 2);  hv : en v = 1
    --> ⊢ 0 ≤ ∑ i, (w (v i ^ 2) * f v ^ 2 - 2 * f v * Gk (α i) i v) - (↑n + 2 - ν) * f v ^ 2 + 2 * q 0 * f v + 2 * q 1 * (f v * Un v) + …
    have := sum_nonneg fun k (_ : k ∈ univ) => (hw _ (sq_nonneg (v k)) (hv ▸ sq_le_en v k)).2.2.2.2.2.2 (f v) (∑ k, Gk (α k) k v - (q 0 + q 1 * Un v))
    --> this : 0 ≤ ∑ i, ((w (v i ^ 2) - 1 + ν * v i ^ 2) * f v ^ 2 - v i ^ 2 * (2 * f v * (∑ k, Gk (α k) k v - (q 0 + q 1 * Un v))) + v i ^ 2 * h (v i ^ 2) * (∑ k, Gk (α k) k v - (q 0 + q 1 * Un v)) ^ 2)
    rw [en] at hv
    --> hv : ∑ i, v i ^ 2 = 1
    simp only [sum_add_distrib, sum_sub_distrib, ← sum_mul, ← mul_sum, hv, sum_const, card_fin, nsmul_eq_mul] at this ⊢
    --> this : 0 ≤ (∑ x, w (v x ^ 2) - ↑(n + 2) * 1 + ν * 1) * f v ^ 2 - 1 * … + (∑ i, v i ^ 2 * h (v i ^ 2)) * …
    --> ⊢ 0 ≤ (∑ i, w (v i ^ 2)) * f v ^ 2 - 2 * f v * ∑ i, Gk (α i) i v - (↑n + 2 - ν) * f v ^ 2 + 2 * q 0 * f v + 2 * q 1 * (f v * Un v) + (∑ k, v k ^ 2 * h (v k ^ 2)) * (∑ i, Gk (α i) i v - (q 0 + q 1 * Un v)) ^ 2
    push_cast at this; /-> this : 0 ≤ (∑ x, w (v x ^ 2) - (↑n + 2) * 1 + ν * 1) * f v ^ 2 - … + … -/ linarith
  have hp : 0 < (n + 2 - ν) * c' := mul_pos (sub_pos.2 hμ) hc
  have s3 (p a x : ℝ) (hp : 0 < p) : 2 * a * x ≤ 1 / p * a ^ 2 + p * x ^ 2 := by
    field_simp; /-> ⊢ 2 * a * x * p ≤ a ^ 2 + x ^ 2 * p ^ 2 -/ nlinarith [sq_nonneg (a - p * x)]
  have hn : (0 : ℝ) < n := by exact_mod_cast NeZero.pos n
  rw [← mul_div_assoc, div_mul_eq_mul_div, div_le_iff₀' hn, mul_assoc]
  --> ⊢ b * ((↑n + 2 - ν) * …) ≤ ↑n * av fun v => f v * H γ f v
  refine le_trans (mul_le_mul_of_nonneg_left ?_ hb) s1
  --> ⊢ (↑n + 2 - ν) * … ≤ (∑ x, av fun v => w (v x ^ 2) * f v ^ 2 - 2 * f v * Gk (α x) x v) + ∑ x, av fun v => ∑ c ∈ range 2, ι c (v x ^ 2) * α x c (v x) ^ 2
  rw [h0] at s2; /-> s2 : 0 ≤ (… + 2 * q 0 * 0 + 2 * q 1 * av fun v => f v * Un v) + … -/ linarith [s3 _ (q 1) (av fun v => f v * Un v) hp]

def Tf (j : Fin (n + 2)) (W : ℕ → ℕ → V (n + 2) → ℝ) (α β : ℕ → ℝ → ℝ) : ℝ :=
  ∑ c ∈ range 2, ∑ d ∈ range 2, av fun v => α c (v 0) * β d (v j) * W c d v

/-- By symmetry, it is enough to treat equal functions, and functions whose sum is zero. -/
theorem BS_of {cost h} {ι : ℕ → ℝ → ℝ} (hh : Continuous h) (hι : ∀ c, Continuous (ι c)) (U : V (n + 2) → ℝ)
    (hU : ∀ v, ∑ k, v k ^ 2 * h (v k ^ 2) = U v)
    (H : ∀ α : ℕ → ℝ → ℝ, (∀ c, Continuous (α c)) →
      let A := Tf 0 (fun c d v => (if c = d then 1 else 0) * ι c (v 0 ^ 2) - U v * fac c 0 v * fac d 0 v) α α
      let O := Tf 1 (fun c d v => U v * fac c 0 v * fac d 1 v) α α
      0 ≤ A + O ∧ ∃ q : ℕ → ℝ, 0 ≤ A - (n + 1) * O + (n + 2) *
        (2 * av (fun v => U v * (q 0 + q 1 * Un v) * Gk α 0 v) - av (fun v => U v * (q 0 + q 1 * Un v) ^ 2) - cost * q 1 ^ 2)) :
    BS n cost h ι := fun α cα => by
  --> ⊢ ∃ q, (av fun v => (∑ k, v k ^ 2 * h (v k ^ 2)) * (∑ k, Gk (α k) k v - (q 0 + q 1 * Un v)) ^ 2) + cost * q 1 ^ 2 ≤ ∑ k, av fun v => ∑ c ∈ range 2, ι c (v k ^ 2) * α k c (v k) ^ 2
  have cU : Continuous U := by rw [← funext hU]; /-> ⊢ Continuous fun x => ∑ k, x k ^ 2 * h (x k ^ 2) -/ fun_prop
  have pU (σ : Equiv.Perm (Fin (n + 2))) (v : V (n + 2)) : U (fun i => v (σ i)) = U v := by
    simp only [← hU]; /-> ⊢ ∑ k, v (σ k) ^ 2 * h (v (σ k) ^ 2) = ∑ k, v k ^ 2 * h (v k ^ 2) -/ exact Equiv.sum_comp σ fun k => v k ^ 2 * h (v k ^ 2)
  have cG (k j) : Continuous (Gk (α k) j : V (n + 2) → ℝ) := by unfold Gk; /-> ⊢ Continuous fun v => ∑ c ∈ range 2, α k c (v j) * fac c j v -/ fun_prop
  have pG (σ : Equiv.Perm (Fin (n + 2))) (β j) (v : V (n + 2)) : Gk β j (fun i => v (σ i)) = Gk β (σ j) v := by simp only [Gk, fac_perm]
  have bil (j) (W : ℕ → ℕ → V (n + 2) → ℝ) (hW : ∀ c d, Continuous (W c d)) (x : Fin (n + 2) → ℝ) :
      Tf j W (fun c t => ∑ k, x k * α k c t) (fun c t => ∑ k, x k * α k c t) = ∑ k, x k * ∑ l, x l * Tf j W (α k) (α l) := by
    unfold Tf; av_join; congr 1; ext v
    --> v : V (n + 2)
    --> ⊢ ∑ i ∈ range 2, ∑ i_1 ∈ range 2, ((∑ k, x k * α k i (v 0)) * ∑ k, x k * α k i_1 (v j)) * W i i_1 v = ∑ i, x i * ∑ i_1, x i_1 * ∑ i_2 ∈ range 2, ∑ i_3 ∈ range 2, α i i_2 (v 0) * α i_1 i_3 (v j) * W i_2 i_3 v
    simp only [sum_range_succ, sum_range_zero, zero_add]
    simp only [sum_mul_sum]; simp only [sum_mul, mul_sum, ← sum_add_distrib]
    exact sum_congr rfl fun _ _ => sum_congr rfl fun _ _ => by ring
  have H' (x : Fin (n + 2) → ℝ) := H (fun c t => ∑ k, x k * α k c t) fun c => by fun_prop
  simp (disch := intros; fun_prop) only [bil] at H'
  have eA (k) : Tf 0 (fun c d v => (if c = d then 1 else 0) * ι c (v 0 ^ 2) - U v * fac c 0 v * fac d 0 v) (α k) (α k) =
      av (fun v : V (n + 2) => ∑ c ∈ range 2, ι c (v k ^ 2) * α k c (v k) ^ 2) - av fun v => U v * (Gk (α k) k v * Gk (α k) k v) := by
    unfold Tf; av_join; rw [← av_perm (Equiv.swap 0 k)]; congr 1; ext v
    --> v : V (n + 2)
    --> ⊢ ∑ i ∈ range 2, ∑ i_1 ∈ range 2, α k i ((fun i => v ((Equiv.swap 0 k) i)) 0) * α k i_1 ((fun i => v ((Equiv.swap 0 k) i)) 0) * ((if i = i_1 then 1 else 0) * ι i ((fun i => v ((Equiv.swap 0 k) i)) 0 ^ 2) - ((U fun i => v ((Equiv.swap 0 k) i)) * fac i 0 fun i => v ((Equiv.swap 0 k) i)) * fac i_1 0 fun i => v ((Equiv.swap 0 k) i)) = … - U v * (Gk (α k) k v * Gk (α k) k v)
    simp [sum_range_succ, Gk, pU, fac_perm]; ring
  have eO (k l) (hkl : k ≠ l) : Tf 1 (fun c d v => U v * fac c 0 v * fac d 1 v) (α k) (α l) = av fun v => U v * (Gk (α k) k v * Gk (α l) l v) := by
    obtain ⟨σ, s0, s1⟩ : ∃ σ : Equiv.Perm (Fin (n + 2)), σ 0 = k ∧ σ 1 = l :=
      MulAction.is_two_pretransitive_iff.1 (Equiv.Perm.isMultiplyPretransitive _ 2) zero_ne_one hkl
    unfold Tf; av_join; rw [← av_perm σ]; congr 1; ext v
    --> v : V (n + 2)
    --> ⊢ ∑ i ∈ range 2, ∑ i_1 ∈ range 2, α k i ((fun i => v (σ i)) 0) * α l i_1 ((fun i => v (σ i)) 1) * (((U fun i => v (σ i)) * fac i 0 fun i => v (σ i)) * fac i_1 1 fun i => v (σ i)) = U v * (Gk (α k) k v * Gk (α l) l v)
    simp [sum_range_succ, Gk, pU, fac_perm, s0, s1]; /-> ⊢ α k 0 (v k) * α l 0 (v l) * (U v * fac 0 k v * fac 0 l v) + α k 0 (v k) * α l 1 (v l) * (U v * fac 0 k v * fac 1 l v) + (α k 1 (v k) * α l 0 (v l) * (U v * fac 1 k v * fac 0 l v) + α k 1 (v k) * α l 1 (v l) * (U v * fac 1 k v * fac 1 l v)) = U v * ((α k 0 (v k) * fac 0 k v + α k 1 (v k) * fac 1 k v) * (α l 0 (v l) * fac 0 l v + α l 1 (v l) * fac 1 l v)) -/ ring
  generalize Tf (n := n) 0 _ = A at H' eA
  --> A : (ℕ → ℝ → ℝ) → (ℕ → ℝ → ℝ) → ℝ;  eA : ∀ (k : Fin (n + 2)), A (α k) (α k) = …
  generalize Tf (n := n) 1 _ = O at H' eO
  --> O : (ℕ → ℝ → ℝ) → (ℕ → ℝ → ℝ) → ℝ
  --> H' : ∀ (x : Fin (n + 2) → ℝ), 0 ≤ ∑ k, x k * ∑ l, x l * A (α k) (α l) + ∑ k, x k * ∑ l, x l * O (α k) (α l) ∧ ∃ q, 0 ≤ ∑ k, x k * ∑ l, x l * A (α k) (α l) - (↑n + 1) * ∑ k, x k * ∑ l, x l * O (α k) (α l) + (↑n + 2) * (((2 * av fun v => U v * (q 0 + q 1 * Un v) * Gk (fun c t => ∑ k, x k * α k c t) 0 v) - av fun v => U v * (q 0 + q 1 * Un v) ^ 2) - cost * q 1 ^ 2)
  --> eO : ∀ (k l : Fin (n + 2)), k ≠ l → O (α k) (α l) = av fun v => U v * (Gk (α k) k v * Gk (α l) l v)
  obtain ⟨q, hq⟩ := (H' fun _ => 1).2
  --> q : ℕ → ℝ
  --> hq : 0 ≤ ∑ k, 1 * ∑ l, 1 * A (α k) (α l) - (↑n + 1) * ∑ k, 1 * ∑ l, 1 * O (α k) (α l) + (↑n + 2) * (((2 * av fun v => U v * (q 0 + q 1 * Un v) * Gk (fun c t => ∑ k, 1 * α k c t) 0 v) - av fun v => U v * (q 0 + q 1 * Un v) ^ 2) - cost * q 1 ^ 2)
  refine ⟨q, ?_⟩
  --> ⊢ (av fun v => (∑ k, v k ^ 2 * h (v k ^ 2)) * (∑ k, Gk (α k) k v - (q 0 + q 1 * Un v)) ^ 2) + cost * q 1 ^ 2 ≤ ∑ k, av fun v => ∑ c ∈ range 2, ι c (v k ^ 2) * α k c (v k) ^ 2
  simp only [one_mul] at hq
  --> hq : 0 ≤ ∑ x, ∑ x_1, A (α x) (α x_1) - (↑n + 1) * ∑ x, ∑ x_1, O (α x) (α x_1) + (↑n + 2) * (((2 * av fun v => U v * (q 0 + q 1 * Un v) * Gk (fun c t => ∑ x, α x c t) 0 v) - …) - cost * q 1 ^ 2)
  have z : av (fun v => U v * (q 0 + q 1 * Un v) * Gk (fun c t => ∑ k, α k c t) 0 v) = ∑ k, av fun v => U v * (q 0 + q 1 * Un v) * Gk (α k) k v := by
    trans ∑ k, av fun v => U v * (q 0 + q 1 * Un v) * Gk (α k) 0 v
    --> ⊢ … = ∑ k, av fun v => U v * (q 0 + q 1 * Un v) * Gk (α k) 0 v
    · av_join; simp only [← mul_sum, Gk, sum_mul]; congr! 3; /-> x✝ : V (n + 2)  ⊢ ∑ x ∈ range 2, ∑ i, α i x (x✝ 0) * fac x 0 x✝ = ∑ i, ∑ c ∈ range 2, α i c (x✝ 0) * fac c 0 x✝ -/ exact sum_comm
    --> ⊢ (∑ k, av fun v => U v * (q 0 + q 1 * Un v) * Gk (α k) 0 v) = …
    · refine sum_congr rfl fun k _ => ?_
      --> k : Fin (n + 2);  x✝ : k ∈ univ
      --> ⊢ (av fun v => U v * (q 0 + q 1 * Un v) * Gk (α k) 0 v) = av fun v => U v * (q 0 + q 1 * Un v) * Gk (α k) k v
      rw [← av_perm (Equiv.swap 0 k)]; /-> ⊢ (av fun v => (U fun i => v ((Equiv.swap 0 k) i)) * (q 0 + q 1 * Un fun i => v ((Equiv.swap 0 k) i)) * Gk (α k) 0 fun i => v ((Equiv.swap 0 k) i)) = … -/ simp only [pU, pG, Un, ps_perm, Equiv.swap_apply_left]
  have ex : av (fun v => U v * (∑ k, Gk (α k) k v - (q 0 + q 1 * Un v)) ^ 2) = ∑ k, ∑ l, av (fun v => U v * (Gk (α k) k v * Gk (α l) l v))
      - 2 * ∑ k, av (fun v => U v * (q 0 + q 1 * Un v) * Gk (α k) k v) + av fun v => U v * (q 0 + q 1 * Un v) ^ 2 := by
    av_join; congr 1; ext v; simp only [← mul_sum, ← sum_mul]; /-> v : V (n + 2)  ⊢ … = U v * ((∑ k, Gk (α k) k v) * ∑ k, Gk (α k) k v) - 2 * (U v * (q 0 + q 1 * Un v) * ∑ k, Gk (α k) k v) + U v * (q 0 + q 1 * Un v) ^ 2 -/ ring
  have ex2 (k) : ∑ l, av (fun v => U v * (Gk (α k) k v * Gk (α l) l v)) = ∑ l, O (α k) (α l) - O (α k) (α k) - A (α k) (α k) +
      av fun v : V (n + 2) => ∑ c ∈ range 2, ι c (v k ^ 2) * α k c (v k) ^ 2 := by
    simp only [← sum_erase_add _ _ (mem_univ k)]; rw [sum_congr rfl fun l hl => eO k l (ne_of_mem_erase hl).symm, eA]; /-> ⊢ ((∑ l ∈ univ.erase k, …) + av fun v => U v * (Gk (α k) k v * Gk (α k) k v)) = (∑ l ∈ univ.erase k, av fun v => U v * (Gk (α k) k v * Gk (α l) l v)) + O (α k) (α k) - O (α k) (α k) - ((av …) - av fun v => U v * (Gk (α k) k v * Gk (α k) k v)) + av fun v => ∑ c ∈ range 2, ι c (v k ^ 2) * α k c (v k) ^ 2 -/ ring
  have d := sum_nonneg fun k (_ : k ∈ univ) => sum_nonneg fun l (_ : l ∈ univ) => (H' fun i => (if i = k then 1 else 0) - if i = l then 1 else 0).1
  --> d : 0 ≤ ∑ i, ∑ i_1, (∑ k, ((if k = i then 1 else 0) - if k = i_1 then 1 else 0) * ∑ l, ((if l = i then 1 else 0) - if l = i_1 then 1 else 0) * A (α k) (α l) + ∑ k, ((if k = i then 1 else 0) - if k = i_1 then 1 else 0) * ∑ l, ((if l = i then 1 else 0) - if l = i_1 then 1 else 0) * O (α k) (α l))
  simp only [sub_mul, ite_mul, one_mul, zero_mul, sum_sub_distrib, sum_ite_eq', mem_univ, if_true, sum_add_distrib, sum_const, card_fin, nsmul_eq_mul, ← mul_sum] at d
  --> d : 0 ≤ ↑(n + 2) * ∑ x, A (α x) (α x) - ∑ x, ∑ x_1, A (α x) (α x_1) - (∑ x, ∑ x_1, A (α x_1) (α x) - ↑(n + 2) * ∑ x, A (α x) (α x)) + (↑(n + 2) * ∑ x, O (α x) (α x) - ∑ x, ∑ x_1, O (α x) (α x_1) - (∑ x, ∑ x_1, O (α x_1) (α x) - ↑(n + 2) * ∑ x, O (α x) (α x)))
  rw [sum_comm (f := fun k l => A (α l) (α k)), sum_comm (f := fun k l => O (α l) (α k))] at d
  --> d : 0 ≤ … - (∑ y, ∑ x, A (α y) (α x) - ↑(n + 2) * ∑ x, A (α x) (α x)) + (… - (∑ y, ∑ x, O (α y) (α x) - ↑(n + 2) * ∑ x, O (α x) (α x)))
  simp only [hU, ex, ex2, ← z, sum_add_distrib, sum_sub_distrib]
  --> ⊢ (((∑ x, ∑ l, O (α x) (α l) - ∑ x, O (α x) (α x) - ∑ x, A (α x) (α x) + ∑ x, av fun v => ∑ c ∈ range 2, ι c (v x ^ 2) * α x c (v x) ^ 2) - 2 * av fun v => U v * (q 0 + q 1 * Un v) * Gk (fun c t => ∑ k, α k c t) 0 v) + av fun v => U v * (q 0 + q 1 * Un v) ^ 2) + cost * q 1 ^ 2 ≤ ∑ x, av fun v => ∑ c ∈ range 2, ι c (v x ^ 2) * α x c (v x) ^ 2
  refine le_of_mul_le_mul_left ?_ (show (0 : ℝ) < n + 2 by positivity)
  --> ⊢ (↑n + 2) * (… + cost * q 1 ^ 2) ≤ (↑n + 2) * …
  push_cast at d; /-> d : 0 ≤ (↑n + 2) * ∑ x, A (α x) (α x) - ∑ x, ∑ x_1, A (α x) (α x_1) - (∑ y, ∑ x, A (α y) (α x) - (↑n + 2) * ∑ x, A (α x) (α x)) + ((↑n + 2) * ∑ x, O (α x) (α x) - ∑ x, ∑ x_1, O (α x) (α x_1) - (∑ y, ∑ x, O (α y) (α x) - (↑n + 2) * ∑ x, O (α x) (α x))) -/ linarith

end Kac
end

/-! ## One step of the induction, from its finite certificate -/
noncomputable section
namespace Kac
open Finset
open Numerics hiding rise gp sm us beta kap
open scoped NNReal
variable {n : ℕ}

lemma sum_pairs (f : ℕ → ℝ) (L) : ∑ i ∈ range (2 * L), f i = ∑ c ∈ range 2, ∑ i ∈ range L, f (2 * i + c) := by
  induction L with
  --> ⊢ ∑ i ∈ range (2 * 0), f i = ∑ c ∈ range 2, ∑ i ∈ range 0, f (2 * i + c)
  | zero => simp
  --> ih : ∑ i ∈ range (2 * L), f i = ∑ c ∈ range 2, ∑ i ∈ range L, f (2 * i + c)
  --> ⊢ ∑ i ∈ range (2 * (L + 1)), f i = ∑ c ∈ range 2, ∑ i ∈ range (L + 1), f (2 * i + c)
  | succ L ih => rw [mul_add_one, sum_range_add, ih]; /-> ⊢ ∑ c ∈ range 2, ∑ i ∈ range L, f (2 * i + c) + ∑ x ∈ range 2, f (2 * L + x) = … -/ simp only [sum_range_succ _ L, sum_add_distrib]

lemma sum_shift (f : ℕ → ℝ) (a M) : ∑ i ∈ range (a + M), (if a ≤ i then f i else 0) = ∑ i ∈ range M, f (a + i) := by
  rw [sum_range_add, sum_eq_zero fun i hi => if_neg (mem_range.1 hi).not_ge]; /-> ⊢ (0 + ∑ x ∈ range M, if a ≤ a + x then f (a + x) else 0) = ∑ i ∈ range M, f (a + i) -/ simp

/-- Given the velocities `0` and `j`, the mean of `F` is the polynomial with the coefficients `c`. -/
def Co (j : Fin (n + 2)) (η : ℝ) (L : ℕ) (c : ℕ → ℕ → ℝ) (F : V (n + 2) → ℝ) : Prop :=
  Continuous F ∧ ∀ φ : ℝ × ℝ → ℝ, Continuous φ → ∀ M M', L ≤ M → L ≤ M' → av (fun v => φ (v 0, v j) * F v) =
    av fun v : V (n + 2) => φ (v 0, v j) * ∑ i ∈ range M, ∑ k ∈ range M', c i k * ((v 0 ^ 2) ^ i * (η * v j ^ 2) ^ k)

section
variable {j : Fin (n + 2)} {η : ℝ} {L L' : ℕ} {c c' : ℕ → ℕ → ℝ} {F F' : V (n + 2) → ℝ}
lemma Co.of (h : Co j η L c F) (hc : ∀ i k, c' i k = c i k) (hF : ∀ v, F' v = F v) (hL : L ≤ L' := by omega) : Co j η L' c' F' := by
  rw [funext₂ hc, funext hF]; /-> ⊢ Co j η L' c F -/ exact ⟨h.1, fun φ hφ M M' a b => h.2 φ hφ M M' (by omega) (by omega)⟩
lemma Co.mono (h : Co j η L c F) (L') (hL : L ≤ L' := by omega) : Co j η L' c F := h.of (fun _ _ => rfl) (fun _ => rfl) hL
lemma Co.add (h : Co j η L c F) (h' : Co j η L c' F') : Co j η L (fun i k => c i k + c' i k) fun v => F v + F' v := by
  have := h.1; have := h'.1
  --> this✝ : Continuous F;  this : Continuous F'
  refine ⟨by fun_prop, fun φ hφ M M' a b => ?_⟩
  --> φ : ℝ × ℝ → ℝ;  hφ : Continuous φ;  M M' : ℕ;  a : L ≤ M;  b : L ≤ M'
  --> ⊢ (av fun v => φ (v 0, v j) * (fun v => F v + F' v) v) = av fun v => φ (v 0, v j) * ∑ i ∈ range M, ∑ k ∈ range M', (fun i k => c i k + c' i k) i k * ((v 0 ^ 2) ^ i * (η * v j ^ 2) ^ k)
  simp (disch := fun_prop) only [mul_add, add_mul, sum_add_distrib, av_add, h.2 φ hφ M M' a b, h'.2 φ hφ M M' a b]
lemma Co.mul (h : Co j η L c F) (x : ℝ) : Co j η L (fun i k => x * c i k) fun v => x * F v := by
  refine ⟨continuous_const.mul h.1, fun φ hφ M M' a b => ?_⟩
  --> φ : ℝ × ℝ → ℝ;  hφ : Continuous φ;  M M' : ℕ;  a : L ≤ M;  b : L ≤ M'
  --> ⊢ (av fun v => φ (v 0, v j) * (fun v => x * F v) v) = av fun v => φ (v 0, v j) * ∑ i ∈ range M, ∑ k ∈ range M', (fun i k => x * c i k) i k * ((v 0 ^ 2) ^ i * (η * v j ^ 2) ^ k)
  simp only [mul_assoc x, ← mul_sum, mul_left_comm (φ _) x, av_mul, h.2 φ hφ M M' a b]
lemma Co.sum (K) {c : ℕ → ℕ → ℕ → ℝ} {F : ℕ → V (n + 2) → ℝ} (h : ∀ m < K, Co j η L (c m) (F m)) :
    Co j η L (fun i k => ∑ m ∈ range K, c m i k) fun v => ∑ m ∈ range K, F m v := by
  induction K with
  --> h : ∀ m < 0, Co j η L (c m) (F m)
  --> ⊢ Co j η L (fun i k => ∑ m ∈ range 0, c m i k) fun v => ∑ m ∈ range 0, F m v
  | zero => simp [Co, continuous_const]
  --> ih : (∀ m < K, Co j η L (c m) (F m)) → Co j η L (fun i k => ∑ m ∈ range K, c m i k) fun v => ∑ m ∈ range K, F m v
  --> h : ∀ m < K + 1, Co j η L (c m) (F m)
  --> ⊢ Co j η L (fun i k => ∑ m ∈ range (K + 1), c m i k) fun v => ∑ m ∈ range (K + 1), F m v
  | succ K ih => simp only [sum_range_succ]; /-> ⊢ Co j η L (fun i k => ∑ m ∈ range K, c m i k + c K i k) fun v => ∑ m ∈ range K, F m v + F K v -/ exact (ih fun m _ => h m (by omega)).add (h K (by omega))
lemma Co.shift (h : Co j η L c F) (a b) : Co j η (L + max a b) (fun i k => if a ≤ i ∧ b ≤ k then c (i - a) (k - b) else 0)
    fun v => (v 0 ^ 2) ^ a * (η * v j ^ 2) ^ b * F v := by
  have := h.1
  --> this : Continuous F
  refine ⟨by fun_prop, fun φ hφ M M' ha hb => ?_⟩
  --> φ : ℝ × ℝ → ℝ;  hφ : Continuous φ;  M M' : ℕ;  ha : L + max a b ≤ M;  hb : L + max a b ≤ M'
  --> ⊢ (av fun v => φ (v 0, v j) * (fun v => …) v) = av fun v => φ (v 0, v j) * ∑ i ∈ range M, ∑ k ∈ range M', (fun i k => if a ≤ i ∧ b ≤ k then c (i - a) (k - b) else 0) i k * ((v 0 ^ 2) ^ i * (η * v j ^ 2) ^ k)
  obtain ⟨M, rfl⟩ := Nat.exists_eq_add_of_le (show a ≤ M by omega)
  --> ha : L + max a b ≤ a + M  ⊢ … = av fun v => φ (v 0, v j) * ∑ i ∈ range (a + M), …
  obtain ⟨M', rfl⟩ := Nat.exists_eq_add_of_le (show b ≤ M' by omega)
  --> hb : L + max a b ≤ b + M'
  --> ⊢ … = av fun v => φ (v 0, v j) * ∑ i ∈ range (a + M), ∑ k ∈ range (b + M'), …
  convert h.2 (fun p => φ p * ((p.1 ^ 2) ^ a * (η * p.2 ^ 2) ^ b)) (by fun_prop) M M' (by omega) (by omega) using 3 with v v
  --> v : V (n + 2)  ⊢ … = φ (v 0, v j) * (((v 0, v j).1 ^ 2) ^ a * (η * (v 0, v j).2 ^ 2) ^ b) * F v
  · ring
  --> v : V (n + 2)
  --> ⊢ … = φ (v 0, v j) * (((v 0, v j).1 ^ 2) ^ a * (η * (v 0, v j).2 ^ 2) ^ b) * ∑ i ∈ range M, ∑ k ∈ range M', c i k * ((v 0 ^ 2) ^ i * (η * v j ^ 2) ^ k)
  · simp only [ite_and, ite_mul, zero_mul, sum_ite_irrel, sum_const_zero, sum_shift, Nat.add_sub_cancel_left, mul_sum]
    --> ⊢ ∑ x ∈ range M, ∑ i ∈ range M', φ (v 0, v j) * (c x i * ((v 0 ^ 2) ^ (a + x) * (η * v j ^ 2) ^ (b + i))) = ∑ x ∈ range M, ∑ i ∈ range M', φ (v 0, v j) * ((v 0 ^ 2) ^ a * (η * v j ^ 2) ^ b) * (c x i * ((v 0 ^ 2) ^ x * (η * v j ^ 2) ^ i))
    exact sum_congr rfl fun _ _ => sum_congr rfl fun _ _ => by ring
end

lemma tri_sum {e M M'} (h : e < M) (h' : e < M') (x y : ℝ) : ∑ i ∈ range M, ∑ k ∈ range M', tri e i k * (x ^ i * y ^ k) = (1 - x - y) ^ e := by
  have b {e M} (h : e < M) (x z : ℝ) : (z - x) ^ e = ∑ i ∈ range M, (-x) ^ i * z ^ (e - i) * e.choose i := by
    rw [sub_eq_neg_add, add_pow]
    --> ⊢ ∑ m ∈ range (e + 1), (-x) ^ m * z ^ (e - m) * ↑(e.choose m) = …
    exact sum_subset (range_mono h) fun i _ hi => by simp [Nat.choose_eq_zero_of_lt (show e < i by simpa using hi)]
  rw [sub_right_comm, b h]
  --> ⊢ … = ∑ i ∈ range M, (-x) ^ i * (1 - y) ^ (e - i) * ↑(e.choose i)
  refine sum_congr rfl fun i _ => ?_
  --> i : ℕ;  x✝ : i ∈ range M
  --> ⊢ ∑ k ∈ range M', tri e i k * (x ^ i * y ^ k) = (-x) ^ i * (1 - y) ^ (e - i) * ↑(e.choose i)
  rw [b (show e - i < M' by omega), mul_sum, sum_mul]
  --> ⊢ … = ∑ i_1 ∈ range M', (-x) ^ i * ((-y) ^ i_1 * 1 ^ (e - i - i_1) * ↑((e - i).choose i_1)) * ↑(e.choose i)
  exact sum_congr rfl fun k _ => by rw [tri, neg_pow x, neg_pow y]; /-> k : ℕ;  x✝ : k ∈ range M'  ⊢ ↑(e.choose i) * (-1) ^ i * (↑((e - i).choose k) * (-1) ^ k) * (x ^ i * y ^ k) = (-1) ^ i * x ^ i * ((-1) ^ k * y ^ k * 1 ^ (e - i - k) * ↑((e - i).choose k)) * ↑(e.choose i) -/ ring

def pol (b k L : ℕ) (x : ℝ) : ℝ := ∑ i ∈ range L, poly b k i * x ^ i
@[fun_prop] lemma pol_cont (b k L) : Continuous (pol b k L) := by unfold pol; /-> ⊢ Continuous fun x => ∑ i ∈ range L, poly b k i * x ^ i -/ fun_prop
def Uh (b K : ℕ) (v : V n) : ℝ := ∑ m ∈ range K, poly b 2 m * ps (m + 1) v
@[fun_prop] lemma Uh_cont (b K) : Continuous (Uh b K : V n → ℝ) := by unfold Uh; /-> ⊢ Continuous fun v => ∑ m ∈ range K, poly b 2 m * ps (m + 1) v -/ fun_prop

def oneC (n b K j i : ℕ) : ℝ := ∑ m ∈ range K, poly b 2 m *
  (sm (n + 1) 1 j * (if m + 1 ≤ i then tri (2 * j) (i - (m + 1)) 0 else 0) + sm (n + 1) (m + 1) j * tri (m + 1 + 2 * j) i 0)
def twoC (n b K j i k : ℕ) : ℝ := ∑ m ∈ range K, poly b 2 m * (sm n 1 j * ((if m + 1 ≤ i then tri (2 * j) (i - (m + 1)) k else 0) +
  if m + 1 ≤ k then tri (2 * j) i (k - (m + 1)) else 0) + sm n (m + 1) j * tri (m + 1 + 2 * j) i k)
def DC (n K c d i : ℕ) : ℝ := ∑ r ∈ range 4, ∑ s ∈ range 4,
  if r % 3 + s % 3 ≤ i then cf n c r * cf n d s * oneC n (blk n) K (r / 3 + s / 3) (i - (r % 3 + s % 3)) else 0
def uC (n K i j : ℕ) : ℝ := ∑ r ∈ range 5, ∑ s ∈ range 5, if r % 4 % 3 + s / 4 * 2 ≤ i / 2 ∧ s % 4 % 3 + r / 4 * 2 ≤ j / 2 then
  cf n (i % 2) r * cf n (j % 2) s * twoC n (blk n) K (r % 4 / 3 + s % 4 / 3) (i / 2 - (r % 4 % 3 + s / 4 * 2)) (j / 2 - (s % 4 % 3 + r / 4 * 2)) else 0

lemma Co.base {m} [NeZero m] {j : Fin (n + 2)} {η : ℝ} (ρ : V (n + 2) → V m) (cρ : Continuous ρ)
    (hp : ∀ e v, ps (e + 1) v = (v 0 ^ 2) ^ (e + 1) + (η * v j ^ 2) ^ (e + 1) + ps (e + 1) (ρ v))
    (h : ∀ (φ : ℝ × ℝ → ℝ) (R : V m → ℝ) (e : ℕ), Continuous φ → Continuous R → (∀ (t : ℝ) z, R (t • z) = (t ^ 2) ^ e * R z) →
      av (fun v => φ (v 0, v j) * R (ρ v)) = av fun v : V (n + 2) => φ (v 0, v j) * ((1 - v 0 ^ 2 - η * v j ^ 2) ^ e * av R))
    (b K) {p} (h2 : p ≤ 2) : Co j η (K + 1 + 2 * p) (twoC m b K p) fun v => Uh b K v * ps 2 (ρ v) ^ p := by
  have co (R : V m → ℝ) (e : ℕ) (cR : Continuous R) (hR : ∀ (t : ℝ) z, R (t • z) = (t ^ 2) ^ e * R z) :
      Co j η (e + 1) (fun i k => av R * tri e i k) fun v => R (ρ v) := ⟨by fun_prop, fun φ hφ M M' a b => by
    --> R : V m → ℝ;  e : ℕ;  cR : Continuous R;  hR : ∀ (t : ℝ) (z : V m), R (t • z) = (t ^ 2) ^ e * R z
    --> φ : ℝ × ℝ → ℝ;  hφ : Continuous φ;  M M' : ℕ;  a : e + 1 ≤ M;  b : e + 1 ≤ M'
    --> ⊢ (av fun v => φ (v 0, v j) * (fun v => R (ρ v)) v) = av fun v => φ (v 0, v j) * ∑ i ∈ range M, ∑ k ∈ range M', (fun i k => av R * tri e i k) i k * ((v 0 ^ 2) ^ i * (η * v j ^ 2) ^ k)
    rw [h φ R e hφ cR hR]; /-> ⊢ (av fun v => φ (v 0, v j) * ((1 - v 0 ^ 2 - η * v j ^ 2) ^ e * av R)) = … -/ simp only [mul_assoc (av R), ← mul_sum, tri_sum a b, mul_comm _ (av R)]⟩
  have c0 := co (fun z => ps 2 z ^ p) (2 * p) (by fun_prop) fun t z => by simp only [ps_smul]; /-> t : ℝ;  z : V m  ⊢ ((t ^ 2) ^ 2 * ps 2 z) ^ p = (t ^ 2) ^ (2 * p) * ps 2 z ^ p -/ ring
  --> c0 : Co j η (2 * p + 1) (fun i k => (av fun z => ps 2 z ^ p) * tri (2 * p) i k) fun v => ps 2 (ρ v) ^ p
  have c1 (e) := co (fun z => ps e z * ps 2 z ^ p) (e + 2 * p) (by fun_prop) fun t z => by simp only [ps_smul]; /-> e : ℕ;  t : ℝ;  z : V m  ⊢ (t ^ 2) ^ e * ps e z * ((t ^ 2) ^ 2 * ps 2 z) ^ p = (t ^ 2) ^ (e + 2 * p) * (ps e z * ps 2 z ^ p) -/ ring
  --> c1 : ∀ (e : ℕ), Co j η (e + 2 * p + 1) (fun i k => (av fun z => ps e z * ps 2 z ^ p) * tri (e + 2 * p) i k) fun v => ps e (ρ v) * ps 2 (ρ v) ^ p
  rw [av_congr (g := fun z => ps 1 z * ps 2 z ^ p) fun z hz => by rw [show ps 1 z = 1 by simpa [ps, en] using hz, one_mul]] at c0
  --> c0 : Co j η (2 * p + 1) (fun i k => (av fun z => ps 1 z * ps 2 z ^ p) * tri (2 * p) i k) fun v => ps 2 (ρ v) ^ p
  simp only [av_ps _ h2] at c0 c1
  --> c0 : Co j η (2 * p + 1) (fun i k => sm m 1 p * tri (2 * p) i k) fun v => ps 2 (ρ v) ^ p
  --> c1 : ∀ (e : ℕ), Co j η (e + 2 * p + 1) (fun i k => sm m e p * tri (e + 2 * p) i k) …
  refine (Co.sum K fun e he => ((((c0.shift (e + 1) 0).mono (K + 1 + 2 * p)).add ((c0.shift 0 (e + 1)).mono _)).add ((c1 (e + 1)).mono _)).mul (poly b 2 e)).of
    (fun i k => sum_congr rfl fun e _ => ?_) fun v => ?_
  --> i k e : ℕ;  x✝ : e ∈ range K
  --> ⊢ poly b 2 e * (sm m 1 p * ((if e + 1 ≤ i then tri (2 * p) (i - (e + 1)) k else 0) + if e + 1 ≤ k then tri (2 * p) i (k - (e + 1)) else 0) + sm m (e + 1) p * tri (e + 1 + 2 * p) i k) = poly b 2 e * (((if e + 1 ≤ i ∧ 0 ≤ k then sm m 1 p * tri (2 * p) (i - (e + 1)) (k - 0) else 0) + if 0 ≤ i ∧ e + 1 ≤ k then sm m 1 p * tri (2 * p) (i - 0) (k - (e + 1)) else 0) + sm m (e + 1) p * tri (e + 1 + 2 * p) i k)
  · congr 1; /-> ⊢ sm m 1 p * ((if e + 1 ≤ i then tri (2 * p) (i - (e + 1)) k else 0) + if e + 1 ≤ k then tri (2 * p) i (k - (e + 1)) else 0) + sm m (e + 1) p * tri (e + 1 + 2 * p) i k = ((if e + 1 ≤ i ∧ 0 ≤ k then sm m 1 p * tri (2 * p) (i - (e + 1)) (k - 0) else 0) + if 0 ≤ i ∧ e + 1 ≤ k then sm m 1 p * tri (2 * p) (i - 0) (k - (e + 1)) else 0) + sm m (e + 1) p * tri (e + 1 + 2 * p) i k -/ simp [mul_add]
  --> v : V (n + 2)
  --> ⊢ Uh b K v * ps 2 (ρ v) ^ p = ∑ m_1 ∈ range K, poly b 2 m_1 * ((v 0 ^ 2) ^ (m_1 + 1) * (η * v j ^ 2) ^ 0 * ps 2 (ρ v) ^ p + (v 0 ^ 2) ^ 0 * (η * v j ^ 2) ^ (m_1 + 1) * ps 2 (ρ v) ^ p + ps (m_1 + 1) (ρ v) * ps 2 (ρ v) ^ p)
  · rw [Uh, sum_mul]; /-> ⊢ ∑ i ∈ range K, poly b 2 i * ps (i + 1) v * ps 2 (ρ v) ^ p = … -/ exact sum_congr rfl fun e _ => by rw [hp]; /-> e : ℕ;  x✝ : e ∈ range K  ⊢ poly b 2 e * ((v 0 ^ 2) ^ (e + 1) + (η * v j ^ 2) ^ (e + 1) + ps (e + 1) (ρ v)) * ps 2 (ρ v) ^ p = poly b 2 e * ((v 0 ^ 2) ^ (e + 1) * (η * v j ^ 2) ^ 0 * ps 2 (ρ v) ^ p + (v 0 ^ 2) ^ 0 * (η * v j ^ 2) ^ (e + 1) * ps 2 (ρ v) ^ p + ps (e + 1) (ρ v) * ps 2 (ρ v) ^ p) -/ ring

lemma us_eq (n) : Numerics.us n = us n := rfl

lemma DC_ok (K c d) {φ : ℝ → ℝ} (hφ : Continuous φ) : av (fun v : V (n + 2) => φ (v 0) * (Uh (blk n) K v * fac c 0 v * fac d 0 v)) =
    ∑ i ∈ range (K + 5), DC n K c d i * av fun v : V (n + 2) => (v 0 ^ 2) ^ i * φ (v 0) := by
  have base := @Co.base n (n + 1) _ 0 0 Fin.tail (by fun_prop) (fun e v => by simp [ps_succ _ v])
    (fun φ R e hφ hR h => by simpa using av_rest (f := fun t => φ (t, t)) (by fun_prop) hR e h) (blk n) K
  --> base : ∀ {p : ℕ}, p ≤ 2 → Co 0 0 (K + 1 + 2 * p) (twoC (n + 1) (blk n) K p) fun v => Uh (blk n) K v * ps 2 (Fin.tail v) ^ p
  have := (Co.sum 4 fun r hr => Co.sum 4 fun s hs => (((@base (r / 3 + s / 3) (by omega)).shift (r % 3 + s % 3) 0).mono (K + 5)).mul
    (cf n c r * cf n d s)).2 (fun p => φ p.1) (by fun_prop) (K + 5) (K + 5) le_rfl le_rfl
  av_join
  --> ⊢ … = av fun v => ∑ i ∈ range (K + 5), DC n K c d i * ((v 0 ^ 2) ^ i * φ (v 0))
  convert this using 3 with v v
  --> v : V (n + 2)
  --> ⊢ … = φ (v 0, v 0).1 * (fun v => ∑ m ∈ range 4, ∑ m_1 ∈ range 4, cf n c m * cf n d m_1 * ((v 0 ^ 2) ^ (m % 3 + m_1 % 3) * (0 * v 0 ^ 2) ^ 0 * (Uh (blk n) K v * ps 2 (Fin.tail v) ^ (m / 3 + m_1 / 3)))) v
  · have e (c) : fac c 0 v = ∑ r ∈ range 4, cf n c r * (v 0 ^ 2) ^ (r % 3) * ps 2 (Fin.tail v) ^ (r / 3) := by
      rcases c with _ | _ | c <;> simp [fac, cf, sum_range_succ, Un, ps_succ _ v, us_eq] <;> ring
    rw [e, e, mul_assoc, sum_mul_sum]; simp only [mul_sum]
    --> ⊢ ∑ x ∈ range 4, ∑ i ∈ range 4, φ (v 0) * (Uh (blk n) K v * (cf n c x * (v 0 ^ 2) ^ (x % 3) * ps 2 (Fin.tail v) ^ (x / 3) * (cf n d i * (v 0 ^ 2) ^ (i % 3) * ps 2 (Fin.tail v) ^ (i / 3)))) = ∑ x ∈ range 4, ∑ i ∈ range 4, φ (v 0) * (cf n c x * cf n d i * ((v 0 ^ 2) ^ (x % 3 + i % 3) * (0 * v 0 ^ 2) ^ 0 * (Uh (blk n) K v * ps 2 (Fin.tail v) ^ (x / 3 + i / 3))))
    exact sum_congr rfl fun _ _ => sum_congr rfl fun _ _ => by ring
  --> v : V (n + 2)
  --> ⊢ … = φ (v 0, v 0).1 * ∑ i ∈ range (K + 5), ∑ k ∈ range (K + 5), (fun i k => ∑ m ∈ range 4, ∑ m_1 ∈ range 4, cf n c m * cf n d m_1 * if m % 3 + m_1 % 3 ≤ i ∧ 0 ≤ k then twoC (n + 1) (blk n) K (m / 3 + m_1 / 3) (i - (m % 3 + m_1 % 3)) (k - 0) else 0) i k * ((v 0 ^ 2) ^ i * (0 * v 0 ^ 2) ^ k)
  · rw [mul_sum]; refine sum_congr rfl fun i _ => ?_
    --> i : ℕ;  x✝ : i ∈ range (K + 5)  ⊢ … = φ (v 0, v 0).1 * …
    rw [sum_eq_single 0 (fun k _ hk => by simp [hk]) (by simp), ← mul_assoc, mul_comm, pow_zero, mul_one]; congr 2
    --> ⊢ DC n K c d i = … i 0
    exact sum_congr rfl fun _ _ => sum_congr rfl fun _ _ => by simp [oneC, twoC]

/-- The functions of one velocity on which the certificate's small matrices act. -/
def fI (α : ℕ → ℝ → ℝ) (e I : ℕ) (t : ℝ) : ℝ := t ^ (2 * (I / 2) + e) * α (I % 2) t
lemma fI_pair (α e i) {c} (h : c < 2) : fI α e (2 * i + c) = fun t => t ^ (2 * i + e) * α c t := by
  unfold fI; /-> ⊢ (fun t => t ^ (2 * ((2 * i + c) / 2) + e) * α ((2 * i + c) % 2) t) = fun t => t ^ (2 * i + e) * α c t -/ rw [show (2 * i + c) / 2 = i by omega, show (2 * i + c) % 2 = c by omega]

lemma uC_ok [NeZero n] (K) {α : ℕ → ℝ → ℝ} (hα : ∀ c, Continuous (α c)) :
    Tf (n := n) 1 (fun c d v => Uh (blk n) K v * fac c 0 v * fac d 1 v) α α =
    ∑ i ∈ range (2 * (K + 5)), ∑ j ∈ range (2 * (K + 5)), uC n K i j * Bj n 1 (fI α 0 i) (fI α 0 j) := by
  have hp (e) (v : V (n + 2)) : ps e v = (v 0 ^ 2) ^ e + (1 * v 1 ^ 2) ^ e + ps e (Fin.tail (Fin.tail v)) := by
    rw [ps_succ, ps_succ, one_mul]; /-> ⊢ (v 0 ^ 2) ^ e + ((Fin.tail v 0 ^ 2) ^ e + ps e (Fin.tail (Fin.tail v))) = (v 0 ^ 2) ^ e + (v 1 ^ 2) ^ e + ps e (Fin.tail (Fin.tail v)) -/ exact (add_assoc _ _ _).symm
  have base := @Co.base n n _ 1 1 (fun v => Fin.tail (Fin.tail v)) (by fun_prop) (fun e v => hp _ v)
    (fun φ R e hφ hR h => av_cnd_congr (by fun_prop) (by fun_prop) fun t ht => by
      --> φ : ℝ × ℝ → ℝ;  R : V n → ℝ;  e : ℕ;  hφ : Continuous φ;  hR : Continuous R
      --> h : ∀ (t : ℝ) (z : V n), R (t • z) = (t ^ 2) ^ e * R z;  t : ℝ;  ht : t ^ 2 ≤ 1
      --> ⊢ cnd (fun v => φ (v 0, v 1) * R (Fin.tail (Fin.tail v))) t = cnd (fun v => φ (v 0, v 1) * ((1 - v 0 ^ 2 - 1 * v 1 ^ 2) ^ e * av R)) t
      have := av_rest (f := fun s => φ (t, √(1 - t ^ 2) * s) * (1 - t ^ 2) ^ e) (by fun_prop) hR e h
      --> this : (av fun v => φ (t, √(1 - t ^ 2) * v 0) * (1 - t ^ 2) ^ e * R (Fin.tail v)) = av fun v => φ (t, √(1 - t ^ 2) * v 0) * (1 - t ^ 2) ^ e * ((1 - v 0 ^ 2) ^ e * av R)
      have e (r : ℝ) (z : V (n + 1)) : Fin.tail (r • z) = r • Fin.tail z := rfl
      --> ⊢ … = cnd (fun v => φ (v 0, v 1) * ((1 - v 0 ^ 2 - 1 * v 1 ^ 2) ^ e✝ * av R)) t
      simp only [cnd, Fin.cons_zero, Fin.cons_one, Fin.tail_cons, e, h, Pi.smul_apply, smul_eq_mul, mul_pow, Real.sq_sqrt (sub_nonneg.2 ht), one_mul, ← mul_one_sub]
      --> ⊢ (av fun z => φ (t, √(1 - t ^ 2) * z 0) * ((1 - t ^ 2) ^ e✝ * R (Fin.tail z))) = av fun z => φ (t, √(1 - t ^ 2) * z 0) * ((1 - t ^ 2) ^ e✝ * (1 - z 0 ^ 2) ^ e✝ * av R)
      simpa only [mul_assoc] using this) (blk n) K
  --> base : ∀ {p : ℕ}, p ≤ 2 → Co 1 1 (K + 1 + 2 * p) (twoC n (blk n) K p) fun v => Uh (blk n) K v * ps 2 (Fin.tail (Fin.tail v)) ^ p
  simp only [sum_pairs]
  --> ⊢ … = ∑ c ∈ range 2, ∑ i ∈ range (K + 5), ∑ c_1 ∈ range 2, ∑ i_1 ∈ range (K + 5), uC n K (2 * i + c) (2 * i_1 + c_1) * Bj n 1 (fI α 0 (2 * i + c)) (fI α 0 (2 * i_1 + c_1))
  refine sum_congr rfl fun c hc => ?_
  --> c : ℕ;  hc : c ∈ range 2  ⊢ (∑ d ∈ range 2, av fun v => α c (v 0) * α d (v 1) * … c d v) = …
  rw [sum_comm]; refine sum_congr rfl fun d hd => ?_
  --> d : ℕ;  hd : d ∈ range 2
  --> ⊢ (av …) = ∑ x ∈ range (K + 5), ∑ i ∈ range (K + 5), uC n K (2 * x + c) (2 * i + d) * Bj n 1 (fI α 0 (2 * x + c)) (fI α 0 (2 * i + d))
  rw [mem_range] at hc hd
  --> hc : c < 2;  hd : d < 2
  have := (Co.sum 5 fun r hr => Co.sum 5 fun s hs => (((@base (r % 4 / 3 + s % 4 / 3) (by omega)).shift (r % 4 % 3 + s / 4 * 2) (s % 4 % 3 + r / 4 * 2)).mono (K + 5)).mul
    (cf n c r * cf n d s)).2 (fun p => α c p.1 * α d p.2) (by fun_prop) (K + 5) (K + 5) le_rfl le_rfl
  simp only [fI_pair _ _ _ hc, fI_pair _ _ _ hd, Bj]; av_join
  --> ⊢ (av fun v => α c (v 0) * α d (v 1) * (Uh (blk n) K v * fac c 0 v * fac d 1 v)) = av fun v => ∑ i ∈ range (K + 5), ∑ i_1 ∈ range (K + 5), uC n K (2 * i + c) (2 * i_1 + d) * (v 0 ^ (2 * i + 0) * α c (v 0) * (v 1 ^ (2 * i_1 + 0) * α d (v 1)))
  convert this using 3 with v v
  --> v : V (n + 2)
  --> ⊢ … = α c (v 0, v 1).1 * α d (v 0, v 1).2 * (fun v => ∑ m ∈ range 5, ∑ m_1 ∈ range 5, cf n c m * cf n d m_1 * ((v 0 ^ 2) ^ (m % 4 % 3 + m_1 / 4 * 2) * (1 * v 1 ^ 2) ^ (m_1 % 4 % 3 + m / 4 * 2) * (Uh (blk n) K v * ps 2 (Fin.tail (Fin.tail v)) ^ (m % 4 / 3 + m_1 % 4 / 3)))) v
  · have e0 : fac c 0 v = ∑ r ∈ range 5, cf n c r * (v 0 ^ 2) ^ (r % 4 % 3) * (v 1 ^ 2) ^ (r / 4 * 2) * ps 2 (Fin.tail (Fin.tail v)) ^ (r % 4 / 3) := by
      interval_cases c <;> simp [fac, cf, sum_range_succ, hp _ v, us_eq]; /-> hc : 1 < 2  ⊢ us (n + 1) * ((v 0 ^ 2) ^ 2 + (v 1 ^ 2) ^ 2 + ps 2 (Fin.tail (Fin.tail v)) - (v 0 ^ 2) ^ 2 - 3 / (↑n + 3) * (1 - v 0 ^ 2) ^ 2) = -(us (n + 1) * (3 / (↑n + 3))) + us (n + 1) * (2 * (3 / (↑n + 3))) * v 0 ^ 2 + -(us (n + 1) * (3 / (↑n + 3)) * (v 0 ^ 2) ^ 2) + us (n + 1) * ps 2 (Fin.tail (Fin.tail v)) + us (n + 1) * (v 1 ^ 2) ^ 2 -/ ring
    have e1 : fac d 1 v = ∑ r ∈ range 5, cf n d r * (v 1 ^ 2) ^ (r % 4 % 3) * (v 0 ^ 2) ^ (r / 4 * 2) * ps 2 (Fin.tail (Fin.tail v)) ^ (r % 4 / 3) := by
      interval_cases d <;> simp [fac, cf, sum_range_succ, hp _ v, us_eq]; /-> hd : 1 < 2  ⊢ us (n + 1) * ((v 0 ^ 2) ^ 2 + (v 1 ^ 2) ^ 2 + ps 2 (Fin.tail (Fin.tail v)) - (v 1 ^ 2) ^ 2 - 3 / (↑n + 3) * (1 - v 1 ^ 2) ^ 2) = -(us (n + 1) * (3 / (↑n + 3))) + us (n + 1) * (2 * (3 / (↑n + 3))) * v 1 ^ 2 + -(us (n + 1) * (3 / (↑n + 3)) * (v 1 ^ 2) ^ 2) + us (n + 1) * ps 2 (Fin.tail (Fin.tail v)) + us (n + 1) * (v 0 ^ 2) ^ 2 -/ ring
    rw [e0, e1, mul_assoc (Uh _ _ _), sum_mul_sum]; simp only [mul_sum]
    exact sum_congr rfl fun _ _ => sum_congr rfl fun _ _ => by ring
  --> v : V (n + 2)
  --> ⊢ … = α c (v 0, v 1).1 * α d (v 0, v 1).2 * ∑ i ∈ range (K + 5), ∑ k ∈ range (K + 5), (fun i k => ∑ m ∈ range 5, ∑ m_1 ∈ range 5, cf n c m * cf n d m_1 * if m % 4 % 3 + m_1 / 4 * 2 ≤ i ∧ m_1 % 4 % 3 + m / 4 * 2 ≤ k then twoC n (blk n) K (m % 4 / 3 + m_1 % 4 / 3) (i - (m % 4 % 3 + m_1 / 4 * 2)) (k - (m_1 % 4 % 3 + m / 4 * 2)) else 0) i k * ((v 0 ^ 2) ^ i * (1 * v 1 ^ 2) ^ k)
  · rw [mul_sum]; refine sum_congr rfl fun i _ => ?_
    --> i : ℕ;  x✝ : i ∈ range (K + 5)  ⊢ … = α c (v 0, v 1).1 * α d (v 0, v 1).2 * …
    rw [mul_sum]; refine sum_congr rfl fun k _ => ?_
    --> k : ℕ;  x✝ : k ∈ range (K + 5)
    --> ⊢ uC n K (2 * i + c) (2 * k + d) * (v 0 ^ (2 * i + 0) * α c (v 0) * (v 1 ^ (2 * k + 0) * α d (v 1))) = α c (v 0, v 1).1 * α d (v 0, v 1).2 * (… * ((v 0 ^ 2) ^ i * (1 * v 1 ^ 2) ^ k))
    rw [uC, show (2 * i + c) / 2 = i by omega, show (2 * i + c) % 2 = c by omega, show (2 * k + d) / 2 = k by omega, show (2 * k + d) % 2 = d by omega]
    --> ⊢ (∑ r ∈ range 5, ∑ s ∈ range 5, if r % 4 % 3 + s / 4 * 2 ≤ i ∧ s % 4 % 3 + r / 4 * 2 ≤ k then cf n c r * cf n d s * twoC n (blk n) K (r % 4 / 3 + s % 4 / 3) (i - (r % 4 % 3 + s / 4 * 2)) (k - (s % 4 % 3 + r / 4 * 2)) else 0) * … = …
    simp only [mul_ite, mul_zero]; rw [mul_left_comm (α c _ * _)]; congr 1; /-> ⊢ v 0 ^ (2 * i + 0) * α c (v 0) * (v 1 ^ (2 * k + 0) * α d (v 1)) = α c (v 0) * α d (v 1) * ((v 0 ^ 2) ^ i * (1 * v 1 ^ 2) ^ k) -/ ring

def gramC (n K a b : ℕ) : ℝ := ∑ i ∈ range (K + 5), DC n K (2 * a) (2 * b) i * |kap (n + 1) i| +
  (a : ℝ) * b * (1 / ((n + 2 - nu (blk n)) * cc (blk (n + 1))))
def ZC (n K i j : ℕ) : ℝ := null (blk n) 0 i j +
  if j < 2 then (if i % 2 = j then poly (blk n) j (i / 2) / cc (blk n) ^ j else 0) - DC n K (i % 2) j (i / 2) else 0
def RC (n K : ℕ) (y : ℕ → ℕ → ℝ) (i j : ℕ) : ℝ :=
  ∑ a ∈ range 2, y a i * (2 * DC n K (2 * a) (j % 2) (j / 2) - ∑ b ∈ range 2, gramC n K a b * y b j)
def MC (n K : ℕ) (y : ℕ → ℕ → ℝ) (s t : ℝ) (l i j : ℕ) : ℝ :=
  if l % 2 = 1 then null (blk n) 1 i j else ZC n K i j + kap n (l / 2) * (s * uC n K i j) + if l = 0 then t * RC n K y i j else 0
def iota (b K c : ℕ) (x : ℝ) : ℝ := pol b c (K + 5) x / cc b ^ c

lemma of_ite {p : Prop} [Decidable p] (h : (if p then 1 else 0) = 1) : p := by by_contra c; simp [c] at h

lemma ZC_ok {K} (hb : block (blk n) K = 1) (py : psd (2 * (K + 5)) (null (blk n) 2)) {α : ℕ → ℝ → ℝ} (hα : ∀ c, Continuous (α c)) :
    Tf (n := n) 0 (fun c d v => (if c = d then 1 else 0) * iota (blk n) K c (v 0 ^ 2) - Uh (blk n) K v * fac c 0 v * fac d 0 v) α α ≥
    ∑ i ∈ range (2 * (K + 5)), ∑ j ∈ range (2 * (K + 5)), (ZC n K i j * Bj n 0 (fI α 0 i) (fI α 0 j) + null (blk n) 1 i j * Bj n 0 (fI α 1 i) (fI α 1 j)) := by
  have z := (of_ite hb).2.2.2.2.2
  --> z : ∀ k < 6 * (K + 5), (∑ e ∈ range 2, ∑ i ∈ range (2 * (K + 5)), ∑ j ∈ range (2 * (K + 5)), if 3 * (i / 2 + j / 2 + e) + (i % 2 + j % 2) = k then null (blk n) e i j + (1 - 2 * ↑e) * null (blk n) 2 i j else 0) = 0
  let X (k : ℕ) := av fun v : V (n + 2) => v 0 ^ (2 * (k / 3)) * (α 0 (v 0) ^ (2 - k % 3) * α 1 (v 0) ^ (k % 3))
  have z1 : ∑ e ∈ range 2, ∑ i ∈ range (2 * (K + 5)), ∑ j ∈ range (2 * (K + 5)),
      (null (blk n) e i j + (1 - 2 * (e : ℝ)) * null (blk n) 2 i j) * Bj n 0 (fI α e i) (fI α e j) = 0 := by
    refine Eq.trans ?_ (sum_eq_zero fun k hk => mul_eq_zero_of_left (z k (mem_range.1 hk)) (X k))
    --> ⊢ … = ∑ x ∈ range (6 * (K + 5)), (∑ e ∈ range 2, ∑ i ∈ range (2 * (K + 5)), ∑ j ∈ range (2 * (K + 5)), if 3 * (i / 2 + j / 2 + e) + (i % 2 + j % 2) = x then null (blk n) e i j + (1 - 2 * ↑e) * null (blk n) 2 i j else 0) * X x
    simp only [sum_mul]
    --> ⊢ … = ∑ x ∈ range (6 * (K + 5)), ∑ x_1 ∈ range 2, ∑ x_2 ∈ range (2 * (K + 5)), ∑ i ∈ range (2 * (K + 5)), (if 3 * (x_2 / 2 + i / 2 + x_1) + (x_2 % 2 + i % 2) = x then null (blk n) x_1 x_2 i + (1 - 2 * ↑x_1) * null (blk n) 2 x_2 i else 0) * X x
    rw [sum_comm (s := range (6 * _))]; refine sum_congr rfl fun e he => ?_
    --> e : ℕ;  he : e ∈ range 2
    --> ⊢ … = ∑ x ∈ range (6 * (K + 5)), ∑ x_1 ∈ range (2 * (K + 5)), ∑ i ∈ range (2 * (K + 5)), (if 3 * (x_1 / 2 + i / 2 + e) + (x_1 % 2 + i % 2) = x then null (blk n) e x_1 i + (1 - 2 * ↑e) * null (blk n) 2 x_1 i else 0) * X x
    rw [sum_comm (s := range (6 * _))]; refine sum_congr rfl fun i hi => ?_
    --> i : ℕ;  hi : i ∈ range (2 * (K + 5))
    --> ⊢ … = ∑ x ∈ range (6 * (K + 5)), ∑ i_1 ∈ range (2 * (K + 5)), (if 3 * (i / 2 + i_1 / 2 + e) + (i % 2 + i_1 % 2) = x then null (blk n) e i i_1 + (1 - 2 * ↑e) * null (blk n) 2 i i_1 else 0) * X x
    rw [sum_comm (s := range (6 * _))]; refine sum_congr rfl fun j hj => ?_
    --> j : ℕ;  hj : j ∈ range (2 * (K + 5))
    --> ⊢ … = ∑ x ∈ range (6 * (K + 5)), (if 3 * (i / 2 + j / 2 + e) + (i % 2 + j % 2) = x then null (blk n) e i j + (1 - 2 * ↑e) * null (blk n) 2 i j else 0) * X x
    simp only [ite_mul, zero_mul, sum_ite_eq, mem_range] at he hi hj ⊢
    --> he : e < 2;  hi : i < 2 * (K + 5);  hj : j < 2 * (K + 5)
    --> ⊢ … = if … < 6 * (K + 5) then (null (blk n) e i j + (1 - 2 * ↑e) * null (blk n) 2 i j) * X (3 * (i / 2 + j / 2 + e) + (i % 2 + j % 2)) else 0
    rw [if_pos (by omega)]; simp only [X, Bj, fI]; congr 2; ext v
    --> v : V (n + 2)
    --> ⊢ v 0 ^ (2 * (i / 2) + e) * α (i % 2) (v 0) * (v 0 ^ (2 * (j / 2) + e) * α (j % 2) (v 0)) = v 0 ^ (2 * (… / 3)) * (α 0 (v 0) ^ (2 - (3 * (i / 2 + j / 2 + e) + (i % 2 + j % 2)) % 3) * α 1 (v 0) ^ ((3 * (i / 2 + j / 2 + e) + (i % 2 + j % 2)) % 3))
    rw [show (3 * (i / 2 + j / 2 + e) + (i % 2 + j % 2)) / 3 = i / 2 + j / 2 + e by omega, show (3 * (i / 2 + j / 2 + e) + (i % 2 + j % 2)) % 3 = i % 2 + j % 2 by omega]
    --> ⊢ … = v 0 ^ (2 * (i / 2 + j / 2 + e)) * (α 0 (v 0) ^ (2 - (i % 2 + j % 2)) * α 1 (v 0) ^ (i % 2 + j % 2))
    rcases i.mod_two_eq_zero_or_one with a | a <;> rcases j.mod_two_eq_zero_or_one with b | b <;> simp only [a, b, Nat.reduceAdd, Nat.reduceSub] <;> ring
  have z2 : 0 ≤ ∑ i ∈ range (2 * (K + 5)), ∑ j ∈ range (2 * (K + 5)), null (blk n) 2 i j * (Bj n 0 (fI α 0 i) (fI α 0 j) - Bj n 0 (fI α 1 i) (fI α 1 j)) := by
    unfold Bj fI; av_join
    --> ⊢ 0 ≤ av fun v => ∑ i ∈ range (2 * (K + 5)), ∑ i_1 ∈ range (2 * (K + 5)), null (blk n) 2 i i_1 * (v 0 ^ (2 * (i / 2) + 0) * α (i % 2) (v 0) * (v 0 ^ (2 * (i_1 / 2) + 0) * α (i_1 % 2) (v 0)) - v 0 ^ (2 * (i / 2) + 1) * α (i % 2) (v 0) * (v 0 ^ (2 * (i_1 / 2) + 1) * α (i_1 % 2) (v 0)))
    refine av_nonneg fun v hv => (mul_nonneg (sub_nonneg.2 (hv ▸ sq_le_en v 0 : v 0 ^ 2 ≤ 1)) (py fun i => fI α 0 i (v 0))).trans_eq ?_
    --> v : V (n + 2);  hv : en v = 1
    --> ⊢ (1 - v 0 ^ 2) * ∑ i ∈ range (2 * (K + 5)), ∑ j ∈ range (2 * (K + 5)), fI α 0 i (v 0) * null (blk n) 2 i j * fI α 0 j (v 0) = …
    simp only [mul_sum, fI]; /-> ⊢ ∑ x ∈ range (2 * (K + 5)), ∑ i ∈ range (2 * (K + 5)), (1 - v 0 ^ 2) * (v 0 ^ (2 * (x / 2) + 0) * α (x % 2) (v 0) * null (blk n) 2 x i * (v 0 ^ (2 * (i / 2) + 0) * α (i % 2) (v 0))) = … -/ exact sum_congr rfl fun _ _ => sum_congr rfl fun _ _ => by ring
  rw [sum_range_succ, sum_range_one] at z1
  --> z1 : ∑ i ∈ range (2 * (K + 5)), ∑ j ∈ range (2 * (K + 5)), (null (blk n) 0 i j + (1 - 2 * ↑0) * null (blk n) 2 i j) * Bj n 0 (fI α 0 i) (fI α 0 j) + ∑ i ∈ range (2 * (K + 5)), ∑ j ∈ range (2 * (K + 5)), (null (blk n) 1 i j + (1 - 2 * ↑1) * null (blk n) 2 i j) * Bj n 0 (fI α 1 i) (fI α 1 j) = 0
  simp only [add_mul, sum_add_distrib, mul_assoc, ← mul_sum] at z1
  simp only [mul_sub, sum_sub_distrib] at z2
  --> z2 : 0 ≤ ∑ x ∈ range (2 * (K + 5)), ∑ x_1 ∈ range (2 * (K + 5)), null (blk n) 2 x x_1 * Bj n 0 (fI α 0 x) (fI α 0 x_1) - ∑ x ∈ range (2 * (K + 5)), ∑ x_1 ∈ range (2 * (K + 5)), null (blk n) 2 x x_1 * Bj n 0 (fI α 1 x) (fI α 1 x_1)
  simp only [ZC, add_mul, sum_add_distrib]; rw [add_right_comm]
  refine (add_le_of_nonpos_left (by push_cast at z1; linarith)).trans (ge_of_eq ?_)
  --> ⊢ … = ∑ x ∈ range (2 * (K + 5)), ∑ x_1 ∈ range (2 * (K + 5)), (if x_1 < 2 then (if x % 2 = x_1 then poly (blk n) x_1 (x / 2) / cc (blk n) ^ x_1 else 0) - DC n K (x % 2) x_1 (x / 2) else 0) * Bj n 0 (fI α 0 x) (fI α 0 x_1)
  rw [sum_pairs]
  --> ⊢ … = ∑ c ∈ range 2, ∑ i ∈ range (K + 5), ∑ x ∈ range (2 * (K + 5)), (if x < 2 then (if (2 * i + c) % 2 = x then poly (blk n) x ((2 * i + c) / 2) / cc (blk n) ^ x else 0) - DC n K ((2 * i + c) % 2) x ((2 * i + c) / 2) else 0) * Bj n 0 (fI α 0 (2 * i + c)) (fI α 0 x)
  refine sum_congr rfl fun c hc => ?_
  --> c : ℕ;  hc : c ∈ range 2  ⊢ (∑ d ∈ range 2, av fun v => α c (v 0) * α d (v 0) * … c d v) = …
  rw [sum_comm, ← sum_subset (range_mono (show 2 ≤ 2 * (K + 5) by omega)) fun j _ hj => by simp only [if_neg (mt mem_range.2 hj), zero_mul, sum_const_zero]]
  --> ⊢ … = ∑ x ∈ range 2, ∑ x_1 ∈ range (K + 5), (if x < 2 then (if (2 * x_1 + c) % 2 = x then poly (blk n) x ((2 * x_1 + c) / 2) / cc (blk n) ^ x else 0) - DC n K ((2 * x_1 + c) % 2) x ((2 * x_1 + c) / 2) else 0) * Bj n 0 (fI α 0 (2 * x_1 + c)) (fI α 0 x)
  refine sum_congr rfl fun d hd => ?_
  --> d : ℕ;  hd : d ∈ range 2
  --> ⊢ (av …) = ∑ x ∈ range (K + 5), (if d < 2 then (if (2 * x + c) % 2 = d then poly (blk n) d ((2 * x + c) / 2) / cc (blk n) ^ d else 0) - DC n K ((2 * x + c) % 2) d ((2 * x + c) / 2) else 0) * Bj n 0 (fI α 0 (2 * x + c)) (fI α 0 d)
  rw [mem_range] at hc hd
  --> hc : c < 2;  hd : d < 2
  have a (i) : (2 * i + c) / 2 = i ∧ (2 * i + c) % 2 = c ∧ d / 2 = 0 ∧ d % 2 = d := by omega
  simp only [mul_sub, if_pos hd, sub_mul, sum_sub_distrib, Bj, fI, a, (a 0).2.2, iota]
  rw [av_sub (by fun_prop) (by fun_prop), DC_ok K c d (φ := fun t => α c t * α d t) (by fun_prop)]
  congr 1 <;> av_join <;> congr 1 <;> ext v
  --> v : V (n + 2)
  --> ⊢ α c (v 0) * α d (v 0) * ((if c = d then 1 else 0) * (pol (blk n) c (K + 5) (v 0 ^ 2) / cc (blk n) ^ c)) = ∑ i ∈ range (K + 5), (if c = d then poly (blk n) d i / cc (blk n) ^ d else 0) * (v 0 ^ (2 * i + 0) * α c (v 0) * (v 0 ^ (2 * 0 + 0) * α d (v 0)))
  · split_ifs with h
    --> h : c = d
    --> ⊢ α c (v 0) * α d (v 0) * (1 * …) = ∑ x ∈ range (K + 5), poly (blk n) d x / cc (blk n) ^ d * (v 0 ^ (2 * x + 0) * α c (v 0) * (v 0 ^ (2 * 0 + 0) * α d (v 0)))
    · subst h; simp only [pol, sum_div, mul_sum]; /-> hd : c < 2;  a : ∀ (i : ℕ), (2 * i + c) / 2 = i ∧ (2 * i + c) % 2 = c ∧ c / 2 = 0 ∧ c % 2 = c  ⊢ ∑ i ∈ range (K + 5), α c (v 0) * α c (v 0) * (1 * (poly (blk n) c i * (v 0 ^ 2) ^ i / cc (blk n) ^ c)) = ∑ x ∈ range (K + 5), poly (blk n) c x / cc (blk n) ^ c * (v 0 ^ (2 * x + 0) * α c (v 0) * (v 0 ^ (2 * 0 + 0) * α c (v 0))) -/ exact sum_congr rfl fun _ _ => by ring
    --> h : ¬c = d
    --> ⊢ α c (v 0) * α d (v 0) * (0 * …) = ∑ x ∈ range (K + 5), 0 * (v 0 ^ (2 * x + 0) * α c (v 0) * (v 0 ^ (2 * 0 + 0) * α d (v 0)))
    · simp
  --> v : V (n + 2)
  --> ⊢ ∑ i ∈ range (K + 5), DC n K c d i * ((v 0 ^ 2) ^ i * (α c (v 0) * α d (v 0))) = ∑ i ∈ range (K + 5), DC n K c d i * (v 0 ^ (2 * i + 0) * α c (v 0) * (v 0 ^ (2 * 0 + 0) * α d (v 0)))
  · exact sum_congr rfl fun _ _ => by ring

lemma RC_ok (K) (y : ℕ → ℕ → ℝ) {α : ℕ → ℝ → ℝ} (hα : ∀ c, Continuous (α c)) : ∃ q : ℕ → ℝ,
    2 * av (fun v : V (n + 2) => Uh (blk n) K v * (q 0 + q 1 * Un v) * Gk α 0 v) - av (fun v : V (n + 2) => Uh (blk n) K v * (q 0 + q 1 * Un v) ^ 2)
      - 1 / ((n + 2 - nu (blk n)) * cc (blk (n + 1))) * q 1 ^ 2 =
    ∑ i ∈ range (2 * (K + 5)), ∑ j ∈ range (2 * (K + 5)), Bj n 0 (fI α 0 i) (Jg n 0) * RC n K y i j * Bj n 0 (fI α 0 j) (Jg n 0) := by
  have z (a) : ∑ j ∈ range (2 * (K + 5)), DC n K a (j % 2) (j / 2) * Bj n 0 (fI α 0 j) (Jg n 0) =
      ∑ c ∈ range 2, av fun v : V (n + 2) => α c (v 0) * (Uh (blk n) K v * fac a 0 v * fac c 0 v) := by
    rw [sum_pairs]; refine sum_congr rfl fun c hc => ?_
    --> c : ℕ;  hc : c ∈ range 2
    --> ⊢ ∑ i ∈ range (K + 5), DC n K a ((2 * i + c) % 2) ((2 * i + c) / 2) * Bj n 0 (fI α 0 (2 * i + c)) (Jg n 0) = …
    have a (i) : (2 * i + c) / 2 = i ∧ (2 * i + c) % 2 = c := by rw [mem_range] at hc; /-> hc : c < 2 -/ omega
    --> ⊢ ∑ i ∈ range (K + 5), DC n K a✝ ((2 * i + c) % 2) ((2 * i + c) / 2) * … = av fun v => α c (v 0) * (Uh (blk n) K v * fac a✝ 0 v * fac c 0 v)
    simp only [DC_ok _ _ _ (hα c), Bj, fI, a, Jg_zero, add_zero, pow_mul, mul_one]
  have g (a b) : ∑ i ∈ range (K + 5), DC n K a b i * |kap (n + 1) i| = av fun v : V (n + 2) => 1 * (Uh (blk n) K v * fac a 0 v * fac b 0 v) := by
    rw [DC_ok K a b (φ := fun _ => 1) continuous_const]; simp only [mul_one, ← pow_mul, av_even, kap, abs_prod, abs_neg]
    --> ⊢ ∑ x ∈ range (K + 5), DC n K a b x * ∏ x ∈ range x, |(2 * ↑x + 1) / (↑(n + 1) + 1 + 2 * ↑x)| = ∑ x ∈ range (K + 5), DC n K a b x * ∏ i ∈ range x, (2 * ↑i + 1) / (↑(n + 1) + 1 + 2 * ↑i)
    congr! 3; /-> a✝¹ : x✝¹ ∈ range (K + 5);  a✝ : x✝ ∈ range x✝¹  ⊢ |(2 * ↑x✝ + 1) / (↑(n + 1) + 1 + 2 * ↑x✝)| = (2 * ↑x✝ + 1) / (↑(n + 1) + 1 + 2 * ↑x✝) -/ exact abs_of_nonneg (by positivity)
  generalize range (2 * (K + 5)) = R at *
  --> R : Finset ℕ;  z : ∀ (a : ℕ), ∑ j ∈ R, … = …  ⊢ ∃ q, … = ∑ i ∈ R, ∑ j ∈ R, …
  obtain ⟨x, hx⟩ : ∃ x : ℕ → ℝ, ∀ i, Bj n 0 (fI α 0 i) (Jg n 0) = x i := ⟨_, fun _ => rfl⟩
  obtain ⟨q, hq⟩ : ∃ q : ℕ → ℝ, ∀ a, q a = ∑ i ∈ R, y a i * x i := ⟨_, fun _ => rfl⟩
  simp only [hx] at z ⊢
  --> z : ∀ (a : ℕ), ∑ x_1 ∈ R, DC n K a (x_1 % 2) (x_1 / 2) * x x_1 = …
  --> ⊢ ∃ q, … = ∑ x_1 ∈ R, ∑ x_2 ∈ R, x x_1 * RC n K y x_1 x_2 * x x_2
  use q
  --> ⊢ ((2 * av fun v => Uh (blk n) K v * (q 0 + q 1 * Un v) * Gk α 0 v) - av fun v => Uh (blk n) K v * (q 0 + q 1 * Un v) ^ 2) - 1 / ((↑n + 2 - nu (blk n)) * cc (blk (n + 1))) * q 1 ^ 2 = ∑ x_1 ∈ R, ∑ x_2 ∈ R, x x_1 * RC n K y x_1 x_2 * x x_2
  trans ∑ a ∈ range 2, q a * (2 * ∑ j ∈ R, DC n K (2 * a) (j % 2) (j / 2) * x j - ∑ b ∈ range 2, gramC n K a b * q b)
  --> ⊢ … = ∑ a ∈ range 2, q a * (2 * ∑ j ∈ R, DC n K (2 * a) (j % 2) (j / 2) * x j - ∑ b ∈ range 2, gramC n K a b * q b)
  · simp only [z, gramC, g]
    --> ⊢ … = ∑ x ∈ range 2, q x * ((2 * ∑ c ∈ range 2, av fun v => α c (v 0) * (Uh (blk n) K v * fac (2 * x) 0 v * fac c 0 v)) - ∑ x_1 ∈ range 2, ((av fun v => 1 * (Uh (blk n) K v * fac (2 * x) 0 v * fac (2 * x_1) 0 v)) + ↑x * ↑x_1 * (1 / ((↑n + 2 - nu (blk n)) * cc (blk (n + 1))))) * q x_1)
    generalize 1 / ((n + 2 - nu (blk n)) * cc (blk (n + 1))) = cost
    --> cost : ℝ
    --> ⊢ … - cost * q 1 ^ 2 = ∑ x ∈ range 2, q x * (… - ∑ x_1 ∈ range 2, (… + ↑x * ↑x_1 * cost) * q x_1)
    trans ∑ a ∈ range 2, q a * (2 * ∑ c ∈ range 2, av (fun v : V (n + 2) => α c (v 0) * (Uh (blk n) K v * fac (2 * a) 0 v * fac c 0 v))
      - ∑ b ∈ range 2, q b * av fun v : V (n + 2) => 1 * (Uh (blk n) K v * fac (2 * a) 0 v * fac (2 * b) 0 v)) - cost * q 1 ^ 2
    --> ⊢ … = ∑ a ∈ range 2, q a * ((2 * ∑ c ∈ range 2, av fun v => α c (v 0) * (Uh (blk n) K v * fac (2 * a) 0 v * fac c 0 v)) - ∑ b ∈ range 2, q b * av fun v => 1 * (Uh (blk n) K v * fac (2 * a) 0 v * fac (2 * b) 0 v)) - cost * q 1 ^ 2
    · congr 1; unfold Gk; av_join; congr 1; ext v; simp [sum_range_succ, fac]; /-> v : V (n + 2)  ⊢ (long) -/ ring
    --> ⊢ ∑ a ∈ range 2, q a * ((2 * ∑ c ∈ range 2, av fun v => α c (v 0) * (Uh (blk n) K v * fac (2 * a) 0 v * fac c 0 v)) - ∑ b ∈ range 2, q b * av fun v => 1 * (Uh (blk n) K v * fac (2 * a) 0 v * fac (2 * b) 0 v)) - cost * q 1 ^ 2 = …
    · simp only [sum_range_succ, sum_range_zero]; push_cast; ring
  --> ⊢ ∑ a ∈ range 2, q a * (2 * ∑ j ∈ R, DC n K (2 * a) (j % 2) (j / 2) * x j - ∑ b ∈ range 2, gramC n K a b * q b) = …
  · simp only [hq, RC, sum_range_succ, sum_range_zero, zero_add, sum_mul]
    simp only [mul_sum, ← sum_add_distrib, ← sum_sub_distrib]
    exact sum_congr rfl fun _ _ => sum_congr rfl fun _ _ => by ring

lemma weights_ok {b K} (hb : block b K = 1) {γ : ℝ≥0} (hg : (γ : ℝ) = g) (g1 : g ≤ 1) : Weights γ (cc b) (nu b) (pol b 2 K) (iota b K) := by
  obtain ⟨c0, c1, p0, hG, hc, -⟩ := of_ite hb
  --> c0 : 0 < cc b;  c1 : cc b ≤ 1;  p0 : poly b 1 0 = 1;  hG : 0 < cells b
  --> hc : ∀ j < cells b, cell b K (↑j / ↑(cells b)) ((↑j + 1) / ↑(cells b)) (if g = 0 then 1 else if j + 1 < cells b then Real.exp (Real.log (1 - (↑j + 1) / ↑(cells b)) * g) else 0) = 1
  have g0 : 0 ≤ g := hg ▸ γ.2
  have key (x : ℝ) (x0 : 0 ≤ x) (x1 : x ≤ 1) : 0 < pol b 2 K x ∧ 0 < pol b 1 (K + 5) x ∧
      let w := 1 + x * (1 / pol b 2 K x - nu b)
      w ≤ pw γ (1 - x) ∧ w ≤ (1 - cc b) * pw γ (1 - x) + cc b / pol b 1 (K + 5) x * (1 - x) ^ 4 ∧ (0 ≤ w → pol b 0 (K + 5) x * w ≤ 1) := by
    have G0 : (0 : ℝ) < cells b := by exact_mod_cast hG
    obtain ⟨j, hj, l, r⟩ : ∃ j < cells b, (j : ℝ) / cells b ≤ x ∧ x ≤ (j + 1) / cells b := by
      simp only [div_le_iff₀ G0, le_div_iff₀ G0]
      --> ⊢ ∃ j < cells b, ↑j ≤ x * ↑(cells b) ∧ x * ↑(cells b) ≤ ↑j + 1
      rcases x1.eq_or_lt with rfl | x1
      --> x0 : 0 ≤ 1;  x1 : 1 ≤ 1  ⊢ ∃ j < cells b, ↑j ≤ 1 * ↑(cells b) ∧ 1 * ↑(cells b) ≤ ↑j + 1
      · exact ⟨cells b - 1, by omega, by simp, by simp [Nat.cast_pred hG]⟩
      --> x1 : x < 1
      · exact ⟨⌊x * cells b⌋₊, (Nat.floor_lt (by positivity)).2 (by nlinarith), Nat.floor_le (by positivity), (Nat.lt_floor_add_one _).le⟩
    have hc := hc j hj
    --> hc : cell b K (↑j / ↑(cells b)) ((↑j + 1) / ↑(cells b)) (if g = 0 then 1 else if j + 1 < cells b then Real.exp (Real.log (1 - (↑j + 1) / ↑(cells b)) * g) else 0) = 1
    have l0 : (0 : ℝ) ≤ j / cells b := by positivity
    have r0 : (0 : ℝ) < (j + 1) / cells b := by positivity
    have r1 : (j + 1 : ℝ) / cells b ≤ 1 := by rw [div_le_one G0]; /-> ⊢ ↑j + 1 ≤ ↑(cells b) -/ exact_mod_cast hj
    obtain ⟨w, hw, hc⟩ : ∃ w ≤ (1 - (j + 1 : ℝ) / cells b) ^ g, cell b K (j / cells b) ((j + 1) / cells b) w = 1 := by
      refine ⟨_, ?_, hc⟩; split_ifs with h1 h2
      --> h1 : g = 0  ⊢ 1 ≤ (1 - (↑j + 1) / ↑(cells b)) ^ g
      · simp [h1]
      --> h1 : ¬g = 0;  h2 : j + 1 < cells b
      --> ⊢ Real.exp (Real.log (1 - (↑j + 1) / ↑(cells b)) * g) ≤ (1 - (↑j + 1) / ↑(cells b)) ^ g
      · rw [Real.rpow_def_of_pos (by rw [sub_pos, div_lt_one G0]; /-> ⊢ ↑j + 1 < ↑(cells b) -/ exact_mod_cast h2)]
      --> h1 : ¬g = 0;  h2 : ¬j + 1 < cells b  ⊢ 0 ≤ (1 - (↑j + 1) / ↑(cells b)) ^ g
      · exact Real.rpow_nonneg (by linarith) _
    generalize (j : ℝ) / cells b = lo at *; generalize (j + 1 : ℝ) / cells b = hi at *
    --> lo : ℝ;  l : lo ≤ x;  l0 : 0 ≤ lo;  hi : ℝ;  r : x ≤ hi;  r0 : 0 < hi;  r1 : hi ≤ 1
    --> hw : w ≤ (1 - hi) ^ g
    --> hc✝ : cell b K lo hi (if g = 0 then 1 else if j + 1 < cells b then Real.exp (Real.log (1 - hi) * g) else 0) = 1
    --> hc : cell b K lo hi w = 1
    obtain ⟨a1, a2, a3, a4, a5⟩ := of_ite hc
    --> a1 : 0 < low b 2 K lo hi;  a2 : 0 < low b 1 (K + 5) lo hi
    --> a3 : 1 / low b 2 K lo hi - nu b + (1 - w) / hi ≤ 0
    --> a4 : 1 / low b 2 K lo hi - nu b + (1 - cc b) * ((1 - w) / hi) + cc b * (max (high b 1 1 (K + 4) lo hi + (1 + (1 - lo) + (1 - lo) ^ 2 + (1 - lo) ^ 3)) 0 / low b 1 (K + 5) lo hi) ≤ 0
    --> a5 : max (high b 0 0 (K + 5) lo hi) 0 * (1 + lo * (1 / low b 2 K lo hi - nu b)) ≤ 1
    have mm (p : ℝ) (i : ℕ) : min (p * lo ^ i) (p * hi ^ i) ≤ p * x ^ i ∧ p * x ^ i ≤ max (p * lo ^ i) (p * hi ^ i) := by
      have h1 := pow_le_pow_left₀ l0 l i; have h2 := pow_le_pow_left₀ x0 r i
      --> h1 : lo ^ i ≤ x ^ i;  h2 : x ^ i ≤ hi ^ i
      rcases le_total 0 p with h | h
      --> h : 0 ≤ p
      · exact ⟨min_le_of_left_le (by gcongr), le_max_of_le_right (by gcongr)⟩
      --> h : p ≤ 0
      · exact ⟨min_le_of_right_le (mul_le_mul_of_nonpos_left h2 h), le_max_of_le_left (mul_le_mul_of_nonpos_left h1 h)⟩
    have lw (k L) : low b k L lo hi ≤ pol b k L x := sum_le_sum fun i _ => (mm _ i).1
    have hh (k s L) : ∑ i ∈ range L, poly b k (i + s) * x ^ i ≤ high b k s L lo hi := sum_le_sum fun i _ => (mm _ i).2
    have p1 := a2.trans_le (lw _ _)
    --> p1 : 0 < pol b 1 (K + 5) x
    have b1 := mul_le_mul_of_nonneg_left (one_div_le_one_div_of_le a1 (lw 2 K)) x0
    --> b1 : x * (1 / pol b 2 K x) ≤ x * (1 / low b 2 K lo hi)
    have b2 : 1 - x * ((1 - w) / hi) ≤ pw γ (1 - x) := by
      have t0 : 0 ≤ x / hi := by positivity
      have := (Real.concaveOn_rpow g0 g1).2 (Set.mem_Ici.2 zero_le_one) (Set.mem_Ici.2 (sub_nonneg.2 r1)) (sub_nonneg.2 ((div_le_one r0).2 r)) t0 (by ring)
      --> this : (1 - x / hi) • (fun x => x ^ g) 1 + (x / hi) • (fun x => x ^ g) (1 - hi) ≤ (fun x => x ^ g) ((1 - x / hi) • 1 + (x / hi) • (1 - hi))
      simp only [smul_eq_mul, Real.one_rpow] at this
      --> this : (1 - x / hi) * 1 + x / hi * (1 - hi) ^ g ≤ ((1 - x / hi) * 1 + x / hi * (1 - hi)) ^ g
      rw [show (1 - x / hi) * 1 + x / hi * (1 - hi) = 1 - x by field_simp; ring] at this
      --> this : (1 - x / hi) * 1 + x / hi * (1 - hi) ^ g ≤ (1 - x) ^ g
      rw [pw, hg]; refine le_trans ?_ this; /-> ⊢ 1 - x * ((1 - w) / hi) ≤ (1 - x / hi) * 1 + x / hi * (1 - hi) ^ g -/ linear_combination mul_le_mul_of_nonneg_left hw t0
    have b3 : 0 ≤ (1 - w) / hi := div_nonneg (sub_nonneg.2 (hw.trans (Real.rpow_le_one (by linarith) (by linarith) g0))) r0.le
    refine ⟨a1.trans_le (lw _ _), p1, by linarith [mul_le_mul_of_nonneg_left a3 x0], ?_, fun w0 => ?_⟩
    --> ⊢ 1 + x * (1 / pol b 2 K x - nu b) ≤ (1 - cc b) * pw γ (1 - x) + cc b / pol b 1 (K + 5) x * (1 - x) ^ 4
    · have e : cc b / pol b 1 (K + 5) x * (1 - x) ^ 4 =
          cc b * (1 - x * ((∑ i ∈ range (K + 4), poly b 1 (i + 1) * x ^ i + (1 + (1 - x) + (1 - x) ^ 2 + (1 - x) ^ 3)) / pol b 1 (K + 5) x)) := by
        have : pol b 1 (K + 5) x = (∑ i ∈ range (K + 4), poly b 1 (i + 1) * x ^ i) * x + 1 := by
          rw [pol, sum_range_succ', sum_mul, p0]; /-> ⊢ ∑ k ∈ range (K + 4), poly b 1 (k + 1) * x ^ (k + 1) + 1 * x ^ 0 = ∑ i ∈ range (K + 4), poly b 1 (i + 1) * x ^ i * x + 1 -/ simp [pow_succ, mul_assoc]
        generalize ∑ i ∈ range (K + 4), poly b 1 (i + 1) * x ^ i = s at this ⊢
        --> s : ℝ;  this : pol b 1 (K + 5) x = s * x + 1  ⊢ … = cc b * (1 - x * ((s + …) / pol b 1 (K + 5) x))
        field_simp; rw [this]; /-> ⊢ (1 - x) ^ 4 = s * x + 1 - x * (s + (1 + (1 - x) + (1 - x) ^ 2 + (1 - x) ^ 3)) -/ ring
      have : (∑ i ∈ range (K + 4), poly b 1 (i + 1) * x ^ i + (1 + (1 - x) + (1 - x) ^ 2 + (1 - x) ^ 3)) / pol b 1 (K + 5) x ≤
          max (high b 1 1 (K + 4) lo hi + (1 + (1 - lo) + (1 - lo) ^ 2 + (1 - lo) ^ 3)) 0 / low b 1 (K + 5) lo hi :=
        div_le_div₀ (le_max_right _ _) (le_max_of_le_left (add_le_add (hh _ _ _) (by have := sub_nonneg.2 x1; gcongr))) a2 (lw _ _)
      rw [e]; /-> ⊢ 1 + x * (1 / pol b 2 K x - nu b) ≤ (1 - cc b) * pw γ (1 - x) + cc b * (1 - x * ((∑ i ∈ range (K + 4), poly b 1 (i + 1) * x ^ i + (1 + (1 - x) + (1 - x) ^ 2 + (1 - x) ^ 3)) / pol b 1 (K + 5) x)) -/ linarith [mul_le_mul_of_nonneg_left a4 x0, mul_le_mul_of_nonneg_left b2 (sub_nonneg.2 c1), mul_le_mul_of_nonneg_left this (mul_nonneg c0.le x0)]
    --> w0 : 0 ≤ 1 + x * (1 / pol b 2 K x - nu b)
    --> ⊢ pol b 0 (K + 5) x * (1 + x * (1 / pol b 2 K x - nu b)) ≤ 1
    · refine le_trans (mul_le_mul (le_max_of_le_left (hh 0 0 _)) ?_ w0 (le_max_right _ _)) a5
      --> ⊢ 1 + x * (1 / pol b 2 K x - nu b) ≤ 1 + lo * (1 / low b 2 K lo hi - nu b)
      linarith [mul_le_mul_of_nonpos_right l (show 1 / low b 2 K lo hi - nu b ≤ 0 by linarith)]
  let cl (x : ℝ) := max 0 (min 1 x)
  have k (x) := key (cl x) (le_max_left _ _) (max_le zero_le_one (min_le_left _ _))
  --> k : ∀ (x : ℝ), 0 < pol b 2 K (cl x) ∧ 0 < pol b 1 (K + 5) (cl x) ∧ let w := 1 + cl x * (1 / pol b 2 K (cl x) - nu b); w ≤ pw γ (1 - cl x) ∧ w ≤ (1 - cc b) * pw γ (1 - cl x) + cc b / pol b 1 (K + 5) (cl x) * (1 - cl x) ^ 4 ∧ (0 ≤ w → pol b 0 (K + 5) (cl x) * w ≤ 1)
  have n1 (x) := (k x).1.ne'
  --> n1 : ∀ (x : ℝ), pol b 2 K (cl x) ≠ 0
  have n2 (x) := (k x).2.1.ne'
  --> n2 : ∀ (x : ℝ), pol b 1 (K + 5) (cl x) ≠ 0
  have ccl : Continuous cl := by fun_prop
  refine ⟨fun x => max 0 (1 + x * (1 / pol b 2 K (cl x) - nu b)), fun x => cc b / pol b 1 (K + 5) (cl x),
    by fun_prop (disch := exact n1), by fun_prop (disch := exact n2), fun x x0 x1 => ?_⟩
  --> x : ℝ;  x0 : 0 ≤ x;  x1 : x ≤ 1  ⊢ (long)
  obtain ⟨a1, a2, a3, a4, a5⟩ := key x x0 x1
  --> a1 : 0 < pol b 2 K x;  a2 : 0 < pol b 1 (K + 5) x
  --> a3 : 1 + x * (1 / pol b 2 K x - nu b) ≤ pw γ (1 - x)
  --> a4 : 1 + x * (1 / pol b 2 K x - nu b) ≤ (1 - cc b) * pw γ (1 - x) + cc b / pol b 1 (K + 5) x * (1 - x) ^ 4
  --> a5 : 0 ≤ 1 + x * (1 / pol b 2 K x - nu b) → pol b 0 (K + 5) x * (1 + x * (1 / pol b 2 K x - nu b)) ≤ 1
  --> ⊢ (long)
  have p := pw_nonneg γ (sub_nonneg.2 x1); have := sub_nonneg.2 c1
  --> p : 0 ≤ pw γ (1 - x);  this : 0 ≤ 1 - cc b  ⊢ (long)
  simp only [show cl x = x by simp [cl, x0, x1], iota]
  refine ⟨le_max_left _ _, by positivity, ?_, le_of_eq (by field_simp), max_le p a3, max_le (by positivity) a4, fun f t => ?_⟩
  --> ⊢ pol b 0 (K + 5) x / cc b ^ 0 * max 0 (1 + x * (1 / pol b 2 K x - nu b)) ≤ 1
  · rw [max_def]; split_ifs with h
    --> h : 0 ≤ 1 + x * (1 / pol b 2 K x - nu b)
    --> ⊢ pol b 0 (K + 5) x / cc b ^ 0 * (1 + x * (1 / pol b 2 K x - nu b)) ≤ 1
    · simpa using a5 h
    --> h : ¬0 ≤ 1 + x * (1 / pol b 2 K x - nu b)  ⊢ pol b 0 (K + 5) x / cc b ^ 0 * 0 ≤ 1
    · simp
  --> f t : ℝ
  --> ⊢ 0 ≤ (max 0 (1 + x * (1 / pol b 2 K x - nu b)) - 1 + nu b * x) * f ^ 2 - x * (2 * f * t) + x * pol b 2 K x * t ^ 2
  · have h1 := mul_le_mul_of_nonneg_right (le_max_right 0 (1 + x * (1 / pol b 2 K x - nu b))) (sq_nonneg f)
    --> h1 : (1 + x * (1 / pol b 2 K x - nu b)) * f ^ 2 ≤ max 0 (1 + x * (1 / pol b 2 K x - nu b)) * f ^ 2
    have h2 : x * (1 / pol b 2 K x) * f ^ 2 - x * (2 * f * t) + x * pol b 2 K x * t ^ 2 = x * (f - pol b 2 K x * t) ^ 2 / pol b 2 K x := by field_simp; /-> ⊢ x * (f * (f - pol b 2 K x * 2 * t) + pol b 2 K x ^ 2 * t ^ 2) = x * (f - pol b 2 K x * t) ^ 2 -/ ring
    have : 0 ≤ x * (f - pol b 2 K x * t) ^ 2 / pol b 2 K x := by positivity
    linarith

/-- The coefficient of mode `l` in `t ^ (2 i + l % 2) α(t)` is a known combination of `P` unknowns. -/
def Expand (n d L P : ℕ) (E : ℕ → ℕ → ℕ → ℝ) : Prop := ∀ α : ℝ → ℝ, Continuous α → ∃ w : ℕ → ℝ, ∀ l ≤ 2 * d, ∀ i < L,
  Bj n 0 (fun t => t ^ (2 * i + l % 2) * α t) (Jg n l) = ∑ p ∈ range P, E l i p * w p

def edge (n d : ℕ) (s : ℝ) : ℝ := s * tau (blk n) * (2 * kap n d * (√(beta n (2 * d)) * √(beta n (2 * d - 1))))

theorem level [NeZero n] {γ : ℝ≥0} (hg : (γ : ℝ) = g) (g1 : g ≤ 1) {K d P} {b : ℝ} (hb : 0 ≤ b) (y E) (big whole : ℝ → ℝ → ℕ → ℕ → ℝ)
    (hd : 0 < d) (hE : Expand n d (K + 5) P E) (hbl : block (blk n) K = 1) (hν : nu (blk n) < 3) (hc : 0 < cc (blk (n + 1)))
    (hbig : ∀ s t p q, big s t p q = ∑ l ∈ range (2 * d), ∑ i ∈ range (K + 5), E l i (p / 2) *
      ∑ j ∈ range (K + 5), MC n K y s t l (2 * i + p % 2) (2 * j + q % 2) * E l j (q / 2))
    (hwhole : ∀ s t p q, whole s t p q = big s t p q - edge n d s *
      ((if p % 2 = 1 then 0 else E (2 * d - 2) 0 (p / 2)) * if q % 2 = 1 then 0 else E (2 * d) 0 (q / 2)))
    (py : psd (2 * (K + 5)) (null (blk n) 2)) (p0 : psd (2 * (K + 5)) (null (blk n) 1))
    (p1 : psd (2 * (K + 5)) fun i j => ZC n K i j + (n + 1) * |kap n d| * uC n K i j + relief n d ((n + 1) * |kap n d|) i j)
    (p2 : psd (2 * (K + 5)) fun i j => ZC n K i j + -((n + 1) * |kap n d|) * uC n K i j + relief n d (-((n + 1) * |kap n d|)) i j)
    (p3 : psd (2 * P) (whole 1 0)) (p4 : psd (2 * P) (whole (-(n + 1)) (n + 2)))
    (ih : Hyp γ (Un : V (n + 1) → ℝ) b (cc (blk n))) : Hyp γ (Un : V (n + 2) → ℝ) (b * ((n + 2 - nu (blk n)) / n)) (cc (blk (n + 1))) := by
  have n1 : (1 : ℝ) ≤ n := by exact_mod_cast NeZero.pos n
  have cι (c) : Continuous (iota (blk n) K c) := by unfold iota; /-> ⊢ Continuous fun x => pol (blk n) c (K + 5) x / cc (blk n) ^ c -/ fun_prop
  refine step (pol_cont _ 2 K) cι hb (by linarith) hc ih (weights_ok hbl hg g1) (BS_of (pol_cont _ _ _) cι (Uh (blk n) K) (fun v => ?_) fun α hα => ?_)
  --> v : V (n + 2)  ⊢ ∑ k, v k ^ 2 * pol (blk n) 2 K (v k ^ 2) = Uh (blk n) K v
  · simp only [Uh, pol, ps, mul_sum]; rw [sum_comm]; /-> ⊢ ∑ y ∈ range K, ∑ x, v x ^ 2 * (poly (blk n) 2 y * (v x ^ 2) ^ y) = ∑ m ∈ range K, ∑ i, poly (blk n) 2 m * (v i ^ 2) ^ (m + 1) -/ exact sum_congr rfl fun _ _ => sum_congr rfl fun _ _ => by ring
  --> α : ℕ → ℝ → ℝ;  hα : ∀ (c : ℕ), Continuous (α c)  ⊢ (long)
  obtain ⟨q, hq⟩ := RC_ok (n := n) K y hα
  --> q : ℕ → ℝ
  --> hq : ((2 * av fun v => Uh (blk n) K v * (q 0 + q 1 * Un v) * Gk α 0 v) - av fun v => Uh (blk n) K v * (q 0 + q 1 * Un v) ^ 2) - 1 / ((↑n + 2 - nu (blk n)) * cc (blk (n + 1))) * q 1 ^ 2 = ∑ i ∈ range (2 * (K + 5)), ∑ j ∈ range (2 * (K + 5)), Bj n 0 (fI α 0 i) (Jg n 0) * RC n K y i j * Bj n 0 (fI α 0 j) (Jg n 0)
  --> ⊢ (long)
  intro A O
  --> A O : ℝ
  --> ⊢ 0 ≤ A + O ∧ ∃ q, 0 ≤ A - (↑n + 1) * O + (↑n + 2) * (((2 * av fun v => Uh (blk n) K v * (q 0 + q 1 * Un v) * Gk α 0 v) - av fun v => Uh (blk n) K v * (q 0 + q 1 * Un v) ^ 2) - 1 / ((↑n + 2 - nu (blk n)) * cc (blk (n + 1))) * q 1 ^ 2)
  suffices key : ∀ s t : ℝ, |s| ≤ n + 1 → psd (2 * P) (whole s t) → 0 ≤ A + s * O + t *
      ∑ i ∈ range (2 * (K + 5)), ∑ j ∈ range (2 * (K + 5)), Bj n 0 (fI α 0 i) (Jg n 0) * RC n K y i j * Bj n 0 (fI α 0 j) (Jg n 0) by
    --> key : ∀ (s t : ℝ), |s| ≤ ↑n + 1 → psd (2 * P) (whole s t) → 0 ≤ A + s * O + t * ∑ i ∈ range (2 * (K + 5)), ∑ j ∈ range (2 * (K + 5)), Bj n 0 (fI α 0 i) (Jg n 0) * RC n K y i j * Bj n 0 (fI α 0 j) (Jg n 0)
    refine ⟨by simpa using key 1 0 (by simp) p3, q, ?_⟩
    --> ⊢ 0 ≤ A - (↑n + 1) * O + (↑n + 2) * (((2 * av fun v => Uh (blk n) K v * (q 0 + q 1 * Un v) * Gk α 0 v) - av fun v => Uh (blk n) K v * (q 0 + q 1 * Un v) ^ 2) - 1 / ((↑n + 2 - nu (blk n)) * cc (blk (n + 1))) * q 1 ^ 2)
    rw [hq]; /-> ⊢ 0 ≤ A - (↑n + 1) * O + (↑n + 2) * ∑ i ∈ range (2 * (K + 5)), ∑ j ∈ range (2 * (K + 5)), Bj n 0 (fI α 0 i) (Jg n 0) * RC n K y i j * Bj n 0 (fI α 0 j) (Jg n 0) -/ linarith [key _ _ (by rw [abs_neg, abs_of_pos (by positivity)]) p4]
  intro s t hs hp
  --> s t : ℝ;  hs : |s| ≤ ↑n + 1;  hp : psd (2 * P) (whole s t)
  have cf (e i) : Continuous (fI α e i) := by unfold fI; /-> ⊢ Continuous fun t => t ^ (2 * (i / 2) + e) * α (i % 2) t -/ fun_prop
  have rel (k) (X : ℕ → ℕ → ℝ) : ∑ i ∈ range (2 * (K + 5)), ∑ j ∈ range (2 * (K + 5)), relief n d k i j * X i j =
      -(k * tau (blk n)) * (X 0 0 - 2 * X 0 2) - 2 * ((n + 1) * |tau (blk n)| * |kap n d| * (n / (n + 1 + 2 * d))) * X 0 0 := by
    simp only [relief, ite_mul, zero_mul, sum_ite_irrel, sum_const_zero, add_mul (ite _ _ _), sum_add_distrib, sum_ite_eq', mem_range]
    --> ⊢ (if 0 < 2 * (K + 5) then (if 0 < 2 * (K + 5) then -(k * tau (blk n) + 2 * ((↑n + 1) * |tau (blk n)| * |Numerics.kap n d| * (↑n / (↑n + 1 + 2 * ↑d)))) * X 0 0 else 0) + if 2 < 2 * (K + 5) then 2 * (k * tau (blk n)) * X 0 2 else 0 else 0) = …
    rw [if_pos (by omega), if_pos (by omega), if_pos (by omega), show Numerics.kap n d = kap n d from rfl]; /-> ⊢ -(k * tau (blk n) + …) * X 0 0 + 2 * (k * tau (blk n)) * X 0 2 = -(k * tau (blk n)) * (X 0 0 - 2 * X 0 2) - 2 * ((↑n + 1) * |tau (blk n)| * |kap n d| * (↑n / (↑n + 1 + 2 * ↑d))) * X 0 0 -/ ring
  have lin (k i j) : relief n d k i j = relief n d 0 i j + k * (relief n d 1 i j - relief n d 0 i j) := by unfold relief; split_ifs <;> ring
  have t0 := drop_tail (n := n) (range (2 * (K + 5))) (fun i j => ZC n K i j + relief n d 0 i j)
      (fun i j => s * uC n K i j + (relief n d s i j - relief n d 0 i j)) ((range (2 * d)).filter (¬· % 2 = 1)) (fun l hl x => by
    --> l : ℕ;  hl : l ∉ {x ∈ range (2 * d) | ¬x % 2 = 1};  x : ℕ → ℝ
    have h : |kap' n l * s| ≤ (n + 1) * |kap n d| := by
      rw [abs_mul, mul_comm]; refine mul_le_mul hs ?_ (abs_nonneg _) (by positivity)
      --> ⊢ |kap' n l| ≤ |kap n d|
      unfold kap'; split_ifs
      --> h✝ : l % 2 = 0  ⊢ |kap n (l / 2)| ≤ |kap n d|
      · exact kap_le (by simp at hl; /-> hl : l < 2 * d → l % 2 = 1  ⊢ d ≤ l / 2 -/ omega)
      --> h✝ : ¬l % 2 = 0  ⊢ |0| ≤ |kap n d|
      · simp
    obtain ⟨z, u, e⟩ : ∃ z u : ℝ, ∀ k : ℝ, ∑ i ∈ range (2 * (K + 5)), ∑ j ∈ range (2 * (K + 5)), x i * (ZC n K i j + k * uC n K i j + relief n d k i j) * x j = z + k * u :=
      ⟨∑ i ∈ range (2 * (K + 5)), ∑ j ∈ range (2 * (K + 5)), x i * (ZC n K i j + relief n d 0 i j) * x j,
        ∑ i ∈ range (2 * (K + 5)), ∑ j ∈ range (2 * (K + 5)), x i * (uC n K i j + relief n d 1 i j - relief n d 0 i j) * x j, fun k => by
        --> k : ℝ
        --> ⊢ ∑ i ∈ range (2 * (K + 5)), ∑ j ∈ range (2 * (K + 5)), x i * (ZC n K i j + k * uC n K i j + relief n d k i j) * x j = ∑ i ∈ range (2 * (K + 5)), ∑ j ∈ range (2 * (K + 5)), x i * (ZC n K i j + relief n d 0 i j) * x j + k * ∑ i ∈ range (2 * (K + 5)), ∑ j ∈ range (2 * (K + 5)), x i * (uC n K i j + relief n d 1 i j - relief n d 0 i j) * x j
        simp only [mul_sum, ← sum_add_distrib]; /-> ⊢ … = ∑ x_1 ∈ range (2 * (K + 5)), ∑ x_2 ∈ range (2 * (K + 5)), (x x_1 * (ZC n K x_1 x_2 + relief n d 0 x_1 x_2) * x x_2 + k * (x x_1 * (uC n K x_1 x_2 + relief n d 1 x_1 x_2 - relief n d 0 x_1 x_2) * x x_2)) -/ exact sum_congr rfl fun _ _ => sum_congr rfl fun _ _ => by rw [lin k]; /-> x✝² : x✝³ ∈ range (2 * (K + 5));  x✝ : x✝¹ ∈ range (2 * (K + 5))  ⊢ x x✝³ * (ZC n K x✝³ x✝¹ + k * uC n K x✝³ x✝¹ + (relief n d 0 x✝³ x✝¹ + k * (relief n d 1 x✝³ x✝¹ - relief n d 0 x✝³ x✝¹))) * x x✝¹ = x x✝³ * (ZC n K x✝³ x✝¹ + relief n d 0 x✝³ x✝¹) * x x✝¹ + k * (x x✝³ * (uC n K x✝³ x✝¹ + relief n d 1 x✝³ x✝¹ - relief n d 0 x✝³ x✝¹) * x x✝¹) -/ ring⟩
    have a := p1 x; have b := p2 x
    --> hb : 0 ≤ b✝;  ih : Hyp γ Un b✝ (cc (blk n))
    simp only [e] at a b
    --> a : 0 ≤ z + (↑n + 1) * |kap n d| * u;  b : 0 ≤ z + -((↑n + 1) * |kap n d|) * u
    have between {k m : ℝ} (h : |k| ≤ m) (a : 0 ≤ z + m * u) (b : 0 ≤ z + -m * u) : 0 ≤ z + k * u := by
      rw [abs_le] at h; /-> h : -m ≤ k ∧ k ≤ m -/ rcases le_total 0 u with hu | hu <;> nlinarith only [h.1, h.2, a, b, hu]
    refine (between h a b).trans_eq ?_
    --> ⊢ z + kap' n l * s * u = …
    rw [← e]; exact sum_congr rfl fun _ _ => sum_congr rfl fun _ _ => by rw [lin (_ * s), lin s]; ring) (cf 0)
  replace t0 : ∑ l ∈ (range (2 * d)).filter (¬· % 2 = 1), ∑ i ∈ range (2 * (K + 5)), ∑ j ∈ range (2 * (K + 5)),
      Bj n 0 (fI α 0 i) (Jg n l) * (ZC n K i j + kap' n l * (s * uC n K i j)) * Bj n 0 (fI α 0 j) (Jg n l) ≤
      ∑ i ∈ range (2 * (K + 5)), ∑ j ∈ range (2 * (K + 5)), (ZC n K i j * Bj n 0 (fI α 0 i) (fI α 0 j) + s * uC n K i j * Bj n 1 (fI α 0 i) (fI α 0 j))
      + edge n d s * (Bj n 0 (fI α 0 0) (Jg n (2 * d - 2)) * Bj n 0 (fI α 0 0) (Jg n (2 * d))) := by
    have e1 (x y z u k : ℝ) (i j) : x * (z + relief n d 0 i j + k * (u + (relief n d s i j - relief n d 0 i j))) * y =
      x * (z + k * u) * y + relief n d (k * s) i j * (x * y) := by rw [lin (k * s), lin s]; /-> ⊢ x * (z + relief n d 0 i j + k * (u + (relief n d 0 i j + s * (relief n d 1 i j - relief n d 0 i j) - relief n d 0 i j))) * y = x * (z + k * u) * y + (relief n d 0 i j + k * s * (relief n d 1 i j - relief n d 0 i j)) * (x * y) -/ ring
    have e2 (x y z u a b : ℝ) : (z + a) * x + (u + (b - a)) * y = z * x + u * y + (a * (x - y) + b * y) := by ring
    have ev : (range (2 * d)).filter (¬· % 2 = 1) = (range d).image (2 * ·) := by
      ext l; simp only [mem_filter, mem_range, mem_image]; /-> l : ℕ  ⊢ l < 2 * d ∧ ¬l % 2 = 1 ↔ ∃ a < d, 2 * a = l -/ exact ⟨fun _ => ⟨l / 2, by omega⟩, fun ⟨_, _⟩ => by omega⟩
    have eb := edge_bound (n := n) (cf 0 0) (xf := fI α 0 2) (fun t => by simp [fI]) (s * tau (blk n)) hd
      (m := (n + 1) * |tau (blk n)|) (by rw [abs_mul]; /-> ⊢ |s| * |tau (blk n)| ≤ (↑n + 1) * |tau (blk n)| -/ gcongr)
    simp only [e1, e2, sum_add_distrib, rel] at t0 ⊢
    --> ⊢ … ≤ ∑ x ∈ range (2 * (K + 5)), ∑ x_1 ∈ range (2 * (K + 5)), ZC n K x x_1 * Bj n 0 (fI α 0 x) (fI α 0 x_1) + ∑ x ∈ range (2 * (K + 5)), ∑ x_1 ∈ range (2 * (K + 5)), s * uC n K x x_1 * Bj n 1 (fI α 0 x) (fI α 0 x_1) + …
    have e3 (δ : ℝ) (c x : ℕ → ℝ) : ∑ l ∈ (range (2 * d)).filter (¬· % 2 = 1), (-(kap' n l * s * tau (blk n)) * (c l * c l - 2 * (c l * x l)) - δ * (c l * c l)) =
        -(s * tau (blk n)) * ∑ l ∈ range d, kap n l * (c (2 * l) * (c (2 * l) - 2 * x (2 * l))) - δ * ∑ l ∈ range d, c (2 * l) ^ 2 := by
      rw [ev, sum_image fun _ _ _ _ h => by simpa using h, mul_sum, mul_sum, ← sum_sub_distrib]
      --> ⊢ ∑ x_1 ∈ range d, (-(kap' n (2 * x_1) * s * tau (blk n)) * (c (2 * x_1) * c (2 * x_1) - 2 * (c (2 * x_1) * x (2 * x_1))) - δ * (c (2 * x_1) * c (2 * x_1))) = ∑ x_1 ∈ range d, (-(s * tau (blk n)) * (kap n x_1 * (c (2 * x_1) * (c (2 * x_1) - 2 * x (2 * x_1)))) - δ * c (2 * x_1) ^ 2)
      exact sum_congr rfl fun l _ => by rw [show kap' n (2 * l) = kap n l by simp [kap']]; /-> l : ℕ;  x✝ : l ∈ range d  ⊢ -(kap n l * s * tau (blk n)) * (c (2 * l) * c (2 * l) - 2 * (c (2 * l) * x (2 * l))) - δ * (c (2 * l) * c (2 * l)) = -(s * tau (blk n)) * (kap n l * (c (2 * l) * (c (2 * l) - 2 * x (2 * l)))) - δ * c (2 * l) ^ 2 -/ ring
    rw [e3] at t0; unfold edge; /-> ⊢ … ≤ … + s * tau (blk n) * (2 * kap n d * (√(beta n (2 * d)) * √(beta n (2 * d - 1)))) * … -/ linarith only [t0, eb]
  have t1 := drop_tail (n := n) (range (2 * (K + 5))) (null (blk n) 1) (fun _ _ => 0) ((range (2 * d)).filter (· % 2 = 1)) (fun l _ x => by simpa using p0 x) (cf 1)
  --> t1 : ∑ l ∈ range (2 * d) with l % 2 = 1, ∑ i ∈ range (2 * (K + 5)), ∑ j ∈ range (2 * (K + 5)), Bj n 0 (fI α 1 i) (Jg n l) * (null (blk n) 1 i j + kap' n l * 0) * Bj n 0 (fI α 1 j) (Jg n l) ≤ ∑ i ∈ range (2 * (K + 5)), ∑ j ∈ range (2 * (K + 5)), (null (blk n) 1 i j * Bj n 0 (fI α 1 i) (fI α 1 j) + 0 * Bj n 1 (fI α 1 i) (fI α 1 j))
  have pos : edge n d s * (Bj n 0 (fI α 0 0) (Jg n (2 * d - 2)) * Bj n 0 (fI α 0 0) (Jg n (2 * d))) ≤
      ∑ l ∈ range (2 * d), ∑ i ∈ range (2 * (K + 5)), ∑ j ∈ range (2 * (K + 5)),
      Bj n 0 (fI α (l % 2) i) (Jg n l) * MC n K y s t l i j * Bj n 0 (fI α (l % 2) j) (Jg n l) := by
    choose w hw using fun c => hE _ (hα c)
    --> w : ℕ → ℕ → ℝ
    --> hw : ∀ (c l : ℕ), l ≤ 2 * d → ∀ i < K + 5, Bj n 0 (fun t => t ^ (2 * i + l % 2) * α c t) (Jg n l) = ∑ p ∈ range P, E l i p * w c p
    have e (l) (hl : l ≤ 2 * d) (h2 : l % 2 = 0) : Bj n 0 (fI α 0 0) (Jg n l) = ∑ p ∈ range (2 * P), (if p % 2 = 1 then 0 else E l 0 (p / 2)) * w (p % 2) (p / 2) := by
      have := hw 0 l hl 0 (by omega); rw [h2] at this
      --> this : Bj n 0 (fun t => t ^ (2 * 0 + 0) * α 0 t) (Jg n l) = ∑ p ∈ range P, E l 0 p * w 0 p
      refine this.trans ?_; /-> ⊢ ∑ p ∈ range P, E l 0 p * w 0 p = … -/ simp [sum_pairs, sum_range_succ]
    have hp := hp fun p => w (p % 2) (p / 2)
    --> hp : 0 ≤ ∑ i ∈ range (2 * P), ∑ j ∈ range (2 * P), w (i % 2) (i / 2) * whole s t i j * w (j % 2) (j / 2)
    simp only [hwhole, mul_sub, sub_mul, sum_sub_distrib, sub_nonneg] at hp
    --> hp : ∑ x ∈ range (2 * P), ∑ x_1 ∈ range (2 * P), w (x % 2) (x / 2) * (edge n d s * ((if x % 2 = 1 then 0 else E (2 * d - 2) 0 (x / 2)) * if x_1 % 2 = 1 then 0 else E (2 * d) 0 (x_1 / 2))) * w (x_1 % 2) (x_1 / 2) ≤ ∑ x ∈ range (2 * P), ∑ x_1 ∈ range (2 * P), w (x % 2) (x / 2) * big s t x x_1 * w (x_1 % 2) (x_1 / 2)
    refine (le_of_eq_of_le ?_ hp).trans_eq ?_
    --> ⊢ … = ∑ x ∈ range (2 * P), ∑ x_1 ∈ range (2 * P), w (x % 2) (x / 2) * (edge n d s * ((if x % 2 = 1 then 0 else E (2 * d - 2) 0 (x / 2)) * if x_1 % 2 = 1 then 0 else E (2 * d) 0 (x_1 / 2))) * w (x_1 % 2) (x_1 / 2)
    · rw [e _ (by omega) (by omega), e _ le_rfl (by omega), sum_mul_sum]; simp only [mul_sum]
      --> ⊢ ∑ x ∈ range (2 * P), ∑ i ∈ range (2 * P), edge n d s * (… * w (x % 2) (x / 2) * ((if i % 2 = 1 then 0 else E (2 * d) 0 (i / 2)) * w (i % 2) (i / 2))) = ∑ x ∈ range (2 * P), ∑ x_1 ∈ range (2 * P), w (x % 2) (x / 2) * (edge n d s * ((if x % 2 = 1 then 0 else E (2 * d - 2) 0 (x / 2)) * …)) * w (x_1 % 2) (x_1 / 2)
      exact sum_congr rfl fun _ _ => sum_congr rfl fun _ _ => by ring
    --> ⊢ ∑ x ∈ range (2 * P), ∑ x_1 ∈ range (2 * P), w (x % 2) (x / 2) * big s t x x_1 * w (x_1 % 2) (x_1 / 2) = …
    simp only [hbig, mul_sum (range (2 * d)), sum_mul (range (2 * d))]; rw [sum_comm_cycle]
    --> ⊢ ∑ z ∈ range (2 * d), ∑ x ∈ range (2 * P), ∑ y_1 ∈ range (2 * P), (w (x % 2) (x / 2) * ∑ i ∈ range (K + 5), E z i (x / 2) * ∑ j ∈ range (K + 5), MC n K y s t z (2 * i + x % 2) (2 * j + y_1 % 2) * E z j (y_1 / 2)) * w (y_1 % 2) (y_1 / 2) = …
    refine sum_congr rfl fun l hl => ?_
    --> l : ℕ;  hl : l ∈ range (2 * d)
    --> ⊢ ∑ x ∈ range (2 * P), ∑ y_1 ∈ range (2 * P), (w (x % 2) (x / 2) * ∑ i ∈ range (K + 5), E l i (x / 2) * ∑ j ∈ range (K + 5), MC n K y s t l (2 * i + x % 2) (2 * j + y_1 % 2) * E l j (y_1 / 2)) * w (y_1 % 2) (y_1 / 2) = …
    simp only [sum_pairs]; refine sum_congr rfl fun c hc => ?_
    --> c : ℕ;  hc : c ∈ range 2  ⊢ (long)
    rw [sum_comm, sum_comm (t := range 2)]; refine sum_congr rfl fun e he => ?_
    --> e : ℕ;  he : e ∈ range 2  ⊢ (long)
    rw [mem_range] at hl hc he
    --> hl : l < 2 * d;  hc : c < 2;  he : e < 2  ⊢ (long)
    have a (i) : (2 * i + c) / 2 = i ∧ (2 * i + c) % 2 = c ∧ (2 * i + e) / 2 = i ∧ (2 * i + e) % 2 = e := by omega
    simp only [a, mul_sum, sum_mul]
    --> ⊢ ∑ x ∈ range P, ∑ x_1 ∈ range P, ∑ x_2 ∈ range (K + 5), ∑ i ∈ range (K + 5), w c x * (E l x_2 x * (MC n K y s t l (2 * x_2 + c) (2 * i + e) * E l i x_1)) * w e x_1 = ∑ x ∈ range (K + 5), ∑ i ∈ range (K + 5), Bj n 0 (fI α (l % 2) (2 * x + c)) (Jg n l) * MC n K y s t l (2 * x + c) (2 * i + e) * Bj n 0 (fI α (l % 2) (2 * i + e)) (Jg n l)
    rw [sum_comm_cycle]; refine sum_congr rfl fun i hi => ?_
    --> i : ℕ;  hi : i ∈ range (K + 5)
    --> ⊢ ∑ x ∈ range P, ∑ y_1 ∈ range P, ∑ i_1 ∈ range (K + 5), w c x * (E l i x * (MC n K y s t l (2 * i + c) (2 * i_1 + e) * E l i_1 y_1)) * w e y_1 = ∑ i_1 ∈ range (K + 5), Bj n 0 (fI α (l % 2) (2 * i + c)) (Jg n l) * MC n K y s t l (2 * i + c) (2 * i_1 + e) * Bj n 0 (fI α (l % 2) (2 * i_1 + e)) (Jg n l)
    rw [sum_comm_cycle]; refine sum_congr rfl fun j hj => ?_
    --> j : ℕ;  hj : j ∈ range (K + 5)
    --> ⊢ ∑ x ∈ range P, ∑ y_1 ∈ range P, w c x * (E l i x * (MC n K y s t l (2 * i + c) (2 * j + e) * E l j y_1)) * w e y_1 = … * MC n K y s t l (2 * i + c) (2 * j + e) * Bj n 0 (fI α (l % 2) (2 * j + e)) (Jg n l)
    rw [fI_pair _ _ _ hc, fI_pair _ _ _ he, hw c l hl.le i (mem_range.1 hi), hw e l hl.le j (mem_range.1 hj), sum_mul, sum_mul_sum]
    --> ⊢ … = ∑ i_1 ∈ range P, ∑ j_1 ∈ range P, E l i i_1 * w c i_1 * … * (E l j j_1 * w e j_1)
    exact sum_congr rfl fun _ _ => sum_congr rfl fun _ _ => by ring
  rw [← sum_filter_add_sum_filter_not _ (· % 2 = 1)] at pos
  --> pos : … ≤ ∑ x ∈ range (2 * d) with x % 2 = 1, ∑ i ∈ range (2 * (K + 5)), ∑ j ∈ range (2 * (K + 5)), Bj n 0 (fI α (x % 2) i) (Jg n x) * MC n K y s t x i j * Bj n 0 (fI α (x % 2) j) (Jg n x) + ∑ x ∈ range (2 * d) with ¬x % 2 = 1, ∑ i ∈ range (2 * (K + 5)), ∑ j ∈ range (2 * (K + 5)), Bj n 0 (fI α (x % 2) i) (Jg n x) * MC n K y s t x i j * Bj n 0 (fI α (x % 2) j) (Jg n x)
  have fin {e p a a' b b' r x : ℝ} (h0 : e ≤ p) (h1 : a ≤ a') (h2 : b ≤ b' + e) (h3 : p = a + b + r) (h4 : a' + b' ≤ x) : 0 ≤ x + r := by
    linarith only [h0, h1, h2, h3, h4]
  refine fin pos t1 t0 ?_ ?_
  · rw [add_assoc]; congr 1
    --> ⊢ ∑ x ∈ range (2 * d) with x % 2 = 1, ∑ i ∈ range (2 * (K + 5)), ∑ j ∈ range (2 * (K + 5)), Bj n 0 (fI α (x % 2) i) (Jg n x) * MC n K y s t x i j * Bj n 0 (fI α (x % 2) j) (Jg n x) = ∑ l ∈ range (2 * d) with l % 2 = 1, ∑ i ∈ range (2 * (K + 5)), ∑ j ∈ range (2 * (K + 5)), Bj n 0 (fI α 1 i) (Jg n l) * (null (blk n) 1 i j + kap' n l * 0) * Bj n 0 (fI α 1 j) (Jg n l)
    · exact sum_congr rfl fun l hl => by simp [MC, (mem_filter.1 hl).2]
    --> ⊢ ∑ x ∈ range (2 * d) with ¬x % 2 = 1, ∑ i ∈ range (2 * (K + 5)), ∑ j ∈ range (2 * (K + 5)), Bj n 0 (fI α (x % 2) i) (Jg n x) * MC n K y s t x i j * Bj n 0 (fI α (x % 2) j) (Jg n x) = ∑ l ∈ range (2 * d) with ¬l % 2 = 1, ∑ i ∈ range (2 * (K + 5)), ∑ j ∈ range (2 * (K + 5)), Bj n 0 (fI α 0 i) (Jg n l) * (ZC n K i j + kap' n l * (s * uC n K i j)) * Bj n 0 (fI α 0 j) (Jg n l) + …
    · have h0 : 0 ∈ (range (2 * d)).filter (¬· % 2 = 1) := by simpa using hd
      simp only [← sum_erase_add _ _ h0, add_assoc]; congr 1
      --> ⊢ ∑ x ∈ {x ∈ range (2 * d) | ¬x % 2 = 1}.erase 0, … = ∑ l ∈ {x ∈ range (2 * d) | ¬x % 2 = 1}.erase 0, …
      · refine sum_congr rfl fun l hl => ?_
        --> l : ℕ;  hl : l ∈ {x ∈ range (2 * d) | ¬x % 2 = 1}.erase 0
        --> ⊢ ∑ i ∈ range (2 * (K + 5)), ∑ j ∈ range (2 * (K + 5)), Bj n 0 (fI α (l % 2) i) (Jg n l) * MC n K y s t l i j * Bj n 0 (fI α (l % 2) j) (Jg n l) = …
        have : l % 2 = 0 ∧ l ≠ 0 := by simp at hl; /-> hl : ¬l = 0 ∧ l < 2 * d ∧ l % 2 = 0 -/ omega
        simp [MC, kap', this]
      --> ⊢ ∑ i ∈ range (2 * (K + 5)), ∑ j ∈ range (2 * (K + 5)), Bj n 0 (fI α (0 % 2) i) (Jg n 0) * MC n K y s t 0 i j * Bj n 0 (fI α (0 % 2) j) (Jg n 0) = ∑ i ∈ range (2 * (K + 5)), ∑ j ∈ range (2 * (K + 5)), Bj n 0 (fI α 0 i) (Jg n 0) * (ZC n K i j + kap' n 0 * (s * uC n K i j)) * Bj n 0 (fI α 0 j) (Jg n 0) + …
      · simp only [mul_sum, ← sum_add_distrib]
        --> ⊢ … = ∑ x ∈ range (2 * (K + 5)), ∑ x_1 ∈ range (2 * (K + 5)), (Bj n 0 (fI α 0 x) (Jg n 0) * (ZC n K x x_1 + kap' n 0 * (s * uC n K x x_1)) * Bj n 0 (fI α 0 x_1) (Jg n 0) + t * (Bj n 0 (fI α 0 x) (Jg n 0) * RC n K y x x_1 * Bj n 0 (fI α 0 x_1) (Jg n 0)))
        exact sum_congr rfl fun _ _ => sum_congr rfl fun _ _ => by simp [MC, kap']; /-> x✝² : x✝³ ∈ range (2 * (K + 5));  x✝ : x✝¹ ∈ range (2 * (K + 5))  ⊢ Bj n 0 (fI α 0 x✝³) (Jg n 0) * (ZC n K x✝³ x✝¹ + kap n 0 * (s * uC n K x✝³ x✝¹) + t * RC n K y x✝³ x✝¹) * Bj n 0 (fI α 0 x✝¹) (Jg n 0) = Bj n 0 (fI α 0 x✝³) (Jg n 0) * (ZC n K x✝³ x✝¹ + kap n 0 * (s * uC n K x✝³ x✝¹)) * Bj n 0 (fI α 0 x✝¹) (Jg n 0) + t * (Bj n 0 (fI α 0 x✝³) (Jg n 0) * RC n K y x✝³ x✝¹ * Bj n 0 (fI α 0 x✝¹) (Jg n 0)) -/ ring
  --> ⊢ ∑ i ∈ range (2 * (K + 5)), ∑ j ∈ range (2 * (K + 5)), (null (blk n) 1 i j * Bj n 0 (fI α 1 i) (fI α 1 j) + 0 * Bj n 1 (fI α 1 i) (fI α 1 j)) + ∑ i ∈ range (2 * (K + 5)), ∑ j ∈ range (2 * (K + 5)), (ZC n K i j * Bj n 0 (fI α 0 i) (fI α 0 j) + s * uC n K i j * Bj n 1 (fI α 0 i) (fI α 0 j)) ≤ A + s * O
  · refine le_of_eq_of_le ?_ (add_le_add (ZC_ok hbl py hα) le_rfl)
    --> ⊢ … = ∑ i ∈ range (2 * (K + 5)), ∑ j ∈ range (2 * (K + 5)), (ZC n K i j * Bj n 0 (fI α 0 i) (fI α 0 j) + null (blk n) 1 i j * Bj n 0 (fI α 1 i) (fI α 1 j)) + s * O
    simp only [O, uC_ok K hα, mul_sum, ← sum_add_distrib]
    exact sum_congr rfl fun _ _ => sum_congr rfl fun _ _ => by ring

lemma expand_band [NeZero n] {d L} {X : ℕ → ℕ → ℕ → ℝ} (hX : ∀ k l r, X k l r = if k = 0 then (if r = 0 then 1 else 0) else if 2 * (d + L) ≤ l + k then 0 else
      √(beta n (l + 1)) * X (k - 1) (l + 1) r + if r = 0 then 0 else √(beta n l) * X (k - 1) (l - 1) (r - 1)) :
    Expand n d L (d + L) fun l i p => if p ≤ l / 2 + i + l % 2 ∧ l / 2 ≤ p + i then X (2 * i + l % 2) l (l / 2 + i + l % 2 - p) else 0 := fun α hα => by
  --> ⊢ ∃ w, ∀ l ≤ 2 * d, ∀ i < L, Bj n 0 (fun t => t ^ (2 * i + l % 2) * α t) (Jg n l) = ∑ p ∈ range (d + L), (fun l i p => if p ≤ l / 2 + i + l % 2 ∧ l / 2 ≤ p + i then X (2 * i + l % 2) l (l / 2 + i + l % 2 - p) else 0) l i p * w p
  have z (k) : ∀ l r, k < r → X k l r = 0 := by
    induction k with
    --> ⊢ ∀ (l r : ℕ), 0 < r → X 0 l r = 0
    | zero => intro l r h; rw [hX]; /-> l r : ℕ;  h : 0 < r  ⊢ (if 0 = 0 then if r = 0 then 1 else 0 else if 2 * (d + L) ≤ l + 0 then 0 else √(beta n (l + 1)) * X (0 - 1) (l + 1) r + if r = 0 then 0 else √(beta n l) * X (0 - 1) (l - 1) (r - 1)) = 0 -/ simp [h.ne']
    --> ih : ∀ (l r : ℕ), k < r → X k l r = 0  ⊢ ∀ (l r : ℕ), k + 1 < r → X (k + 1) l r = 0
    | succ k ih => intro l r h; rw [hX]; /-> l r : ℕ;  h : k + 1 < r  ⊢ (if k + 1 = 0 then if r = 0 then 1 else 0 else if 2 * (d + L) ≤ l + (k + 1) then 0 else √(beta n (l + 1)) * X (k + 1 - 1) (l + 1) r + if r = 0 then 0 else √(beta n l) * X (k + 1 - 1) (l - 1) (r - 1)) = 0 -/ simp [ih _ r (by omega), ih _ (r - 1) (by omega)]
  have key (k) : ∀ l m, l + k = 2 * m → m < d + L → Bj n 0 (fun t => t ^ k * α t) (Jg n l) =
      ∑ p ∈ range (d + L), (if p ≤ m then X k l (m - p) else 0) * Bj n 0 α (Jg n (2 * p)) := by
    induction k with
    | zero =>
      --> ⊢ ∀ (l m : ℕ), l + 0 = 2 * m → m < d + L → Bj n 0 (fun t => t ^ 0 * α t) (Jg n l) = ∑ p ∈ range (d + L), (if p ≤ m then X 0 l (m - p) else 0) * Bj n 0 α (Jg n (2 * p))
      intro l m h hm
      --> l m : ℕ;  h : l + 0 = 2 * m;  hm : m < d + L
      rw [sum_eq_single_of_mem m (mem_range.2 hm) fun p _ hp => by split_ifs; rw [z 0 _ _ (by omega), zero_mul]; simp, hX]; /-> ⊢ … = (if m ≤ m then if 0 = 0 then if m - m = 0 then 1 else 0 else if 2 * (d + L) ≤ l + 0 then 0 else √(beta n (l + 1)) * X (0 - 1) (l + 1) (m - m) + if m - m = 0 then 0 else √(beta n l) * X (0 - 1) (l - 1) (m - m - 1) else 0) * Bj n 0 α (Jg n (2 * m)) -/ simp [← h]
    | succ k ih =>
      --> ih : ∀ (l m : ℕ), l + k = 2 * m → m < d + L → Bj n 0 (fun t => t ^ k * α t) (Jg n l) = ∑ p ∈ range (d + L), (if p ≤ m then X k l (m - p) else 0) * Bj n 0 α (Jg n (2 * p))
      --> ⊢ ∀ (l m : ℕ), l + (k + 1) = 2 * m → m < d + L → Bj n 0 (fun t => t ^ (k + 1) * α t) (Jg n l) = ∑ p ∈ range (d + L), (if p ≤ m then X (k + 1) l (m - p) else 0) * Bj n 0 α (Jg n (2 * p))
      intro l m h hm
      --> l m : ℕ;  h : l + (k + 1) = 2 * m;  hm : m < d + L
      trans √(beta n (l + 1)) * Bj n 0 (fun t => t ^ k * α t) (Jg n (l + 1)) + √(beta n l) * Bj n 0 (fun t => t ^ k * α t) (Jg n (l - 1))
      --> ⊢ … = √(beta n (l + 1)) * Bj n 0 (fun t => t ^ k * α t) (Jg n (l + 1)) + √(beta n l) * Bj n 0 (fun t => t ^ k * α t) (Jg n (l - 1))
      · unfold Bj; av_join; congr 1; ext v; /-> v : V (n + 2)  ⊢ v 0 ^ (k + 1) * α (v 0) * Jg n l (v 0) = √(beta n (l + 1)) * (v 0 ^ k * α (v 0) * Jg n (l + 1) (v 0)) + √(beta n l) * (v 0 ^ k * α (v 0) * Jg n (l - 1) (v 0)) -/ linear_combination v 0 ^ k * α (v 0) * Jg_rec (n := n) l (v 0)
      --> ⊢ √(beta n (l + 1)) * Bj n 0 (fun t => t ^ k * α t) (Jg n (l + 1)) + √(beta n l) * Bj n 0 (fun t => t ^ k * α t) (Jg n (l - 1)) = …
      simp only [hX (k + 1), if_neg k.succ_ne_zero, if_neg (show ¬2 * (d + L) ≤ l + (k + 1) by omega), Nat.add_sub_cancel]
      --> ⊢ … = ∑ x ∈ range (d + L), (if x ≤ m then √(beta n (l + 1)) * X k (l + 1) (m - x) + if m - x = 0 then 0 else √(beta n l) * X k (l - 1) (m - x - 1) else 0) * Bj n 0 α (Jg n (2 * x))
      rw [ih (l + 1) m (by omega) hm]
      --> ⊢ √(beta n (l + 1)) * ∑ p ∈ range (d + L), (if p ≤ m then X k (l + 1) (m - p) else 0) * Bj n 0 α (Jg n (2 * p)) + … = …
      by_cases h0 : l = 0
      --> h0 : l = 0
      · simp [h0, show beta n 0 = 0 from if_pos rfl, mul_sum, mul_assoc]
      --> h0 : ¬l = 0
      rw [ih (l - 1) (m - 1) (by omega) (by omega), mul_sum, mul_sum, ← sum_add_distrib]
      --> ⊢ ∑ x ∈ range (d + L), (√(beta n (l + 1)) * ((if x ≤ m then X k (l + 1) (m - x) else 0) * Bj n 0 α (Jg n (2 * x))) + √(beta n l) * ((if x ≤ m - 1 then X k (l - 1) (m - 1 - x) else 0) * Bj n 0 α (Jg n (2 * x)))) = …
      refine sum_congr rfl fun p _ => ?_
      --> p : ℕ;  x✝ : p ∈ range (d + L)
      --> ⊢ √(beta n (l + 1)) * ((if p ≤ m then X k (l + 1) (m - p) else 0) * Bj n 0 α (Jg n (2 * p))) + √(beta n l) * ((if p ≤ m - 1 then X k (l - 1) (m - 1 - p) else 0) * Bj n 0 α (Jg n (2 * p))) = (if p ≤ m then √(beta n (l + 1)) * X k (l + 1) (m - p) + if m - p = 0 then 0 else √(beta n l) * X k (l - 1) (m - p - 1) else 0) * Bj n 0 α (Jg n (2 * p))
      rw [Nat.sub_right_comm]; /-> ⊢ … + √(beta n l) * ((if p ≤ m - 1 then X k (l - 1) (m - p - 1) else 0) * Bj n 0 α (Jg n (2 * p))) = … -/ split_ifs <;> first | omega | ring1
  refine ⟨fun p => Bj n 0 α (Jg n (2 * p)), fun l hl i hi => (key _ l (l / 2 + i + l % 2) (by omega) (by omega)).trans (sum_congr rfl fun p _ => ?_)⟩
  --> l : ℕ;  hl : l ≤ 2 * d;  i : ℕ;  hi : i < L;  p : ℕ;  x✝ : p ∈ range (d + L)
  --> ⊢ (if p ≤ l / 2 + i + l % 2 then … else 0) * Bj n 0 α (Jg n (2 * p)) = (fun l i p => if p ≤ l / 2 + i + l % 2 ∧ l / 2 ≤ p + i then X (2 * i + l % 2) l (l / 2 + i + l % 2 - p) else 0) l i p * (fun p => Bj n 0 α (Jg n (2 * p))) p
  beta_reduce; congr 1; /-> ⊢ (if p ≤ l / 2 + i + l % 2 then X (2 * i + l % 2) l (l / 2 + i + l % 2 - p) else 0) = if p ≤ l / 2 + i + l % 2 ∧ l / 2 ≤ p + i then X (2 * i + l % 2) l (l / 2 + i + l % 2 - p) else 0 -/ split_ifs <;> first | rfl | omega | exact z _ _ _ (by omega)

lemma expand_moments [NeZero n] {d L} {J : ℕ → ℕ → ℝ} (hJ : ∀ l j, J l j = if l = 0 then (if j = 0 then 1 else 0) else
      ((if l % 2 = 1 then J (l - 1) j else if j = 0 then 0 else J (l - 1) (j - 1)) - √(beta n (l - 1)) * J (l - 2) j) / √(beta n l)) :
    Expand n d L (d + L) fun l i p => if p ≤ l / 2 + i + l % 2 ∧ i + l % 2 ≤ p then J l (p - (i + l % 2)) else 0 := fun α hα => by
  --> ⊢ ∃ w, ∀ l ≤ 2 * d, ∀ i < L, Bj n 0 (fun t => t ^ (2 * i + l % 2) * α t) (Jg n l) = ∑ p ∈ range (d + L), (fun l i p => if p ≤ l / 2 + i + l % 2 ∧ i + l % 2 ≤ p then J l (p - (i + l % 2)) else 0) l i p * w p
  have key (t l) : ∀ M, l / 2 < M → Jg n l t = ∑ j ∈ range M, J l j * t ^ (2 * j + l % 2) := by
    induction l using Nat.strong_induction_on with | _ l ih =>
    --> ih : ∀ m < l, ∀ (M : ℕ), m / 2 < M → Jg n m t = ∑ j ∈ range M, J m j * t ^ (2 * j + m % 2)
    intro M hM
    --> M : ℕ;  hM : l / 2 < M
    rcases l with _ | l
    --> ih : ∀ m < 0, ∀ (M : ℕ), m / 2 < M → Jg n m t = ∑ j ∈ range M, J m j * t ^ (2 * j + m % 2)
    --> hM : 0 / 2 < M  ⊢ Jg n 0 t = ∑ j ∈ range M, J 0 j * t ^ (2 * j + 0 % 2)
    · simp [hJ 0, show 0 < M by omega]
    --> ih : ∀ m < l + 1, ∀ (M : ℕ), m / 2 < M → Jg n m t = ∑ j ∈ range M, J m j * t ^ (2 * j + m % 2)
    --> hM : (l + 1) / 2 < M  ⊢ Jg n (l + 1) t = ∑ j ∈ range M, J (l + 1) j * t ^ (2 * j + (l + 1) % 2)
    have a : t * Jg n l t = ∑ j ∈ range M, (if (l + 1) % 2 = 1 then J l j else if j = 0 then 0 else J l (j - 1)) * t ^ (2 * j + (l + 1) % 2) := by
      rcases l.mod_two_eq_zero_or_one with h | h
      --> h : l % 2 = 0
      · rw [ih l (by omega) M (by omega), mul_sum, h, show (l + 1) % 2 = 1 by omega]; /-> ⊢ ∑ i ∈ range M, t * (J l i * t ^ (2 * i + 0)) = ∑ j ∈ range M, (if 1 = 1 then J l j else if j = 0 then 0 else J l (j - 1)) * t ^ (2 * j + 1) -/ exact sum_congr rfl fun _ _ => by simp; /-> x✝ : x✝¹ ∈ range M  ⊢ t * (J l x✝¹ * t ^ (2 * x✝¹)) = J l x✝¹ * t ^ (2 * x✝¹ + 1) -/ ring
      --> h : l % 2 = 1
      · obtain ⟨M, rfl⟩ : ∃ k, M = k + 1 := ⟨M - 1, by omega⟩
        --> ⊢ t * Jg n l t = ∑ j ∈ range (M + 1), …
        rw [ih l (by omega) M (by omega), mul_sum, h, show (l + 1) % 2 = 0 by omega, sum_range_succ']; simp
        --> ⊢ ∑ i ∈ range M, t * (J l i * t ^ (2 * i + 1)) = ∑ x ∈ range M, J l x * t ^ (2 * (x + 1))
        exact sum_congr rfl fun _ _ => by ring
    have b : √(beta n l) * Jg n (l - 1) t = √(beta n l) * ∑ j ∈ range M, J (l - 1) j * t ^ (2 * j + (l + 1) % 2) := by
      by_cases h0 : l = 0
      --> h0 : l = 0
      · simp [h0, beta]
      --> h0 : ¬l = 0
      · rw [ih (l - 1) (by omega) M (by omega), show (l - 1) % 2 = (l + 1) % 2 by omega]
    rw [Jg_rec, b, ← eq_sub_iff_add_eq, mul_comm, ← eq_div_iff (Real.sqrt_pos.2 (beta_pos l)).ne'] at a
    --> a : Jg n (l + 1) t = (… - √(beta n l) * ∑ j ∈ range M, J (l - 1) j * t ^ (2 * j + (l + 1) % 2)) / √(beta n (l + 1))
    rw [a, mul_sum, ← sum_sub_distrib, sum_div]
    --> ⊢ ∑ i ∈ range M, ((if (l + 1) % 2 = 1 then J l i else if i = 0 then 0 else J l (i - 1)) * t ^ (2 * i + (l + 1) % 2) - √(beta n l) * (J (l - 1) i * t ^ (2 * i + (l + 1) % 2))) / √(beta n (l + 1)) = …
    refine sum_congr rfl fun j _ => ?_
    --> j : ℕ;  x✝ : j ∈ range M
    --> ⊢ ((if (l + 1) % 2 = 1 then J l j else if j = 0 then 0 else J l (j - 1)) * t ^ (2 * j + (l + 1) % 2) - √(beta n l) * (J (l - 1) j * t ^ (2 * j + (l + 1) % 2))) / √(beta n (l + 1)) = …
    rw [hJ (l + 1), if_neg l.succ_ne_zero, Nat.add_sub_cancel, show l + 1 - 2 = l - 1 by omega]; /-> ⊢ … = ((if (l + 1) % 2 = 1 then J l j else if j = 0 then 0 else J l (j - 1)) - √(beta n l) * J (l - 1) j) / √(beta n (l + 1)) * t ^ (2 * j + (l + 1) % 2) -/ ring
  refine ⟨fun p => av fun v : V (n + 2) => v 0 ^ (2 * p) * α (v 0), fun l hl i hi => ?_⟩
  --> l : ℕ;  hl : l ≤ 2 * d;  i : ℕ;  hi : i < L
  --> ⊢ … = ∑ p ∈ range (d + L), … * (fun p => av fun v => v 0 ^ (2 * p) * α (v 0)) p
  beta_reduce
  --> ⊢ … = ∑ p ∈ range (d + L), (if … then J l (p - (i + l % 2)) else 0) * av fun v => v 0 ^ (2 * p) * α (v 0)
  rw [← sum_subset (range_mono (show i + l % 2 + (l / 2 + 1) ≤ d + L by omega)) fun p _ hp => by rw [if_neg (by rw [mem_range] at hp; omega), zero_mul],
    sum_range_add, sum_eq_zero fun p hp => by rw [if_neg (by rw [mem_range] at hp; omega), zero_mul], zero_add]
  --> ⊢ … = ∑ x ∈ range (l / 2 + 1), (if i + l % 2 + x ≤ l / 2 + i + l % 2 ∧ i + l % 2 ≤ i + l % 2 + x then J l (i + l % 2 + x - (i + l % 2)) else 0) * av fun v => v 0 ^ (2 * (i + l % 2 + x)) * α (v 0)
  unfold Bj; av_join; congr 1; ext v
  --> v : V (n + 2)
  --> ⊢ v 0 ^ (2 * i + l % 2) * α (v 0) * Jg n l (v 0) = ∑ i_1 ∈ range (l / 2 + 1), (if i + l % 2 + i_1 ≤ l / 2 + i + l % 2 ∧ i + l % 2 ≤ i + l % 2 + i_1 then J l (i + l % 2 + i_1 - (i + l % 2)) else 0) * (v 0 ^ (2 * (i + l % 2 + i_1)) * α (v 0))
  rw [key _ l (l / 2 + 1) (by omega), mul_sum]
  --> ⊢ ∑ i_1 ∈ range (l / 2 + 1), v 0 ^ (2 * i + l % 2) * α (v 0) * (J l i_1 * v 0 ^ (2 * i_1 + l % 2)) = …
  exact sum_congr rfl fun j hj => by rw [if_pos (by rw [mem_range] at hj; omega), Nat.add_sub_cancel_left]; /-> j : ℕ;  hj : j ∈ range (l / 2 + 1)  ⊢ v 0 ^ (2 * i + l % 2) * α (v 0) * (J l j * v 0 ^ (2 * j + l % 2)) = J l j * (v 0 ^ (2 * (i + l % 2 + j)) * α (v 0)) -/ ring

/-- The bound for `n + 1` particles, on all but the slowest mode. -/
def bb (n : ℕ) : ℝ := 2 * ∏ i ∈ range (n - 1), ((i + 1 : ℕ) + 2 - nu (blk (i + 1))) / (i + 1 : ℕ)
def Inv (γ : ℝ≥0) (n : ℕ) : Prop := 0 ≤ bb n ∧ (0 < cc (blk n) → Hyp γ (Un : V (n + 1) → ℝ) (bb n) (cc (blk n)))
lemma bb_succ [NeZero n] : bb (n + 1) = bb n * ((n + 2 - nu (blk n)) / n) := by
  obtain ⟨m, rfl⟩ := Nat.exists_eq_succ_of_ne_zero (NeZero.ne n)
  --> m : ℕ  ⊢ bb (m.succ + 1) = bb m.succ * ((↑m.succ + 2 - nu (blk m.succ)) / ↑m.succ)
  simp only [bb, Nat.succ_sub_one, prod_range_succ, mul_assoc]

end Kac
end

/-! The steps of one group. -/
open Numerics Finset in
theorem Kac.group_a (F : Facts) {γ : NNReal} (hg : (γ : ℝ) = g) {n} [NeZero n] (h : n0_a ≤ n ∧ n < n0_a + cnt_a) (ih : Kac.Inv γ n) : Kac.Inv γ (n + 1) := by
  obtain ⟨v, rfl⟩ := Nat.exists_eq_add_of_le h.1
  --> v : ℕ;  h : n0_a ≤ n0_a + v ∧ n0_a + v < n0_a + cnt_a;  ih : Inv γ (n0_a + v)  ⊢ Inv γ (n0_a + v + 1)
  obtain ⟨hd, b0, b1, hν, py, p0, p1, p2, p3, p4⟩ := F.steps_a v (by omega)
  --> hd : 0 < d_a;  b0 : blk n0_a ≤ blk (n0_a + v);  b1 : blk (n0_a + v) ≤ blk (n0_a + cnt_a - 1)
  --> hν : nu (blk (n0_a + v)) < 3;  py : psd (2 * (K_a + 5)) fun i j => null (blk (n0_a + v)) 2 i j
  --> p0 : psd (2 * (K_a + 5)) fun i j => null (blk (n0_a + v)) 1 i j
  --> p1 : psd (2 * (K_a + 5)) fun i j => tail_a v ((↑(n0_a + v) + 1) * |kap_a v d_a|) i j
  --> p2 : psd (2 * (K_a + 5)) fun i j => tail_a v (-((↑(n0_a + v) + 1) * |kap_a v d_a|)) i j
  --> p3 : psd (2 * (d_a + K_a + 5)) fun p q => whole_a v 1 0 p q
  --> p4 : psd (2 * (d_a + K_a + 5)) fun p q => whole_a v (-(↑(n0_a + v) + 1)) (↑(n0_a + v) + 2) p q
  have hb := F.blocks_a (blk (n0_a + v) - blk n0_a) (by omega)
  --> hb : block (blk n0_a + (blk (n0_a + v) - blk n0_a)) K_a = 1
  rw [Nat.add_sub_cancel' b0] at hb
  --> hb : block (blk (n0_a + v)) K_a = 1
  have n1 : (1 : ℝ) ≤ (n0_a + v : ℕ) := Nat.one_le_cast.2 (NeZero.pos (n0_a + v))
  have same {n d L P E E'} (h : Expand n d L P E) (e : ∀ l i p, E' l i p = E l i p) : Expand n d L P E' := by rwa [funext₃ e]
  rw [Kac.Inv, bb_succ]
  --> ⊢ 0 ≤ bb (n0_a + v) * ((↑(n0_a + v) + 2 - nu (blk (n0_a + v))) / ↑(n0_a + v)) ∧ (0 < cc (blk (n0_a + v + 1)) → Hyp γ Un (bb (n0_a + v) * ((↑(n0_a + v) + 2 - nu (blk (n0_a + v))) / ↑(n0_a + v))) (cc (blk (n0_a + v + 1))))
  refine ⟨mul_nonneg ih.1 (div_nonneg (by linarith) (by linarith)), fun hc => ?_⟩
  --> hc : 0 < cc (blk (n0_a + v + 1))
  --> ⊢ Hyp γ Un (bb (n0_a + v) * ((↑(n0_a + v) + 2 - nu (blk (n0_a + v))) / ↑(n0_a + v))) (cc (blk (n0_a + v + 1)))
  refine level hg F.params.2.2.2 ih.1 (y_a v) (fun l i p => if near_a l i p = 0 then 0 else XX_a v l i p) (big_a v) (whole_a v) hd ?_ hb hν hc ?_ ?_ py p0 p1 p2 p3 p4 (ih.2 (of_ite hb).1)
  --> ⊢ Expand (n0_a + v) d_a (K_a + 5) (d_a + K_a + 5) fun l i p => if near_a l i p = 0 then 0 else XX_a v l i p
  · by_cases hB : band_a = 1
    --> hB : band_a = 1
    · refine same (expand_band (n := n0_a + v) (d := d_a) (L := K_a + 5) (X := X_a v) (fun k l r => X_a.eq_1 v k l r)) fun l i p => ?_
      --> l i p : ℕ
      --> ⊢ (if near_a l i p = 0 then 0 else XX_a v l i p) = if p ≤ l / 2 + i + l % 2 ∧ l / 2 ≤ p + i then X_a v (2 * i + l % 2) l (l / 2 + i + l % 2 - p) else 0
      simp only [near_a, XX_a, hB, if_true]; /-> ⊢ (if (if … then 1 else 0) = 0 then 0 else …) = if p ≤ l / 2 + i + l % 2 ∧ l / 2 ≤ p + i then X_a v (2 * i + l % 2) l (l / 2 + i + l % 2 - p) else 0 -/ grind
    --> hB : ¬band_a = 1
    · refine same (expand_moments (n := n0_a + v) (d := d_a) (L := K_a + 5) (J := J_a v) (fun l j => J_a.eq_1 v l j)) fun l i p => ?_
      --> l i p : ℕ
      --> ⊢ (if near_a l i p = 0 then 0 else XX_a v l i p) = if p ≤ l / 2 + i + l % 2 ∧ i + l % 2 ≤ p then J_a v l (p - (i + l % 2)) else 0
      simp only [near_a, XX_a, hB, if_false]; /-> ⊢ (if (if … then 1 else 0) = 0 then 0 else J_a v l (p - (i + l % 2))) = if p ≤ l / 2 + i + l % 2 ∧ i + l % 2 ≤ p then J_a v l (p - (i + l % 2)) else 0 -/ grind
  --> ⊢ ∀ (s t : ℝ) (p q : ℕ), big_a v s t p q = ∑ l ∈ range (2 * d_a), ∑ i ∈ range (K_a + 5), (if near_a l i (p / 2) = 0 then 0 else XX_a v l i (p / 2)) * ∑ j ∈ range (K_a + 5), MC (n0_a + v) K_a (y_a v) s t l (2 * i + p % 2) (2 * j + q % 2) * if near_a l j (q / 2) = 0 then 0 else XX_a v l j (q / 2)
  · intro s t p q
    --> s t : ℝ;  p q : ℕ
    rw [big_a]; split_ifs with far
    --> far : band_a = 1 ∧ (p + 4 * (K_a + 5) < q ∨ q + 4 * (K_a + 5) < p)
    --> ⊢ 0 = ∑ l ∈ range (2 * d_a), ∑ i ∈ range (K_a + 5), (if near_a l i (p / 2) = 0 then 0 else XX_a v l i (p / 2)) * ∑ j ∈ range (K_a + 5), MC (n0_a + v) K_a (y_a v) s t l (2 * i + p % 2) (2 * j + q % 2) * if near_a l j (q / 2) = 0 then 0 else XX_a v l j (q / 2)
    · refine (sum_eq_zero fun l _ => sum_eq_zero fun i hi => ?_).symm
      --> l : ℕ;  x✝ : l ∈ range (2 * d_a);  i : ℕ;  hi : i ∈ range (K_a + 5)
      --> ⊢ ((if near_a l i (p / 2) = 0 then 0 else XX_a v l i (p / 2)) * ∑ j ∈ range (K_a + 5), MC (n0_a + v) K_a (y_a v) s t l (2 * i + p % 2) (2 * j + q % 2) * if near_a l j (q / 2) = 0 then 0 else XX_a v l j (q / 2)) = 0
      rw [mul_sum]; refine sum_eq_zero fun j hj => ?_
      --> j : ℕ;  hj : j ∈ range (K_a + 5)
      --> ⊢ (if near_a l i (p / 2) = 0 then 0 else XX_a v l i (p / 2)) * (MC (n0_a + v) K_a (y_a v) s t l (2 * i + p % 2) (2 * j + q % 2) * if near_a l j (q / 2) = 0 then 0 else XX_a v l j (q / 2)) = 0
      rw [mem_range] at hi hj
      --> hi : i < K_a + 5;  hj : j < K_a + 5
      have : near_a l i (p / 2) = 0 ∨ near_a l j (q / 2) = 0 := by simp only [near_a, far.1, if_true]; /-> ⊢ (if p / 2 ≤ l / 2 + i + l % 2 ∧ l / 2 ≤ p / 2 + i then 1 else 0) = 0 ∨ (if q / 2 ≤ l / 2 + j + l % 2 ∧ l / 2 ≤ q / 2 + j then 1 else 0) = 0 -/ split_ifs <;> first | omega | simp
      rcases this with h | h <;> simp [h]
    --> far : ¬(band_a = 1 ∧ (p + 4 * (K_a + 5) < q ∨ q + 4 * (K_a + 5) < p))
    --> ⊢ (∑ l ∈ range (2 * d_a), if band_a = 1 ∧ (p + 4 * (K_a + 5) < l ∨ l + 4 * (K_a + 5) < p) then 0 else ∑ i ∈ range (K_a + 5), if near_a l i (p / 2) = 0 then 0 else XX_a v l i (p / 2) * ∑ j ∈ range (K_a + 5), if near_a l j (q / 2) = 0 then 0 else M_a v s t l (2 * i + p % 2) (2 * j + q % 2) * XX_a v l j (q / 2)) = …
    refine sum_congr rfl fun l _ => ?_
    --> l : ℕ;  x✝ : l ∈ range (2 * d_a)  ⊢ (if … then 0 else …) = …
    split_ifs with far
    --> far : band_a = 1 ∧ (p + 4 * (K_a + 5) < l ∨ l + 4 * (K_a + 5) < p)
    --> ⊢ 0 = ∑ i ∈ range (K_a + 5), (if near_a l i (p / 2) = 0 then 0 else XX_a v l i (p / 2)) * ∑ j ∈ range (K_a + 5), MC (n0_a + v) K_a (y_a v) s t l (2 * i + p % 2) (2 * j + q % 2) * if near_a l j (q / 2) = 0 then 0 else XX_a v l j (q / 2)
    · refine (sum_eq_zero fun i hi => ?_).symm
      --> i : ℕ;  hi : i ∈ range (K_a + 5)
      --> ⊢ ((if near_a l i (p / 2) = 0 then 0 else XX_a v l i (p / 2)) * ∑ j ∈ range (K_a + 5), MC (n0_a + v) K_a (y_a v) s t l (2 * i + p % 2) (2 * j + q % 2) * if near_a l j (q / 2) = 0 then 0 else XX_a v l j (q / 2)) = 0
      rw [mem_range] at hi
      --> hi : i < K_a + 5
      have : near_a l i (p / 2) = 0 := by simp only [near_a, far.1, if_true]; /-> ⊢ (if p / 2 ≤ l / 2 + i + l % 2 ∧ l / 2 ≤ p / 2 + i then 1 else 0) = 0 -/ split_ifs <;> omega
      simp [this]
    --> far : ¬(band_a = 1 ∧ (p + 4 * (K_a + 5) < l ∨ l + 4 * (K_a + 5) < p))
    --> ⊢ (∑ i ∈ range (K_a + 5), …) = …
    · simp only [ite_mul, zero_mul, mul_ite, mul_zero]; /-> ⊢ … = ∑ x ∈ range (K_a + 5), if near_a l x (p / 2) = 0 then 0 else XX_a v l x (p / 2) * ∑ x_1 ∈ range (K_a + 5), if near_a l x_1 (q / 2) = 0 then 0 else MC (n0_a + v) K_a (y_a v) s t l (2 * x + p % 2) (2 * x_1 + q % 2) * XX_a v l x_1 (q / 2) -/ rfl
  --> ⊢ ∀ (s t : ℝ) (p q : ℕ), whole_a v s t p q = big_a v s t p q - edge (n0_a + v) d_a s * ((if p % 2 = 1 then 0 else if near_a (2 * d_a - 2) 0 (p / 2) = 0 then 0 else XX_a v (2 * d_a - 2) 0 (p / 2)) * if q % 2 = 1 then 0 else if near_a (2 * d_a) 0 (q / 2) = 0 then 0 else XX_a v (2 * d_a) 0 (q / 2))
  · intro s t p q
    --> s t : ℝ;  p q : ℕ
    rw [whole_a]; split
    --> h✝ : p % 2 = 1 ∨ q % 2 = 1 ∨ near_a (2 * d_a - 2) 0 (p / 2) = 0 ∨ near_a (2 * d_a) 0 (q / 2) = 0
    --> ⊢ big_a v s t p q = …
    · rename_i h; /-> h : p % 2 = 1 ∨ q % 2 = 1 ∨ near_a (2 * d_a - 2) 0 (p / 2) = 0 ∨ near_a (2 * d_a) 0 (q / 2) = 0 -/ rcases h with h | h | h | h <;> simp [h]
    --> h✝ : ¬(p % 2 = 1 ∨ q % 2 = 1 ∨ near_a (2 * d_a - 2) 0 (p / 2) = 0 ∨ near_a (2 * d_a) 0 (q / 2) = 0)
    --> ⊢ big_a v s t p q - s * tau (blk (n0_a + v)) * (2 * kap_a v d_a * (√(Numerics.beta (n0_a + v) (2 * d_a)) * √(Numerics.beta (n0_a + v) (2 * d_a - 1)))) * (XX_a v (2 * d_a - 2) 0 (p / 2) * XX_a v (2 * d_a) 0 (q / 2)) = …
    · rename_i h; simp only [not_or] at h; simp only [h, if_false]; /-> h : ¬p % 2 = 1 ∧ ¬q % 2 = 1 ∧ ¬near_a (2 * d_a - 2) 0 (p / 2) = 0 ∧ ¬near_a (2 * d_a) 0 (q / 2) = 0  ⊢ … = big_a v s t p q - edge (n0_a + v) d_a s * (XX_a v (2 * d_a - 2) 0 (p / 2) * XX_a v (2 * d_a) 0 (q / 2)) -/ rfl

/-! The steps of one group. -/
open Numerics Finset in
theorem Kac.group_b (F : Facts) {γ : NNReal} (hg : (γ : ℝ) = g) {n} [NeZero n] (h : n0_b ≤ n ∧ n < n0_b + cnt_b) (ih : Kac.Inv γ n) : Kac.Inv γ (n + 1) := by
  obtain ⟨v, rfl⟩ := Nat.exists_eq_add_of_le h.1
  --> v : ℕ;  h : n0_b ≤ n0_b + v ∧ n0_b + v < n0_b + cnt_b;  ih : Inv γ (n0_b + v)  ⊢ Inv γ (n0_b + v + 1)
  obtain ⟨hd, b0, b1, hν, py, p0, p1, p2, p3, p4⟩ := F.steps_b v (by omega)
  --> hd : 0 < d_b;  b0 : blk n0_b ≤ blk (n0_b + v);  b1 : blk (n0_b + v) ≤ blk (n0_b + cnt_b - 1)
  --> hν : nu (blk (n0_b + v)) < 3;  py : psd (2 * (K_b + 5)) fun i j => null (blk (n0_b + v)) 2 i j
  --> p0 : psd (2 * (K_b + 5)) fun i j => null (blk (n0_b + v)) 1 i j
  --> p1 : psd (2 * (K_b + 5)) fun i j => tail_b v ((↑(n0_b + v) + 1) * |kap_b v d_b|) i j
  --> p2 : psd (2 * (K_b + 5)) fun i j => tail_b v (-((↑(n0_b + v) + 1) * |kap_b v d_b|)) i j
  --> p3 : psd (2 * (d_b + K_b + 5)) fun p q => whole_b v 1 0 p q
  --> p4 : psd (2 * (d_b + K_b + 5)) fun p q => whole_b v (-(↑(n0_b + v) + 1)) (↑(n0_b + v) + 2) p q
  have hb := F.blocks_b (blk (n0_b + v) - blk n0_b) (by omega)
  --> hb : block (blk n0_b + (blk (n0_b + v) - blk n0_b)) K_b = 1
  rw [Nat.add_sub_cancel' b0] at hb
  --> hb : block (blk (n0_b + v)) K_b = 1
  have n1 : (1 : ℝ) ≤ (n0_b + v : ℕ) := Nat.one_le_cast.2 (NeZero.pos (n0_b + v))
  have same {n d L P E E'} (h : Expand n d L P E) (e : ∀ l i p, E' l i p = E l i p) : Expand n d L P E' := by rwa [funext₃ e]
  rw [Kac.Inv, bb_succ]
  --> ⊢ 0 ≤ bb (n0_b + v) * ((↑(n0_b + v) + 2 - nu (blk (n0_b + v))) / ↑(n0_b + v)) ∧ (0 < cc (blk (n0_b + v + 1)) → Hyp γ Un (bb (n0_b + v) * ((↑(n0_b + v) + 2 - nu (blk (n0_b + v))) / ↑(n0_b + v))) (cc (blk (n0_b + v + 1))))
  refine ⟨mul_nonneg ih.1 (div_nonneg (by linarith) (by linarith)), fun hc => ?_⟩
  --> hc : 0 < cc (blk (n0_b + v + 1))
  --> ⊢ Hyp γ Un (bb (n0_b + v) * ((↑(n0_b + v) + 2 - nu (blk (n0_b + v))) / ↑(n0_b + v))) (cc (blk (n0_b + v + 1)))
  refine level hg F.params.2.2.2 ih.1 (y_b v) (fun l i p => if near_b l i p = 0 then 0 else XX_b v l i p) (big_b v) (whole_b v) hd ?_ hb hν hc ?_ ?_ py p0 p1 p2 p3 p4 (ih.2 (of_ite hb).1)
  --> ⊢ Expand (n0_b + v) d_b (K_b + 5) (d_b + K_b + 5) fun l i p => if near_b l i p = 0 then 0 else XX_b v l i p
  · by_cases hB : band_b = 1
    --> hB : band_b = 1
    · refine same (expand_band (n := n0_b + v) (d := d_b) (L := K_b + 5) (X := X_b v) (fun k l r => X_b.eq_1 v k l r)) fun l i p => ?_
      --> l i p : ℕ
      --> ⊢ (if near_b l i p = 0 then 0 else XX_b v l i p) = if p ≤ l / 2 + i + l % 2 ∧ l / 2 ≤ p + i then X_b v (2 * i + l % 2) l (l / 2 + i + l % 2 - p) else 0
      simp only [near_b, XX_b, hB, if_true]; /-> ⊢ (if (if … then 1 else 0) = 0 then 0 else …) = if p ≤ l / 2 + i + l % 2 ∧ l / 2 ≤ p + i then X_b v (2 * i + l % 2) l (l / 2 + i + l % 2 - p) else 0 -/ grind
    --> hB : ¬band_b = 1
    · refine same (expand_moments (n := n0_b + v) (d := d_b) (L := K_b + 5) (J := J_b v) (fun l j => J_b.eq_1 v l j)) fun l i p => ?_
      --> l i p : ℕ
      --> ⊢ (if near_b l i p = 0 then 0 else XX_b v l i p) = if p ≤ l / 2 + i + l % 2 ∧ i + l % 2 ≤ p then J_b v l (p - (i + l % 2)) else 0
      simp only [near_b, XX_b, hB, if_false]; /-> ⊢ (if (if … then 1 else 0) = 0 then 0 else J_b v l (p - (i + l % 2))) = if p ≤ l / 2 + i + l % 2 ∧ i + l % 2 ≤ p then J_b v l (p - (i + l % 2)) else 0 -/ grind
  --> ⊢ ∀ (s t : ℝ) (p q : ℕ), big_b v s t p q = ∑ l ∈ range (2 * d_b), ∑ i ∈ range (K_b + 5), (if near_b l i (p / 2) = 0 then 0 else XX_b v l i (p / 2)) * ∑ j ∈ range (K_b + 5), MC (n0_b + v) K_b (y_b v) s t l (2 * i + p % 2) (2 * j + q % 2) * if near_b l j (q / 2) = 0 then 0 else XX_b v l j (q / 2)
  · intro s t p q
    --> s t : ℝ;  p q : ℕ
    rw [big_b]; split_ifs with far
    --> far : band_b = 1 ∧ (p + 4 * (K_b + 5) < q ∨ q + 4 * (K_b + 5) < p)
    --> ⊢ 0 = ∑ l ∈ range (2 * d_b), ∑ i ∈ range (K_b + 5), (if near_b l i (p / 2) = 0 then 0 else XX_b v l i (p / 2)) * ∑ j ∈ range (K_b + 5), MC (n0_b + v) K_b (y_b v) s t l (2 * i + p % 2) (2 * j + q % 2) * if near_b l j (q / 2) = 0 then 0 else XX_b v l j (q / 2)
    · refine (sum_eq_zero fun l _ => sum_eq_zero fun i hi => ?_).symm
      --> l : ℕ;  x✝ : l ∈ range (2 * d_b);  i : ℕ;  hi : i ∈ range (K_b + 5)
      --> ⊢ ((if near_b l i (p / 2) = 0 then 0 else XX_b v l i (p / 2)) * ∑ j ∈ range (K_b + 5), MC (n0_b + v) K_b (y_b v) s t l (2 * i + p % 2) (2 * j + q % 2) * if near_b l j (q / 2) = 0 then 0 else XX_b v l j (q / 2)) = 0
      rw [mul_sum]; refine sum_eq_zero fun j hj => ?_
      --> j : ℕ;  hj : j ∈ range (K_b + 5)
      --> ⊢ (if near_b l i (p / 2) = 0 then 0 else XX_b v l i (p / 2)) * (MC (n0_b + v) K_b (y_b v) s t l (2 * i + p % 2) (2 * j + q % 2) * if near_b l j (q / 2) = 0 then 0 else XX_b v l j (q / 2)) = 0
      rw [mem_range] at hi hj
      --> hi : i < K_b + 5;  hj : j < K_b + 5
      have : near_b l i (p / 2) = 0 ∨ near_b l j (q / 2) = 0 := by simp only [near_b, far.1, if_true]; split_ifs <;> first | omega | simp
      rcases this with h | h <;> simp [h]
    --> far : ¬(band_b = 1 ∧ (p + 4 * (K_b + 5) < q ∨ q + 4 * (K_b + 5) < p))
    --> ⊢ (∑ l ∈ range (2 * d_b), if band_b = 1 ∧ (p + 4 * (K_b + 5) < l ∨ l + 4 * (K_b + 5) < p) then 0 else ∑ i ∈ range (K_b + 5), if near_b l i (p / 2) = 0 then 0 else XX_b v l i (p / 2) * ∑ j ∈ range (K_b + 5), if near_b l j (q / 2) = 0 then 0 else M_b v s t l (2 * i + p % 2) (2 * j + q % 2) * XX_b v l j (q / 2)) = …
    refine sum_congr rfl fun l _ => ?_
    --> l : ℕ;  x✝ : l ∈ range (2 * d_b)  ⊢ (if … then 0 else …) = …
    split_ifs with far
    --> far : band_b = 1 ∧ (p + 4 * (K_b + 5) < l ∨ l + 4 * (K_b + 5) < p)
    --> ⊢ 0 = ∑ i ∈ range (K_b + 5), (if near_b l i (p / 2) = 0 then 0 else XX_b v l i (p / 2)) * ∑ j ∈ range (K_b + 5), MC (n0_b + v) K_b (y_b v) s t l (2 * i + p % 2) (2 * j + q % 2) * if near_b l j (q / 2) = 0 then 0 else XX_b v l j (q / 2)
    · refine (sum_eq_zero fun i hi => ?_).symm
      --> i : ℕ;  hi : i ∈ range (K_b + 5)
      --> ⊢ ((if near_b l i (p / 2) = 0 then 0 else XX_b v l i (p / 2)) * ∑ j ∈ range (K_b + 5), MC (n0_b + v) K_b (y_b v) s t l (2 * i + p % 2) (2 * j + q % 2) * if near_b l j (q / 2) = 0 then 0 else XX_b v l j (q / 2)) = 0
      rw [mem_range] at hi
      --> hi : i < K_b + 5
      have : near_b l i (p / 2) = 0 := by simp only [near_b, far.1, if_true]; split_ifs <;> omega
      simp [this]
    --> far : ¬(band_b = 1 ∧ (p + 4 * (K_b + 5) < l ∨ l + 4 * (K_b + 5) < p))
    --> ⊢ (∑ i ∈ range (K_b + 5), …) = …
    · simp only [ite_mul, zero_mul, mul_ite, mul_zero]; /-> ⊢ … = ∑ x ∈ range (K_b + 5), if near_b l x (p / 2) = 0 then 0 else XX_b v l x (p / 2) * ∑ x_1 ∈ range (K_b + 5), if near_b l x_1 (q / 2) = 0 then 0 else MC (n0_b + v) K_b (y_b v) s t l (2 * x + p % 2) (2 * x_1 + q % 2) * XX_b v l x_1 (q / 2) -/ rfl
  --> ⊢ ∀ (s t : ℝ) (p q : ℕ), whole_b v s t p q = big_b v s t p q - edge (n0_b + v) d_b s * ((if p % 2 = 1 then 0 else if near_b (2 * d_b - 2) 0 (p / 2) = 0 then 0 else XX_b v (2 * d_b - 2) 0 (p / 2)) * if q % 2 = 1 then 0 else if near_b (2 * d_b) 0 (q / 2) = 0 then 0 else XX_b v (2 * d_b) 0 (q / 2))
  · intro s t p q
    --> s t : ℝ;  p q : ℕ
    rw [whole_b]; split
    --> h✝ : p % 2 = 1 ∨ q % 2 = 1 ∨ near_b (2 * d_b - 2) 0 (p / 2) = 0 ∨ near_b (2 * d_b) 0 (q / 2) = 0
    --> ⊢ big_b v s t p q = …
    · rename_i h; /-> h : p % 2 = 1 ∨ q % 2 = 1 ∨ near_b (2 * d_b - 2) 0 (p / 2) = 0 ∨ near_b (2 * d_b) 0 (q / 2) = 0 -/ rcases h with h | h | h | h <;> simp [h]
    --> h✝ : ¬(p % 2 = 1 ∨ q % 2 = 1 ∨ near_b (2 * d_b - 2) 0 (p / 2) = 0 ∨ near_b (2 * d_b) 0 (q / 2) = 0)
    --> ⊢ big_b v s t p q - s * tau (blk (n0_b + v)) * (2 * kap_b v d_b * (√(Numerics.beta (n0_b + v) (2 * d_b)) * √(Numerics.beta (n0_b + v) (2 * d_b - 1)))) * (XX_b v (2 * d_b - 2) 0 (p / 2) * XX_b v (2 * d_b) 0 (q / 2)) = …
    · rename_i h; simp only [not_or] at h; simp only [h, if_false]; /-> h : ¬p % 2 = 1 ∧ ¬q % 2 = 1 ∧ ¬near_b (2 * d_b - 2) 0 (p / 2) = 0 ∧ ¬near_b (2 * d_b) 0 (q / 2) = 0  ⊢ … = big_b v s t p q - edge (n0_b + v) d_b s * (XX_b v (2 * d_b - 2) 0 (p / 2) * XX_b v (2 * d_b) 0 (q / 2)) -/ rfl

/-! The steps of one group. -/
open Numerics Finset in
theorem Kac.group_c (F : Facts) {γ : NNReal} (hg : (γ : ℝ) = g) {n} [NeZero n] (h : n0_c ≤ n ∧ n < n0_c + cnt_c) (ih : Kac.Inv γ n) : Kac.Inv γ (n + 1) := by
  obtain ⟨v, rfl⟩ := Nat.exists_eq_add_of_le h.1
  --> v : ℕ;  h : n0_c ≤ n0_c + v ∧ n0_c + v < n0_c + cnt_c;  ih : Inv γ (n0_c + v)  ⊢ Inv γ (n0_c + v + 1)
  obtain ⟨hd, b0, b1, hν, py, p0, p1, p2, p3, p4⟩ := F.steps_c v (by omega)
  --> hd : 0 < d_c;  b0 : blk n0_c ≤ blk (n0_c + v);  b1 : blk (n0_c + v) ≤ blk (n0_c + cnt_c - 1)
  --> hν : nu (blk (n0_c + v)) < 3;  py : psd (2 * (K_c + 5)) fun i j => null (blk (n0_c + v)) 2 i j
  --> p0 : psd (2 * (K_c + 5)) fun i j => null (blk (n0_c + v)) 1 i j
  --> p1 : psd (2 * (K_c + 5)) fun i j => tail_c v ((↑(n0_c + v) + 1) * |kap_c v d_c|) i j
  --> p2 : psd (2 * (K_c + 5)) fun i j => tail_c v (-((↑(n0_c + v) + 1) * |kap_c v d_c|)) i j
  --> p3 : psd (2 * (d_c + K_c + 5)) fun p q => whole_c v 1 0 p q
  --> p4 : psd (2 * (d_c + K_c + 5)) fun p q => whole_c v (-(↑(n0_c + v) + 1)) (↑(n0_c + v) + 2) p q
  have hb := F.blocks_c (blk (n0_c + v) - blk n0_c) (by omega)
  --> hb : block (blk n0_c + (blk (n0_c + v) - blk n0_c)) K_c = 1
  rw [Nat.add_sub_cancel' b0] at hb
  --> hb : block (blk (n0_c + v)) K_c = 1
  have n1 : (1 : ℝ) ≤ (n0_c + v : ℕ) := Nat.one_le_cast.2 (NeZero.pos (n0_c + v))
  have same {n d L P E E'} (h : Expand n d L P E) (e : ∀ l i p, E' l i p = E l i p) : Expand n d L P E' := by rwa [funext₃ e]
  rw [Kac.Inv, bb_succ]
  --> ⊢ 0 ≤ bb (n0_c + v) * ((↑(n0_c + v) + 2 - nu (blk (n0_c + v))) / ↑(n0_c + v)) ∧ (0 < cc (blk (n0_c + v + 1)) → Hyp γ Un (bb (n0_c + v) * ((↑(n0_c + v) + 2 - nu (blk (n0_c + v))) / ↑(n0_c + v))) (cc (blk (n0_c + v + 1))))
  refine ⟨mul_nonneg ih.1 (div_nonneg (by linarith) (by linarith)), fun hc => ?_⟩
  --> hc : 0 < cc (blk (n0_c + v + 1))
  --> ⊢ Hyp γ Un (bb (n0_c + v) * ((↑(n0_c + v) + 2 - nu (blk (n0_c + v))) / ↑(n0_c + v))) (cc (blk (n0_c + v + 1)))
  refine level hg F.params.2.2.2 ih.1 (y_c v) (fun l i p => if near_c l i p = 0 then 0 else XX_c v l i p) (big_c v) (whole_c v) hd ?_ hb hν hc ?_ ?_ py p0 p1 p2 p3 p4 (ih.2 (of_ite hb).1)
  --> ⊢ Expand (n0_c + v) d_c (K_c + 5) (d_c + K_c + 5) fun l i p => if near_c l i p = 0 then 0 else XX_c v l i p
  · by_cases hB : band_c = 1
    --> hB : band_c = 1
    · refine same (expand_band (n := n0_c + v) (d := d_c) (L := K_c + 5) (X := X_c v) (fun k l r => X_c.eq_1 v k l r)) fun l i p => ?_
      --> l i p : ℕ
      --> ⊢ (if near_c l i p = 0 then 0 else XX_c v l i p) = if p ≤ l / 2 + i + l % 2 ∧ l / 2 ≤ p + i then X_c v (2 * i + l % 2) l (l / 2 + i + l % 2 - p) else 0
      simp only [near_c, XX_c, hB, if_true]; /-> ⊢ (if (if … then 1 else 0) = 0 then 0 else …) = if p ≤ l / 2 + i + l % 2 ∧ l / 2 ≤ p + i then X_c v (2 * i + l % 2) l (l / 2 + i + l % 2 - p) else 0 -/ grind
    --> hB : ¬band_c = 1
    · refine same (expand_moments (n := n0_c + v) (d := d_c) (L := K_c + 5) (J := J_c v) (fun l j => J_c.eq_1 v l j)) fun l i p => ?_
      --> l i p : ℕ
      --> ⊢ (if near_c l i p = 0 then 0 else XX_c v l i p) = if p ≤ l / 2 + i + l % 2 ∧ i + l % 2 ≤ p then J_c v l (p - (i + l % 2)) else 0
      simp only [near_c, XX_c, hB, if_false]; /-> ⊢ (if (if … then 1 else 0) = 0 then 0 else J_c v l (p - (i + l % 2))) = if p ≤ l / 2 + i + l % 2 ∧ i + l % 2 ≤ p then J_c v l (p - (i + l % 2)) else 0 -/ grind
  --> ⊢ ∀ (s t : ℝ) (p q : ℕ), big_c v s t p q = ∑ l ∈ range (2 * d_c), ∑ i ∈ range (K_c + 5), (if near_c l i (p / 2) = 0 then 0 else XX_c v l i (p / 2)) * ∑ j ∈ range (K_c + 5), MC (n0_c + v) K_c (y_c v) s t l (2 * i + p % 2) (2 * j + q % 2) * if near_c l j (q / 2) = 0 then 0 else XX_c v l j (q / 2)
  · intro s t p q
    --> s t : ℝ;  p q : ℕ
    rw [big_c]; split_ifs with far
    --> far : band_c = 1 ∧ (p + 4 * (K_c + 5) < q ∨ q + 4 * (K_c + 5) < p)
    --> ⊢ 0 = ∑ l ∈ range (2 * d_c), ∑ i ∈ range (K_c + 5), (if near_c l i (p / 2) = 0 then 0 else XX_c v l i (p / 2)) * ∑ j ∈ range (K_c + 5), MC (n0_c + v) K_c (y_c v) s t l (2 * i + p % 2) (2 * j + q % 2) * if near_c l j (q / 2) = 0 then 0 else XX_c v l j (q / 2)
    · refine (sum_eq_zero fun l _ => sum_eq_zero fun i hi => ?_).symm
      --> l : ℕ;  x✝ : l ∈ range (2 * d_c);  i : ℕ;  hi : i ∈ range (K_c + 5)
      --> ⊢ ((if near_c l i (p / 2) = 0 then 0 else XX_c v l i (p / 2)) * ∑ j ∈ range (K_c + 5), MC (n0_c + v) K_c (y_c v) s t l (2 * i + p % 2) (2 * j + q % 2) * if near_c l j (q / 2) = 0 then 0 else XX_c v l j (q / 2)) = 0
      rw [mul_sum]; refine sum_eq_zero fun j hj => ?_
      --> j : ℕ;  hj : j ∈ range (K_c + 5)
      --> ⊢ (if near_c l i (p / 2) = 0 then 0 else XX_c v l i (p / 2)) * (MC (n0_c + v) K_c (y_c v) s t l (2 * i + p % 2) (2 * j + q % 2) * if near_c l j (q / 2) = 0 then 0 else XX_c v l j (q / 2)) = 0
      rw [mem_range] at hi hj
      --> hi : i < K_c + 5;  hj : j < K_c + 5
      have : near_c l i (p / 2) = 0 ∨ near_c l j (q / 2) = 0 := by simp only [near_c, far.1, if_true]; split_ifs <;> first | omega | simp
      rcases this with h | h <;> simp [h]
    --> far : ¬(band_c = 1 ∧ (p + 4 * (K_c + 5) < q ∨ q + 4 * (K_c + 5) < p))
    --> ⊢ (∑ l ∈ range (2 * d_c), if band_c = 1 ∧ (p + 4 * (K_c + 5) < l ∨ l + 4 * (K_c + 5) < p) then 0 else ∑ i ∈ range (K_c + 5), if near_c l i (p / 2) = 0 then 0 else XX_c v l i (p / 2) * ∑ j ∈ range (K_c + 5), if near_c l j (q / 2) = 0 then 0 else M_c v s t l (2 * i + p % 2) (2 * j + q % 2) * XX_c v l j (q / 2)) = …
    refine sum_congr rfl fun l _ => ?_
    --> l : ℕ;  x✝ : l ∈ range (2 * d_c)  ⊢ (if … then 0 else …) = …
    split_ifs with far
    --> far : band_c = 1 ∧ (p + 4 * (K_c + 5) < l ∨ l + 4 * (K_c + 5) < p)
    --> ⊢ 0 = ∑ i ∈ range (K_c + 5), (if near_c l i (p / 2) = 0 then 0 else XX_c v l i (p / 2)) * ∑ j ∈ range (K_c + 5), MC (n0_c + v) K_c (y_c v) s t l (2 * i + p % 2) (2 * j + q % 2) * if near_c l j (q / 2) = 0 then 0 else XX_c v l j (q / 2)
    · refine (sum_eq_zero fun i hi => ?_).symm
      --> i : ℕ;  hi : i ∈ range (K_c + 5)
      --> ⊢ ((if near_c l i (p / 2) = 0 then 0 else XX_c v l i (p / 2)) * ∑ j ∈ range (K_c + 5), MC (n0_c + v) K_c (y_c v) s t l (2 * i + p % 2) (2 * j + q % 2) * if near_c l j (q / 2) = 0 then 0 else XX_c v l j (q / 2)) = 0
      rw [mem_range] at hi
      --> hi : i < K_c + 5
      have : near_c l i (p / 2) = 0 := by simp only [near_c, far.1, if_true]; split_ifs <;> omega
      simp [this]
    --> far : ¬(band_c = 1 ∧ (p + 4 * (K_c + 5) < l ∨ l + 4 * (K_c + 5) < p))
    --> ⊢ (∑ i ∈ range (K_c + 5), …) = …
    · simp only [ite_mul, zero_mul, mul_ite, mul_zero]; /-> ⊢ … = ∑ x ∈ range (K_c + 5), if near_c l x (p / 2) = 0 then 0 else XX_c v l x (p / 2) * ∑ x_1 ∈ range (K_c + 5), if near_c l x_1 (q / 2) = 0 then 0 else MC (n0_c + v) K_c (y_c v) s t l (2 * x + p % 2) (2 * x_1 + q % 2) * XX_c v l x_1 (q / 2) -/ rfl
  --> ⊢ ∀ (s t : ℝ) (p q : ℕ), whole_c v s t p q = big_c v s t p q - edge (n0_c + v) d_c s * ((if p % 2 = 1 then 0 else if near_c (2 * d_c - 2) 0 (p / 2) = 0 then 0 else XX_c v (2 * d_c - 2) 0 (p / 2)) * if q % 2 = 1 then 0 else if near_c (2 * d_c) 0 (q / 2) = 0 then 0 else XX_c v (2 * d_c) 0 (q / 2))
  · intro s t p q
    --> s t : ℝ;  p q : ℕ
    rw [whole_c]; split
    --> h✝ : p % 2 = 1 ∨ q % 2 = 1 ∨ near_c (2 * d_c - 2) 0 (p / 2) = 0 ∨ near_c (2 * d_c) 0 (q / 2) = 0
    --> ⊢ big_c v s t p q = …
    · rename_i h; /-> h : p % 2 = 1 ∨ q % 2 = 1 ∨ near_c (2 * d_c - 2) 0 (p / 2) = 0 ∨ near_c (2 * d_c) 0 (q / 2) = 0 -/ rcases h with h | h | h | h <;> simp [h]
    --> h✝ : ¬(p % 2 = 1 ∨ q % 2 = 1 ∨ near_c (2 * d_c - 2) 0 (p / 2) = 0 ∨ near_c (2 * d_c) 0 (q / 2) = 0)
    --> ⊢ big_c v s t p q - s * tau (blk (n0_c + v)) * (2 * kap_c v d_c * (√(Numerics.beta (n0_c + v) (2 * d_c)) * √(Numerics.beta (n0_c + v) (2 * d_c - 1)))) * (XX_c v (2 * d_c - 2) 0 (p / 2) * XX_c v (2 * d_c) 0 (q / 2)) = …
    · rename_i h; simp only [not_or] at h; simp only [h, if_false]; /-> h : ¬p % 2 = 1 ∧ ¬q % 2 = 1 ∧ ¬near_c (2 * d_c - 2) 0 (p / 2) = 0 ∧ ¬near_c (2 * d_c) 0 (q / 2) = 0  ⊢ … = big_c v s t p q - edge (n0_c + v) d_c s * (XX_c v (2 * d_c - 2) 0 (p / 2) * XX_c v (2 * d_c) 0 (q / 2)) -/ rfl

/-! ## The conclusion -/
open Numerics in
theorem Kac.bounds (F : Facts) : Kac.Gap Kac.γ N lower ∧ ¬Kac.Gap Kac.γ N upper := by
  have hN := F.params.1
  --> hN : 2 ≤ N
  have : NeZero N := ⟨by omega⟩
  have inv (n) (h : n + 2 ≤ N) : Kac.Inv γ (n + 1) := by
    induction n with
    --> h : 0 + 2 ≤ N  ⊢ Inv γ (0 + 1)
    | zero => exact ⟨by simp [bb], fun hc => by simpa [bb] using hyp_two γ Un hc.le⟩
    | succ n ih =>
      --> ih : n + 2 ≤ N → Inv γ (n + 1);  h : n + 1 + 2 ≤ N  ⊢ Inv γ (n + 1 + 1)
      have ih := ih (by omega)
      --> ih : Inv γ (n + 1)
      have cover := F.cover n (by omega)
      --> cover : n0_a ≤ n + 1 ∧ n + 1 < n0_a + cnt_a ∨ n0_b ≤ n + 1 ∧ n + 1 < n0_b + cnt_b ∨ n0_c ≤ n + 1 ∧ n + 1 < n0_c + cnt_c ∨ 1 < 0
      rcases cover with here | cover
      --> here : n0_a ≤ n + 1 ∧ n + 1 < n0_a + cnt_a
      · exact group_a F (γ_coe F) here ih
      --> cover : n0_b ≤ n + 1 ∧ n + 1 < n0_b + cnt_b ∨ n0_c ≤ n + 1 ∧ n + 1 < n0_c + cnt_c ∨ 1 < 0
      rcases cover with here | cover
      --> here : n0_b ≤ n + 1 ∧ n + 1 < n0_b + cnt_b
      · exact group_b F (γ_coe F) here ih
      --> cover : n0_c ≤ n + 1 ∧ n + 1 < n0_c + cnt_c ∨ 1 < 0
      rcases cover with here | cover
      --> here : n0_c ≤ n + 1 ∧ n + 1 < n0_c + cnt_c
      · exact group_c F (γ_coe F) here ih
      --> cover : 1 < 0
      exact absurd cover (by decide)
  obtain ⟨b0, hyp, hU⟩ : 0 ≤ second ∧ Hyp γ (Un : V N → ℝ) second (cc (blk (N - 1))) ∧ av (fun v : V N => Un v ^ 2) = 1 := by
    have hc := F.last
    --> hc : 0 < cc (blk (N - 1))
    rw [show second = bb (N - 1) from rfl]
    --> ⊢ 0 ≤ bb (N - 1) ∧ Hyp γ Un (bb (N - 1)) (cc (blk (N - 1))) ∧ (av fun v => Un v ^ 2) = 1
    obtain ⟨n, hn⟩ := Nat.exists_eq_add_of_le' hN
    --> n : ℕ;  hn : N = n + 2
    rw [hn] at hc ⊢
    --> hc : 0 < cc (blk (n + 2 - 1))
    --> ⊢ 0 ≤ bb (n + 2 - 1) ∧ Hyp γ Un (bb (n + 2 - 1)) (cc (blk (n + 2 - 1))) ∧ (av fun v => Un v ^ 2) = 1
    exact ⟨(inv n hn.ge).1, (inv n hn.ge).2 hc, (Un_av n).2⟩
  obtain ⟨m0, m1, m2⟩ := moments F
  --> m0 : |(av fun v => ψ v ^ 2) - av ψ ^ 2 - variance| ≤ tiny
  --> m1 : |(av fun v => ψ v * H γ ψ v) - moment 1| ≤ tiny
  --> m2 : |(av fun v => H γ ψ v ^ 2) - moment 2| ≤ tiny
  rw [abs_le] at m0 m1 m2
  --> m0 : -tiny ≤ (av fun v => ψ v ^ 2) - av ψ ^ 2 - variance ∧ (av fun v => ψ v ^ 2) - av ψ ^ 2 - variance ≤ tiny
  --> m1 : -tiny ≤ (av fun v => ψ v * H γ ψ v) - moment 1 ∧ (av fun v => ψ v * H γ ψ v) - moment 1 ≤ tiny
  --> m2 : -tiny ≤ (av fun v => H γ ψ v ^ 2) - moment 2 ∧ (av fun v => H γ ψ v ^ 2) - moment 2 ≤ tiny
  constructor
  --> ⊢ Gap γ N lower
  · rcases F.lower with h | ⟨h0, h1, h2⟩
    --> h : lower ≤ second * (1 - cc (blk (N - 1)))
    · exact hyp.gap Un_cont hU b0 F.last.le h
    --> h0 : 0 ≤ lower;  h1 : moment 1 + tiny < second * (variance - tiny)
    --> h2 : moment 2 + tiny + second * lower * (variance + tiny) ≤ (second + lower) * (moment 1 - tiny)
    · exact hyp.temple Un_cont ψ_cont (by linarith [mul_le_mul_of_nonneg_left m0.1 b0])
        (by linarith [mul_le_mul_of_nonneg_left m0.2 (mul_nonneg b0 h0), mul_le_mul_of_nonneg_left m1.1 (add_nonneg b0 h0)])
  --> ⊢ ¬Gap γ N upper
  · intro h
    --> h : Gap γ N upper  ⊢ False
    linarith [h.trial ψ_cont, F.upper.2, mul_le_mul_of_nonneg_left m0.1 F.upper.1]

theorem Kac.claim (F : Facts) (L : ℝ) : Claim L ↔ Kac.Gap Kac.γ Numerics.N (L * Numerics.unit) := by
  have h : hardness = γ := by rw [γ_coe F]; /-> ⊢ hardness = Numerics.g -/ norm_num [hardness, Numerics.g]
  unfold Claim dissipation
  --> ⊢ (∀ (f : Velocities → ℝ), Continuous f → mean f = 0 → (L * mean fun v => f v ^ 2) ≤ ∑ i, ∑ j < i, mean fun v => (v i ^ 2 + v j ^ 2) ^ hardness / (↑particles - 1) * ⨍ (θ : ℝ) in Set.Icc 0 (2 * Real.pi), (f (collide i j θ v) - f v) ^ 2) ↔ …
  rw [h, Numerics.unit, ← mul_div_assoc, ← γ_coe F]
  --> ⊢ (∀ (f : Velocities → ℝ), Continuous f → mean f = 0 → (L * mean fun v => f v ^ 2) ≤ ∑ i, ∑ j < i, mean fun v => (v i ^ 2 + v j ^ 2) ^ ↑γ / (↑particles - 1) * …) ↔ Gap γ Numerics.N (L * (↑Numerics.N - 1) / Real.exp (Real.log ↑Numerics.N * ↑γ))
  exact claim_iff (n := particles) γ F.params.1 mean (fun _ => rfl) L

theorem main : Facts → Claim (1.4365527812810787364946585) ∧ ¬Claim (1.4365527812810787365039867) := fun F =>
  ⟨(Kac.claim F _).2 (Kac.bounds F).1, mt (Kac.claim F _).1 (Kac.bounds F).2⟩
```
